# Speed of a random walk in a random environment: bounds proved in Lean

## Problem

Each site of the square lattice is independently of one of two kinds, with equal probability, and keeps its kind for ever. From a site of the first kind, a walker steps east, west, north or south with probabilities 0.7, 0.1, 0.1 and 0.1. From a site of the second kind, the probabilities are 0.1, 0.3, 0.5 and 0.1. Let X(n) be how far east of its start the walker is after n steps. The number is the eastward speed: the limit of E[X(n)]/n, where the mean is over both the sites and the walk.

## Result

The exact value is between 0.1918609589976815410494 and 0.1918609590719984714369. The gap is 3.9e-10 of its size. This result is probabilistic: some of the numerical facts use random numbers, and the proof shows that the chance of a false bound passing is at most 10⁻⁹.

## The claim in Lean 4

```lean
import Mathlib

namespace Problem

noncomputable section

abbrev Site := ℤ × ℤ

def box (n : ℕ) : Finset Site := Finset.Icc (-(n : ℤ)) n ×ˢ Finset.Icc (-(n : ℤ)) n

def step : Fin 4 → Site := ![(1, 0), (-1, 0), (0, 1), (0, -1)]

/-- The probabilities of the steps from `x`, where `A` is the set of sites of the first kind. -/
def chance (A : Finset Site) (x : Site) : Fin 4 → ℝ :=
  if x ∈ A then ![7 / 10, 1 / 10, 1 / 10, 1 / 10] else ![1 / 10, 3 / 10, 5 / 10, 1 / 10]

/-- `east A n x` is the expected first coordinate after `n` steps from `x`. -/
def east (A : Finset Site) : ℕ → Site → ℝ
  | 0, x => x.1
  | n + 1, x => ∑ d, chance A x d * east A n (x + step d)

/-- A walk of `n` steps from the origin stays in `box n`. -/
def meanEast (n : ℕ) : ℝ := (∑ A ∈ (box n).powerset, east A n 0) / 2 ^ (box n).card

end

end Problem

noncomputable def value : ℝ :=
  Filter.limsup (fun n : ℕ => Problem.meanEast n / (n : ℝ)) Filter.atTop

def Lower (b : ℝ) : Prop := b ≤ value

def Upper (b : ℝ) : Prop := value ≤ b
```

## Numerical facts for the lower bound

The proof assumes some finite numerical facts, as the proposition `Facts`, with their definitions in the namespace `Numerics`. They were checked in ball arithmetic by a generated program, which isn't shown.

Some assertions are random. `Passes d` says that those hold for a draw `d` of independent uniform numbers, whose law is `Chance.law`. Of them, `Facts` says only that they hold with probability above 10⁻⁹.

## Proof for the lower bound

Comments that start with `-->` or `/->` are Lean's own output: what is new in the first goal and its hypotheses before the next tactic, apart from very long entries. In them, … is a subterm that hasn't changed since that goal or hypothesis was last shown.

```lean
section -- W.Code

-- Generated by src/gen.py from src/trusted.dsl: the program's functions, as abstract constants with their equations.
noncomputable section
namespace W

class Prog where
  anchor : ℕ → ℕ → ℕ → ℕ → ℕ
  badF : ℕ → ℕ → ℕ → ℕ
  badJ : ℕ → ℕ → ℕ → ℕ → ℕ
  badK : ℕ → ℕ
  badL : ℕ → ℕ → ℕ → ℕ → ℕ
  badS : ℕ → ℕ → ℕ → ℕ
  badT : ℕ → ℕ → ℕ → ℕ → ℕ
  badX : ℕ → ℕ → ℕ → ℕ → ℕ
  badh : ℕ → ℕ → ℕ
  badkern : ℕ → ℕ → ℕ → ℕ → ℕ
  badlink : ℕ → ℕ → ℕ
  badnode : ℕ → ℕ
  badsrc : ℕ → ℕ → ℕ
  bit : ℕ → ℕ → ℕ
  both : ℕ → ℕ → ℕ → ℕ → ℕ
  brk : ℕ → ℕ
  cap : ℕ → ℕ
  cash : ℕ
  cc : ℕ
  centre : ℕ → ℕ → ℕ → ℕ
  clas : ℕ → ℕ
  clsw : ℕ → ℕ → ℕ
  cmax : ℕ → ℕ
  cmin : ℕ → ℕ
  coef : ℕ → ℕ → ℕ → ℕ
  coin : Chance.Draw → ℕ → ℕ → ℕ
  comb : ℕ → ℝ → ℝ → ℝ
  comp : ℕ → ℕ → ℕ → ℕ
  csub : ℕ → ℕ → ℕ
  cum : ℕ → ℕ
  cutf : ℕ → ℕ → ℕ
  cutl : ℕ → ℕ → ℕ
  cutp : ℕ → ℕ → ℕ → ℕ → ℕ → ℕ
  deg : ℕ → ℕ
  dep : ℕ → ℕ
  dhi : ℕ → ℕ
  dlo : ℕ → ℕ
  duo : Chance.Draw → ℕ → ℕ
  dv : ℕ
  edge0 : ℕ → ℕ
  elem : ℕ → ℕ → ℕ
  ends : ℕ → ℕ → ℕ → ℕ → ℕ → ℕ → ℕ
  ent : ℕ → ℕ → ℕ
  entry : ℕ → ℕ → ℕ
  entry2 : ℕ → ℕ → ℕ
  find : ℕ → ℕ → ℕ
  find1 : ℕ → ℕ → ℕ
  find2 : ℕ → ℕ → ℕ
  first : Chance.Draw → ℕ → ℕ → ℕ → ℕ → ℕ → ℕ → ℕ → ℕ → ℕ
  fld : ℕ → ℕ → ℕ
  forkg : ℕ → ℕ → ℕ → ℕ → ℕ → ℕ → ℕ → ℕ
  forms : ℕ → ℕ → ℕ → ℕ → ℕ
  frac : ℕ → ℝ
  frame : ℕ → ℕ → ℕ → ℕ
  gbase : ℕ → ℕ
  geo : ℕ → ℕ
  geom : ℕ → ℕ → ℕ
  gg : ℕ → ℕ → ℕ → ℝ
  goal : ℕ → ℕ → ℕ → ℕ → ℕ
  grow : ℕ → ℕ → ℕ
  gt : ℕ → ℕ → ℕ → ℝ
  half : ℕ → ℕ → ℕ → ℕ → ℕ
  has : ℕ → ℕ → ℕ → ℕ
  hf : ℕ → ℕ → ℕ
  hg : ℕ → ℕ → ℕ
  hh : ℕ → ℕ → ℕ → ℕ
  hop : ℕ → ℕ → ℕ → ℕ
  hqof : ℕ → ℕ
  hrow : ℕ → ℕ → ℕ
  htop : ℕ → ℕ
  inc : ℕ → ℕ
  index : ℕ → ℕ
  inwin : ℕ → ℕ
  isnode : ℕ → ℕ
  itemlog : ℕ → ℕ → ℕ → ℕ
  jlt : ℕ → ℕ
  jmore : ℕ → ℕ → ℕ → ℕ
  jobof : ℕ → ℕ → ℕ → ℕ
  jrow : ℕ → ℕ → ℕ → ℕ
  jsafe : ℕ → ℕ → ℕ → ℕ → ℕ
  jw : ℕ → ℕ
  k0 : ℕ → ℕ
  kadr : ℕ → ℕ → ℕ
  kap : ℕ → ℕ → ℕ
  kern : ℕ → ℕ → ℕ → ℕ → ℝ
  kidx : ℕ → ℕ → ℕ → ℕ → ℕ
  kind : ℕ → ℕ
  kix : ℕ → ℕ
  kix2 : ℕ → ℕ
  koff : ℕ → ℕ
  krow : ℕ → ℕ
  kt : ℕ → ℕ
  lad : ℕ → ℕ
  lb : ℕ
  leaf : ℕ → ℕ → ℕ → ℕ
  leapg : ℕ → ℕ → ℕ → ℕ → ℕ → ℕ → ℕ → ℕ → ℕ → ℕ → ℕ → ℕ
  level : Chance.Draw → ℕ → ℕ → ℕ → ℕ → ℕ → ℕ → ℕ → ℕ → ℕ → ℕ
  levelg : ℕ → ℕ → ℕ → ℕ → ℕ → ℕ → ℕ → ℕ → ℕ
  levels : ℕ → ℕ → ℕ → ℕ → ℕ → ℕ → ℕ → ℕ → ℕ → ℕ → ℕ → Chance.Draw → ℕ → ℕ → ℕ
  lg : ℕ → ℕ
  lgh : ℕ → ℕ
  lift : ℕ → ℕ → ℕ
  listed : ℕ → ℕ
  lk : ℕ → ℕ
  llt : ℕ → ℕ → ℕ → ℕ
  loss : ℕ → ℕ
  low : ℕ → ℕ
  lowi : ℕ → ℕ
  lrow : ℕ → ℕ → ℕ → ℕ
  mag : ℕ → ℕ
  mantw : ℕ → ℕ → ℕ
  mark : ℕ → ℕ
  mass : ℕ → ℕ → ℕ
  mass3 : ℕ → ℕ → ℕ → ℕ → ℕ
  minor : ℕ
  mir : ℕ → ℕ
  miri : ℕ → ℕ → ℕ
  mirror : ℕ → ℕ → ℕ
  most : ℕ → ℕ → ℕ → ℕ → ℕ
  msum : ℕ → ℕ
  muldiv : ℕ → ℕ → ℕ → ℕ → ℕ
  must : ℕ → ℕ → ℕ → ℕ → ℕ → ℕ → ℕ → ℕ
  mvc : ℕ → ℕ → ℕ → ℕ → ℕ
  nar : ℕ → ℕ → ℕ
  nat : ℕ
  nb : ℕ
  nbr : ℕ → ℕ → ℕ
  ncum : ℕ
  need : ℕ → ℕ
  neg : ℕ → ℕ
  ngeo : ℕ
  nitem : ℕ → ℕ
  nn : ℕ
  nodeat : ℕ → ℕ
  npat : ℕ
  npos : ℕ → ℕ → ℕ
  npw : ℕ → ℕ → ℕ
  num : ℕ → ℕ
  odd : ℕ → ℕ → ℕ → ℕ
  offs : ℕ → ℕ
  p2 : ℕ → ℕ
  pack : ℕ → ℕ → ℕ
  paid : ℕ → ℕ → ℕ → ℕ
  pat : ℕ → ℕ
  pay : Chance.Draw → ℕ → ℕ → ℕ → ℕ → ℕ → ℕ → ℕ → ℕ → ℕ
  pbase : ℕ → ℕ → ℕ
  peek : ℕ → ℕ
  phys : ℕ → ℕ → ℕ → ℕ
  piece : ℕ → ℕ → ℕ → ℕ → ℕ
  place : ℕ → ℕ
  plan : ℕ → ℕ → ℕ → ℕ → ℕ → ℕ → ℕ → ℕ → ℕ → ℕ → ℕ → ℕ → ℕ → ℕ
  plen : ℕ → ℕ
  plus : ℕ → ℕ → ℕ
  pos : ℕ → ℕ → ℕ
  pot0 : ℕ → ℕ → ℕ → ℕ → ℕ → ℕ
  pot1 : ℕ → ℕ → ℕ → ℕ → ℕ → ℕ → ℕ → ℕ → ℕ
  pot2 : ℕ → ℕ → ℕ → ℕ → ℕ → ℕ → ℕ
  pre : ℕ → ℕ → ℕ
  prof : ℕ → ℕ → ℕ
  proj : ℕ → ℕ → ℕ
  pts : ℕ → ℕ → ℕ → ℕ
  put : ℕ → ℕ → ℕ → ℕ
  pw : ℕ → ℕ
  pwu : ℕ → ℕ
  rank : ℕ → ℕ
  reach : ℕ → ℝ
  rev : ℕ → ℕ → ℕ
  rlog : ℕ → ℕ → ℕ
  rlogS : ℕ → ℕ
  rootE : Chance.Draw → ℕ → ℕ → ℕ → ℕ → ℕ → ℕ → ℕ → ℕ
  rootg : ℕ → ℕ → ℕ → ℕ → ℕ → ℕ
  rp : ℕ → ℝ
  sadr : ℕ → ℕ
  scan : ℕ → ℕ → ℕ → ℕ → ℕ → ℕ
  scanlim : ℕ → ℕ → ℕ
  sch : ℕ → ℕ
  score : Chance.Draw → ℝ
  second : ℕ → ℕ → ℕ → ℕ → ℕ → ℕ → ℕ → ℕ → ℕ
  seek : ℕ → ℕ → ℕ → ℕ → ℕ
  seek1 : ℕ → ℕ → ℕ → ℕ → ℕ
  seek3 : ℕ → ℕ → ℕ → ℕ → ℕ → ℕ → ℕ
  seekj : ℕ → ℕ → ℕ → ℕ → ℕ → ℕ
  share : ℕ → ℕ → ℕ → ℕ
  shift : ℕ → ℕ → ℕ → ℕ
  shift2 : ℕ → ℕ → ℕ
  short : ℕ → ℕ → ℕ → ℕ → ℕ
  short2 : ℕ → ℕ → ℕ → ℕ → ℕ
  side : ℕ
  side1 : ℕ → ℕ → ℕ → ℕ → ℕ
  side2 : ℕ → ℕ → ℕ → ℕ → ℕ
  sideg : ℕ → ℕ → ℕ → ℕ → ℕ → ℕ → ℕ → ℕ → ℕ → ℕ
  sides : ℕ → ℕ → ℕ → ℕ → ℕ → ℕ → ℕ → ℕ → ℕ → ℕ → ℕ → ℕ → Chance.Draw → ℕ → ℕ → ℕ
  size : ℕ → ℕ
  slog : ℕ → ℕ
  span2 : ℕ → ℕ → ℕ
  src : ℕ → ℕ
  srow : ℕ → ℕ → ℕ
  sw : ℕ → ℕ
  tag : ℕ → ℕ
  tally : ℕ → ℕ → ℕ
  task : Chance.Draw → ℕ → ℕ → ℕ → ℕ → ℕ → ℕ → ℕ → ℕ → ℕ → ℕ
  tasks : ℕ → ℕ → ℕ → ℕ → ℕ → ℕ → ℕ → ℕ → ℕ → ℕ → ℕ → Chance.Draw → ℕ → ℕ → ℕ
  th : ℕ → ℕ
  tog : ℕ → ℕ → ℕ
  topi : ℕ → ℕ
  total : Chance.Draw → ℝ
  toward : ℕ → ℕ → ℕ → ℕ
  trow : ℕ → ℕ → ℕ → ℕ
  twin : ℕ → ℕ
  unlisted : ℕ → ℕ
  upr : ℕ → ℕ → ℕ
  v1 : ℕ
  verdict : Chance.Draw → ℝ
  vmax : ℕ
  walk0 : ℕ → ℕ → ℕ → Chance.Draw → ℕ → ℕ → ℕ → ℕ → ℕ → ℕ → ℕ → ℕ → ℕ → ℕ → ℕ → ℕ → ℕ → ℕ → ℕ → ℕ → ℕ
  warm : ℕ → ℕ → ℕ
  warm0 : ℕ → ℕ → ℕ → ℕ
  wgt : ℕ → ℕ → ℕ
  wide : ℕ → ℕ
  worth : ℕ → ℕ → ℕ → ℕ
  xrow : ℕ → ℕ → ℕ → ℕ
  zoff : ℕ → ℕ

open Prog
variable [Prog]

def badavg (o : ℕ) (x : ℕ) (f : ℕ → ℕ) : ℕ :=
  (let t (s : ℕ) : ℕ := (if ((((65536:ℝ) * (if (o = 0) then (0:ℝ) else (rp o))) + (∑ j ∈ Finset.range 48, (((((jw (s + j)) / 4294967296):ℕ):ℝ) * (rp (f ((jw (s + j)) % 4294967296)))))) ≤ ((65536:ℝ) * (rp x))) then 0 else 1);
  ((t 0) + (t 48)))

def badjump (r : ℕ) (f : ℕ → ℕ) : ℕ :=
  (∑ j ∈ Finset.range 96, (short r j ((jw j) / 4294967296) ((f ((jw j) % 4294967296)) - 6144)))

def scale (d : Chance.Draw) (i : ℕ) (k : ℕ) (x : ℕ) (y : ℕ) (b : ℕ) (go : ℕ → ℕ → ℕ) : ℕ :=
  (let s : ℕ := (min (shift k x y) ((b / 256) + 64));
  (let p : ℕ := (x * (p2 (s - 64)));
  (let q : ℕ := (y * (p2 (64 - s)));
  (if ((muldiv k p 0 q) < 2048) then 0 else (go (muldiv k p (Chance.randint d i q) q) ((b + 16384) - (256 * s)))))))

def etaF (x : ℕ) (n : ℕ) (sel : ℕ → ℕ) : ℕ :=
  (let t (w : ℕ) : ℕ := (if ((place w) = x) then (w % 4) else 0);
  (∑ i ∈ Finset.range n, (t (ent i (sel (i / 3))))))

def kidF (job : ℕ) (y : ℕ) (h : ℕ) (m : ℕ) (i : ℕ) (sel : ℕ → ℕ) : ℕ :=
  (if ((i < 63) ∧ (((m / (p2 i)) % 2) = 0)) then 0 else (let x : ℕ := (frame job y (place (ent i (sel (i / 3)))));
  (if (((x / 65536) + (dhi job)) < 32768) then 0 else (if (x = 2147516416) then 0 else (grow h x)))))

def maskF (n : ℕ) (kid : ℕ → ℕ) : ℕ :=
  (let t (i : ℕ) (h2 : ℕ) : ℕ := ((min (h2 + (peek h2)) 1) * (p2 i));
  (∑ i ∈ Finset.range (min n 63), (t i (kid i))))

def dfsF (job : ℕ) (y : ℕ) (h : ℕ) (md : ℕ) (m : ℕ) (n : ℕ) (sel : ℕ → ℕ) (rec : ℕ → ℕ → ℕ → ℕ) : ℕ :=
  (let a : ℕ := (leaf job h md);
  (if (a = 0) then 36028797018963968 else (if ((n = 0) ∨ ((m = 0) ∧ (n < 64))) then (csub ((a - 1) + (n * 36028797018963968)) (n * 36028797018963968)) else (let kid (i : ℕ) : ℕ := (kidF job y h m i sel);
  (let m2 : ℕ := (maskF n kid);
  (let t (i : ℕ) : ℕ := (let h2 : ℕ := (kid i);
  (if (h2 = 0) then 36028797018963968 else (let r : ℕ := (rec h2 (m2 % (p2 (min i 63))) i);
  (if (((ent i (sel (i / 3))) % 4) = 2) then r else (neg r)))));
  (if ((m2 = 0) ∧ (n < 64)) then (csub ((a - 1) + (n * 36028797018963968)) (n * 36028797018963968)) else (csub ((a - 1) + (∑ i ∈ Finset.range n, (t i))) (n * 36028797018963968)))))))))

def nextF (d : Chance.Draw) (n : ℕ) (m : ℕ) (b : ℕ) (tot : ℕ) (t : ℕ) (R : ℕ) (j : ℕ) (cm : ℕ → ℕ) (sf : ℕ → ℕ) (q : ℕ → ℕ) (rest : Chance.Draw → ℕ → ℕ → ℕ) (kid : Chance.Draw → ℕ → ℕ → ℕ → ℕ → ℕ) : ℕ :=
  (let lo : ℕ := (cm j);
  (let hi : ℕ := (cm (j + 1));
  (let l : ℕ := (hi - lo);
  (let x : ℕ := ((q j) * m);
  (let s : ℕ := (min (shift2 x l) (b / 256));
  (let p : ℕ := (x * (p2 s));
  (if ((j < n) ∧ (lo ≤ t) ∧ (t < hi) ∧ (2048 ≤ (p / l))) then (let h : ℕ := (pts t hi m);
  (let more : ℕ := (let r : ℕ := ((h * (((((sf j) * m) + l) - 1) / l)) * 4202504);
  ((rest (Chance.part d 0) (t + (h * (m * 1099511627776))) (R - r)) + r));
  (let left : ℕ := (if (tot ≤ (t + (h * (m * 1099511627776)))) then R else (more ));
  (kid (Chance.part d 1) j (((p / l) * h) + (pts t (lo + (p % l)) m)) (b - (256 * s)) left)))) else 0)))))))

def jumpF (d : Chance.Draw) (sg : ℕ) (x : ℕ) (m : ℕ) (c : ℕ) (md : ℕ) (ap : ℕ) (an : ℕ) (new : ℕ) (k : ℕ) (b : ℕ) (np : ℕ) (w : ℕ) (w2 : ℕ) (g : ℕ) (tot : ℕ) (t : ℕ) (R : ℕ) (rest : Chance.Draw → ℕ → ℕ → ℕ) (go : Chance.Draw → ℕ → ℕ → ℕ → ℕ → ℕ → ℕ → ℕ → ℕ → ℕ → ℕ → ℕ) : ℕ :=
  (let cm (j : ℕ) : ℕ := ((jsafe np w w2 j) + (jmore np g j));
  (let sf (j : ℕ) : ℕ := ((if (j < 48) then np else (256 - np)) * ((bit w j) + (bit w2 j)));
  (let q (j : ℕ) : ℕ := (k * ((if (j < 48) then np else (256 - np)) * ((jw j) / 4294967296)));
  (let kid (d2 : Chance.Draw) (j : ℕ) (k2 : ℕ) (b2 : ℕ) (R2 : ℕ) : ℕ := (let s : ℕ := (if (j < 48) then 2 else 3);
  (let x2 : ℕ := ((x + ((jw j) % 4294967296)) - 2147516416);
  (let l : ℕ := (x2 / 65536);
  (if ((32512 ≤ l) ∧ (l < 33024) ∧ (32512 ≤ (x2 % 65536)) ∧ ((x2 % 65536) < 33024)) then (go d2 (sg + ((new / 2) * s)) x2 (max m l) (mvc (x / 65536) l m c) (if (md = 4) then s else md) (if (j < 48) then ap else an) k2 b2 R2 (pack x s)) else 0))));
  (nextF d 96 (g % 2048) (b + 4096) tot t R (seekj np w w2 g t) cm sf q rest kid)))))

def final (d : Chance.Draw) (job : ℕ) (sg : ℕ) (x : ℕ) (h : ℕ) (md : ℕ) (a : ℕ) (k : ℕ) (b : ℕ) (R : ℕ) (et : ℕ → ℕ) (am : ℕ → ℕ → ℕ → ℕ → ℕ) : ℕ :=
  (let w : ℕ := (4295032832 - x);
  (let h2 : ℕ := (if (w = 2147516416) then h else (tog h w));
  (let ins : ℕ := (has h md w);
  (let h3 : ℕ := (if (ins = 1) then h2 else h);
  (let h4 : ℕ := (mirror (if ((md = 1) ∧ (w ≠ 2147516416)) then (tog h3 2147516416) else h3) w);
  (if (h4 = 0) then R else (let a2 : ℕ := (am (twin job) x h4 (if (ins = 1) then 1 else (et (if ((job % 2) = 0) then x else 2147516416))));
  (pay d a a2 (wgt job (dep h)) (wgt (twin job) (dep h4)) sg k b R))))))))

def spread (d : Chance.Draw) (tot : ℕ) (m : ℕ) (R : ℕ) (go : ℕ → ℕ) : ℕ :=
  (if ((m = 0) ∨ (R < (((pts 0 tot m) * m) * 4202504))) then 0 else (let t : ℕ := (Chance.randint d 0 (m * 1099511627776));
  (if (tot ≤ t) then R else (go t))))

def fork (d : Chance.Draw) (g : ℕ) (s : ℕ) (s2 : ℕ) (k : ℕ) (b : ℕ) (R : ℕ) (on : Chance.Draw → ℕ → ℕ → ℕ → ℕ) (stop : Chance.Draw → ℕ → ℕ → ℕ → ℕ) : ℕ :=
  (let l : ℕ := (max s (((g / 2048) % 67108864) * 67108864));
  (let tot : ℕ := (l + (if (s2 = 0) then 0 else (max s2 ((g / 137438953472) * 67108864))));
  (let cm (j : ℕ) : ℕ := (if (j = 0) then 0 else (if (j = 1) then l else tot));
  (let sf (j : ℕ) : ℕ := (if (j = 0) then s else s2);
  (let q (j : ℕ) : ℕ := k;
  (let none (d2 : Chance.Draw) (t : ℕ) (R2 : ℕ) : ℕ := 0;
  (let last (d2 : Chance.Draw) (j : ℕ) (k2 : ℕ) (b2 : ℕ) (R2 : ℕ) : ℕ := (if (j = 0) then 0 else (stop d2 k2 b2 R2));
  (let rest (d2 : Chance.Draw) (t : ℕ) (R2 : ℕ) : ℕ := (nextF d2 2 (g % 2048) (b + 10240) tot t R2 1 cm sf q none last);
  (let kid (d2 : Chance.Draw) (j : ℕ) (k2 : ℕ) (b2 : ℕ) (R2 : ℕ) : ℕ := (if (j = 0) then (on d2 k2 b2 R2) else (stop d2 k2 b2 R2));
  (let go (t : ℕ) : ℕ := (nextF d 2 (g % 2048) (b + 10240) tot t R (if (t < l) then 0 else 1) cm sf q rest kid);
  (spread d tot (g % 2048) R go)))))))))))

def landF (d : Chance.Draw) (job : ℕ) (y : ℕ) (sg : ℕ) (x : ℕ) (m : ℕ) (c : ℕ) (h : ℕ) (md : ℕ) (a : ℕ) (aux : ℕ) (hot : ℕ) (k : ℕ) (b : ℕ) (R : ℕ) (n : ℕ) (et : ℕ → ℕ) (am : ℕ → ℕ → ℕ → ℕ → ℕ) (go : Chance.Draw → ℕ → ℕ → ℕ → ℕ → ℕ → ℕ → ℕ → ℕ → ℕ → ℕ → ℕ) : ℕ :=
  (if ((job < 8) ∧ (h < 4294967296) ∧ (md ≠ 1)) then R else (let t : ℕ := (et x);
  (let u : ℕ := (frame job y x);
  (let ins : ℕ := (has h md u);
  (let o : ℕ := (if (1 < (job % 4)) then 0 else (1 - (if ((job % 2) = 0) then (t + ins) else ((et 2147516416) + (has h md (frame job y 2147516416))))));
  (let ho : ℕ := (warm hot x);
  (let ax : ℕ := (plan aux ho job y x m c h md a (t + (4 * ins)) o n);
  (let z : ℕ := (must job y x c h md (ax % 16));
  (let z2 : ℕ := (second job y x c h md ((ax / 16) % 16) o);
  (let p : ℕ := (dep h);
  (let r : ℕ := (pot1 job y x m c p z z2);
  (let r2 : ℕ := (pot2 job y x p z z2);
  (let s : ℕ := (most k b r r2);
  (let s2 : ℕ := (if ((o = 0) ∧ ((ends job y x c h md) = 1)) then ((upr k ((b + (paid job p ((x / 65536) + ((anchor job y p z) / 65536)))) - 524288)) * 262144) else 0);
  (let on (d2 : Chance.Draw) (k2 : ℕ) (b2 : ℕ) (R2 : ℕ) : ℕ := (go d2 u t ins ax ho r r2 k2 b2 R2);
  (let stop (d2 : Chance.Draw) (k2 : ℕ) (b2 : ℕ) (R2 : ℕ) : ℕ := (final d2 job sg x h md a k2 b2 R2 et am);
  (fork d (forkg job ax k b s s2 R) s s2 k b R on stop)))))))))))))))))

def leap (d : Chance.Draw) (job : ℕ) (y : ℕ) (x : ℕ) (h : ℕ) (ax : ℕ) (ho : ℕ) (k : ℕ) (b : ℕ) (np : ℕ) (r : ℕ) (r2 : ℕ) (R : ℕ) (go : ℕ → ℕ → ℕ → ℕ → ℕ → ℕ) : ℕ :=
  (let w : ℕ := (comp k b r);
  (let w2 : ℕ := (comp k b r2);
  (let s : ℕ := (jsafe np w w2 96);
  (let g : ℕ := (leapg ax ho job y x h k b np s R);
  (let tot : ℕ := (s + (jmore np g 96));
  (let k2 (t : ℕ) : ℕ := (go w w2 g tot t);
  (spread d tot (g % 2048) R k2)))))))

def look (d : Chance.Draw) (job : ℕ) (y : ℕ) (w : ℕ) (t : ℕ) (ins : ℕ) (h : ℕ) (md : ℕ) (a : ℕ) (am : ℕ → ℕ → ℕ → ℕ → ℕ) (go : ℕ → ℕ → ℕ → ℕ → ℕ → ℕ) : ℕ :=
  (let h2 : ℕ := (if (t ≠ 0) then 0 else (if (w = 2147516416) then h else (tog h w)));
  (let a2 : ℕ := (if (h2 = 0) then 36028797018963968 else (am job y h2 (if (w = 2147516416) then (1 - md) else md)));
  (let ap : ℕ := (csub (a + a2) 36028797018963968);
  (let an : ℕ := (csub (if (ins = 1) then (a2 + (neg a)) else (a + (neg a2))) 36028797018963968);
  (if ((18446744073709551615 < ap) ∨ (18446744073709551615 < an)) then 0 else (go (if (ins = 1) then h2 else h) (if (w = 2147516416) then 4 else md) ap an (if (t = 0) then (coin d (mag ap) (mag an)) else (768 - (256 * t)))))))))

def onF (d : Chance.Draw) (job : ℕ) (y : ℕ) (x : ℕ) (h : ℕ) (md : ℕ) (a : ℕ) (u : ℕ) (t : ℕ) (ins : ℕ) (ax : ℕ) (ho : ℕ) (r : ℕ) (r2 : ℕ) (k : ℕ) (b : ℕ) (R : ℕ) (am : ℕ → ℕ → ℕ → ℕ → ℕ) (go : Chance.Draw → ℕ → ℕ → ℕ → ℕ → ℕ → ℕ → ℕ → ℕ → ℕ → ℕ → ℕ → ℕ → ℕ → ℕ → ℕ → ℕ → ℕ) : ℕ :=
  (let seen (h3 : ℕ) (md2 : ℕ) (ap : ℕ) (an : ℕ) (np : ℕ) : ℕ := (let jump (w : ℕ) (w2 : ℕ) (g : ℕ) (tot : ℕ) (t2 : ℕ) : ℕ := (go d h3 md2 ap an (1 - t) ax ho k b np w w2 g tot t2 R);
  (leap d job y x h3 ax ho k b np r r2 R jump));
  (look d job y u t ins h md a am seen))

def walkF (ph : ℕ) (job : ℕ) (y : ℕ) (sg : ℕ) (x : ℕ) (m : ℕ) (c : ℕ) (d : Chance.Draw) (h : ℕ) (md : ℕ) (ap : ℕ) (an : ℕ) (new : ℕ) (ax : ℕ) (ho : ℕ) (k : ℕ) (b : ℕ) (np : ℕ) (w : ℕ) (w2 : ℕ) (g : ℕ) (tot : ℕ) (t : ℕ) (R : ℕ) (n : ℕ) (cur : ℕ) (et : ℕ → ℕ) (am : ℕ → ℕ → ℕ → ℕ → ℕ) (again : ℕ → Chance.Draw → ℕ → ℕ → ℕ → ℕ → ℕ → ℕ → ℕ → ℕ → ℕ → ℕ → ℕ → ℕ → ℕ → ℕ → ℕ → ℕ → ℕ) (more : ℕ → ℕ → ℕ → ℕ → ℕ → Chance.Draw → ℕ → ℕ → ℕ → ℕ → ℕ → ℕ → ℕ → ℕ → ℕ → ℕ → ℕ → ℕ → ℕ → ℕ → ℕ → ℕ → ℕ) : ℕ :=
  (if (ph = 0) then (let rest (d2 : Chance.Draw) (t : ℕ) (R : ℕ) : ℕ := (again 2 d2 h md ap an new ax ho k b np w w2 g tot t R);
  (let land (d2 : Chance.Draw) (sg : ℕ) (x : ℕ) (m : ℕ) (c : ℕ) (md : ℕ) (ap : ℕ) (k : ℕ) (b : ℕ) (R : ℕ) (e : ℕ) : ℕ := (more (put n cur e) sg x m c d2 h md ap an new ax ho k b np w w2 g tot n R);
  (jumpF d sg x m c md ap an new k b np w w2 g tot t R rest land))) else (if (ph = 2) then (let on (d2 : Chance.Draw) (w : ℕ) (t : ℕ) (np : ℕ) (ax : ℕ) (ho : ℕ) (w2 : ℕ) (g : ℕ) (k : ℕ) (b : ℕ) (R : ℕ) : ℕ := (again 0 d2 h md ap an new ax ho k b np w w2 g tot t R);
  (landF d job y sg x m c h md ap ax ho k b R n et am on)) else (let go (d2 : Chance.Draw) (h : ℕ) (md : ℕ) (ap : ℕ) (an : ℕ) (new : ℕ) (ax : ℕ) (ho : ℕ) (k : ℕ) (b : ℕ) (np : ℕ) (w : ℕ) (w2 : ℕ) (g : ℕ) (tot : ℕ) (t : ℕ) (R : ℕ) : ℕ := (again 0 d2 h md ap an new ax ho k b np w w2 g tot t R);
  (onF d job y x h md ap w t np ax ho w2 g k b R am go))))

def mixF (d : Chance.Draw) (n : ℕ) (mid : ℕ) (k : ℕ) (b : ℕ) (w : ℕ) (w2 : ℕ) (g : ℕ) (t : ℕ) (R : ℕ) (rest : Chance.Draw → ℕ → ℕ → ℕ) (kid : Chance.Draw → ℕ → ℕ → ℕ → ℕ → ℕ) : ℕ :=
  (let cm (j : ℕ) : ℕ := (mass3 w w2 g j);
  (let sf (j : ℕ) : ℕ := ((bit w j) + (bit w2 j));
  (let q (j : ℕ) : ℕ := k;
  (nextF d n (g % 2048) (b + 10240) (cm n) t R (seek3 w w2 g n mid t) cm sf q rest kid))))

def openF (d : Chance.Draw) (n : ℕ) (r : ℕ) (r2 : ℕ) (k : ℕ) (b : ℕ) (R : ℕ) (pol : ℕ → ℕ) (go : ℕ → ℕ → ℕ → ℕ → ℕ) : ℕ :=
  (let w : ℕ := (comp k b r);
  (let w2 : ℕ := (comp k b r2);
  (let g : ℕ := (pol ((mass w n) + (mass w2 n)));
  (let k2 (t : ℕ) : ℕ := (go w w2 g t);
  (spread d (mass3 w w2 g n) (g % 2048) R k2)))))

def trial (d : Chance.Draw) (v : ℕ) (j : ℕ) (y : ℕ) (f : ℕ) (k : ℕ) (b : ℕ) (R : ℕ) (lc : ℕ → ℕ) : ℕ :=
  (if ((entry v y) ≠ 0) then R else (let h : ℕ := ((v * 4294967296) + y);
  (let a : ℕ := (fld f h);
  (if (a = 36028797018963968) then R else (let ref : ℕ := (2 * (lg (mag a)));
  (let kb : ℕ := (kadr f y);
  (let s : ℕ := (sadr v);
  (let sh (i : ℕ) : ℕ := (share (lc i) (lk (kb + (kix2 (src (s + i))))) ref);
  (let ws : ℕ := (∑ i ∈ Finset.range (deg v), (sh i));
  (if ((ws < 65536) ∨ (18446744073709551615 < a)) then 0 else (let w : ℕ := (sh j);
  (let go (k2 : ℕ) (b2 : ℕ) : ℕ := (rootE d (1 - f) h f a k2 b2 R);
  (if (w = 0) then R else (scale d 1 k w ws b go))))))))))))))

def pick (d : Chance.Draw) (r : ℕ) (n : ℕ) (mid : ℕ) (k : ℕ) (b : ℕ) (R : ℕ) (kid : Chance.Draw → ℕ → ℕ → ℕ → ℕ → ℕ) : ℕ :=
  (let w : ℕ := (comp k b r);
  (let tot : ℕ := (mass w n);
  (let m : ℕ := ((tot / 1099511627776) + 1);
  (let cm (j : ℕ) : ℕ := (mass w j);
  (let sf (j : ℕ) : ℕ := (bit w j);
  (let q (j : ℕ) : ℕ := k;
  (let rest (d2 : Chance.Draw) (t : ℕ) (R2 : ℕ) : ℕ := 0;
  (let go (t : ℕ) : ℕ := (nextF d n m (b + 10240) tot t R (seek1 w n mid t) cm sf q rest kid);
  (spread d tot m R go)))))))))

def tail (d : Chance.Draw) (v : ℕ) (j : ℕ) (rho : ℕ) (k : ℕ) (b : ℕ) (R : ℕ) (lc : ℕ → ℕ) : ℕ :=
  (let c : ℕ := (clsw v (src ((sadr v) + j)));
  (let g : ℕ := (geom v j);
  (let x : ℕ := ((gbase g) + (lc j));
  (let kid (d2 : Chance.Draw) (il : ℕ) (k2 : ℕ) (b2 : ℕ) (R2 : ℕ) : ℕ := (let kid2 (d2 : Chance.Draw) (i : ℕ) (k3 : ℕ) (b3 : ℕ) (R3 : ℕ) : ℕ := (trial d2 v j (((pos v j) + 3145754) - ((il * 65536) + (i / 2))) (i % 2) k3 b3 R3 lc);
  (pick d2 (lift (xrow c rho il) ((x + (prof (geo g) il)) - 524288)) 134 (((il * 2) / 3) + 20) k2 b2 R2 kid2));
  (pick d (lift (lrow c rho (geo g)) x) 101 50 k b R kid)))))

def nodeF (d : Chance.Draw) (v : ℕ) (tr : ℕ → ℕ) (tl : ℕ → ℕ) (lc : ℕ → ℕ) (cm : ℕ → ℕ) (sr : ℕ → ℕ) (es : ℕ → ℕ) : ℕ :=
  (let n : ℕ := (deg v);
  (let ni : ℕ := (nitem v);
  (let est : ℕ := (∑ i ∈ Finset.range (ni - n), (es i));
  (let tot : ℕ := (cm ni);
  (let ns : ℕ := ((tot + 1048575) / 1048576);
  (let bad (i : ℕ) : ℕ := (((pwu ((((tl i) + (lc i)) + 256) - lb)) + (cm i)) - (cm (i + 1)));
  (if (((badnode v) = 0) ∧ (est ≤ 18446744073709551615) ∧ ((cm 0) = 0) ∧ (ns ≤ (cap v)) ∧ ((∑ i ∈ Finset.range ni, (bad i)) = 0) ∧ ((∑ j ∈ Finset.range n, (upr ((mantw v (src ((sadr v) + j))) * (mantw v (src ((sadr v) + j)))) (530944 - (lc j)))) ≤ 67108864)) then (let slot (d2 : Chance.Draw) (s : ℕ) : ℕ := (let t : ℕ := ((s * 1048576) + (Chance.randint d2 2 1048576));
  (if (tot ≤ t) then cash else (let i : ℕ := (sr t);
  (if ((i < ni) ∧ ((cm i) ≤ t) ∧ (t < (cm (i + 1)))) then (let go (k : ℕ) (b : ℕ) : ℕ := (if (i < n) then (tail d2 v i (pat (tr i)) k b cash lc) else (rootE d2 1 (hh v ((edge0 v) + ((i - n) / 2)) 0) ((i - n) % 2) (tr i) k b cash));
  (scale d2 1 1 1 (dv * ((cm (i + 1)) - (cm i))) 520192 go)) else 0))));
  (let off : ℕ := (1048576 * (∑ i ∈ Finset.range (ni - n), (mag (tr (n + i)))));
  (((288230376151711744 + est) + (dv * (∑ s ∈ Finset.range ns, (loss (slot (Chance.part d s) s))))) - (off + (dv * (ns * nat)))))) else (nn * 288230376151711744))))))))

def itemF (v : ℕ) (i : ℕ) (fk : ℕ → ℕ) : ℕ :=
  (let n : ℕ := (deg v);
  (if (i < n) then (scan (scanlim v i) v ((nar v i) + 11930) 0 i) else (let j : ℕ := ((edge0 v) + ((i - n) / 2));
  (csub ((fld 0 (hh v j ((i - n) % 2))) + (fk (hh v j (1 - ((i - n) % 2))))) 36028797018963968))))

def estimF (v : ℕ) (i : ℕ) (a : ℕ) (fk : ℕ → ℕ) : ℕ :=
  (let a2 : ℕ := (fk (mirror (hh v ((edge0 v) + (i / 2)) (i % 2)) 2147516416));
  (if ((18446744073709551615 < a) ∨ (18446744073709551615 < a2)) then (18446744073709551615 + (max a 1)) else (let x : ℕ := (mag a2);
  (let y : ℕ := (mag a);
  (let p : ℕ := ((((((x % 262144) * y) / 262144) + (((x / 262144) % 262144) * y)) / 262144) + ((x / 68719476736) * y));
  (if ((odd a a2 side) = 0) then (((1048576 * y) + 1) + p) else ((1048576 * y) - p)))))))


def dfs (H : ℕ → ℕ) (job y md k h m n : ℕ) : ℕ :=
  dfsF job y h md m n H fun h m i => if k = 0 then 18446744073709551615 + max i 1 else dfs H job y md (k - 1) h m i

def push (n a : ℕ) (H : ℕ → ℕ) (i : ℕ) : ℕ := if n = i then a else H i

def walk (job y f n : ℕ) (H : ℕ → ℕ) (sg x m c : ℕ) (d : Chance.Draw) (h md ap an new ax ho k b np w w2 g tot t R : ℕ) : ℕ :=
  walkF (f % 3) job y sg x m c d h md ap an new ax ho k b np w w2 g tot t R n (H (n / 3)) (fun x => etaF x n H) (fun job y h md => dfs H job y md 64 h 9223372036854775807 n)
    (fun i d h md ap an new ax ho k b np w w2 g tot t R => if f = 0 then 0 else walk job y (f - 1 - i) n H sg x m c d h md ap an new ax ho k b np w w2 g tot t R)
    fun u sg x m c d h md ap an nw ax ho k b np w w2 g tot t R => if f = 0 then 0 else
      if (n + new % 2) / 3 < 64 then walk job y (f - 1) (n + new % 2) (push (n / 3) u H) sg x m c d h md ap an nw ax ho k b np w w2 g tot t R else 0

def item (v i : ℕ) := itemF v i (fld 1)
def estim (v i a : ℕ) := estimF v i a (fld 1)
def IsNode (v : ℕ) (N : Chance.Draw → ℕ) : Prop := ∃ lc cm sr, ∀ d,
  N d = nodeF d v (item v) (fun i => itemlog v i (item v i)) lc cm sr fun i => estim v i (item v (deg v + i))

class Eqs : Prop where
  walk0_eq : ∀ job y m d h md ap an new ax ho k b np w w2 g tot t R,
    walk0 job y m d h md ap an new ax ho k b np w w2 g tot t R = walk job y 1998 0 (fun _ => 0) side 2147516416 m (m + 1) d h md ap an new ax ho k b np w w2 g tot t R
  duo_eq : ∀ r, ∃ N : Chance.Draw → ℕ → ℕ → ℕ, (∀ v f, IsNode v (N · v f)) ∧ ∀ d, duo d r =
    let F (i f) := if listed i = 0 then 288230376151711744 else N (Chance.part d i) (listed i) f
    F (2 * r) 0 + F (2 * r + 1) 1
  anchor_eq : ∀ (job : ℕ) (y : ℕ) (p : ℕ) (z : ℕ), anchor job y p z = (if (1 < z) then (frame job y z) else (2147516416 - (p * 65536)))
  badF_eq : ∀ (tb : ℕ) (a : ℕ) (b : ℕ), badF tb a b = (let f (z : ℕ) : ℕ := (((524288 + ((a + b) * 32768)) + (129 * ((proj tb z) % 65536))) - (((a * (z / 65536)) + (b * ((proj tb z) % 65536))) + 4227072));
    (badavg (if (tb = 2) then 522752 else 0) 524288 f))
  badJ_eq : ∀ (e : ℕ) (p : ℕ) (hq : ℕ) (r : ℕ), badJ e p hq r = (let t (i : ℕ) (job : ℕ) : ℕ := (if ((kind job) = 2) then (short2 r i (half job p (32928 - hq) 524288) (half job p ((32608 + p) + hq) (brk hq))) else (short r i 1 (rlog (trow job (if (i < 4) then p else 0) hq) 1025)));
    (((∑ i ∈ Finset.range 32, (t i (jobof e p i))) + ((rlog r 33) - ((jlt ((p * 341) + hq)) + (e * minor)))) + (short r 32 1 ((524040 + (177 * p)) - (177 * (hq - 160))))))
  badK_eq : ∀ (u : ℕ), badK u = (let f (z : ℕ) : ℕ := (cutf u (z / 65536));
    ((badavg 0 524288 f) + (badjump (krow u) f)))
  badL_eq : ∀ (c : ℕ) (rho : ℕ) (g : ℕ) (r : ℕ), badL c rho g r = (((rlog r 101) - (llt c rho g)) + (∑ i ∈ Finset.range 101, (short r i 1 (((rlog (xrow c rho i) 134) + (prof g i)) - 524288))))
  badS_eq : ∀ (ty : ℕ) (l : ℕ) (r : ℕ), badS ty l r = (let t (i : ℕ) : ℕ := (let x : ℕ := (hf (ty % 2) (((32320 + l) * 65536) + (32268 + i)));
    (short r i 1 (if (ty < 2) then x else (((x + 1572864) + 3) / 4))));
    (((r % 67108864) / 33554432) + (∑ i ∈ Finset.range 1634, (if (((ty % 2) = 0) ∧ (i ≠ 500)) then 0 else (t i)))))
  badT_eq : ∀ (job : ℕ) (p : ℕ) (hq : ℕ) (r : ℕ), badT job p hq r = ((short r 1024 1 ((pbase job p) - 13312)) + (∑ l ∈ Finset.range 1024, (short2 r l (rlogS (side1 job p hq l)) (rlogS (side2 job p hq l)))))
  badX_eq : ∀ (c : ℕ) (rho : ℕ) (il : ℕ) (r : ℕ), badX c rho il r = (let t (i : ℕ) : ℕ := (let z : ℕ := ((248 * il) + (i / 2));
    (let x : ℕ := (lk (kidx (i % 2) c (112 + il) (74 + (i / 2))));
    (if ((x = 0) ∨ (z = 11930) ∨ (((rank z) < (plen rho)) ∧ ((offs (rank z)) = z))) then 0 else (short r i 1 ((x + 524288) + ((1 - (i % 2)) * minor))))));
    (∑ i ∈ Finset.range 134, (t i)))
  badh_eq : ∀ (tb : ℕ) (x : ℕ), badh tb x = (let e : ℕ := (forms tb (htop tb) (x / 65536) (x % 65536));
    (let o : ℕ := (if (tb = 2) then (524288 - (177 * (32768 - (x / 65536)))) else (if (x = 2147516416) then 524288 else 0));
    (let f (z : ℕ) : ℕ := (hf tb ((x + 2147516416) - (proj tb z)));
    (if ((inwin x) = 0) then (e - (hf tb x)) else ((((hf tb x) - e) + (if (((hf tb x) = e) ∧ (x ≠ 2147516416)) then 0 else (badavg o (hf tb x) f))) + (badjump (hrow tb x) f))))))
  badkern_eq : ∀ (k : ℕ) (c : ℕ) (l : ℕ) (s : ℕ), badkern k c l s = (let i : ℕ := (kidx k c l s);
    (if ((112 ≤ l) ∧ (l ≤ 212) ∧ (74 ≤ s) ∧ (s ≤ 140)) then (let x : ℝ := (kern k c l s);
    (if (((((kt i):ℕ):ℝ) = ((((koff c):ℕ):ℝ) + x)) ∧ ((2 ≤ k) ∨ (x = (0:ℝ)) ∨ (((lk i) ≠ 0) ∧ ((x * x) ≤ (rp ((lk i) + 524288)))))) then 0 else 1)) else (if (((kt i) = (koff c)) ∧ ((2 ≤ k) ∨ ((lk i) = 0))) then 0 else 1)))
  badlink_eq : ∀ (v : ℕ) (j : ℕ), badlink v j = (let c : ℕ := (nbr v j);
    (let u : ℕ := (rev v j);
    (let i : ℕ := (u % 16);
    (let n : ℕ := (num v);
    (let p : ℕ := (nar v j);
    (let q : ℕ := (nar c i);
    (if (((isnode c) = 1) ∧ ((num c) = (n + 1)) ∧ (i ≤ n) ∧ ((nbr c i) = v) ∧ ((npos v j) = (wide q)) ∧ ((npos c i) = (wide p))) then (∑ k ∈ Finset.range n, (if (((nar c (min (kap u k) n)) + p) = ((nar v k) + q)) then 0 else 1)) else 1)))))))
  badnode_eq : ∀ (v : ℕ), badnode v = (let n : ℕ := (num v);
    (let t (w : ℕ) : ℕ := ((mantw v w) * (koff (clsw v w)));
    (if ((n ≤ (deg v)) ∧ ((n ≠ 1) ∨ (v = v1)) ∧ ((isnode (mir v)) = 1) ∧ ((num (mir v)) = n) ∧ ((lowi v) < n) ∧ ((topi v) < n) ∧ (((pos v (lowi v)) / 65536) = (low v)) ∧ ((zoff v) = (∑ j ∈ Finset.range (deg v), (t (src ((sadr v) + j)))))) then (∑ j ∈ Finset.range (deg v), (badsrc v j)) else 1)))
  badsrc_eq : ∀ (v : ℕ) (j : ℕ), badsrc v j = (let w : ℕ := (src ((sadr v) + j));
    (let n : ℕ := (npw v w);
    (let p : ℕ := (wide n);
    (if ((((kix2 w) % 2) = 0) ∧ ((n / 248) ≤ 112) ∧ ((n % 248) ≤ 74) ∧ ((if ((num v) ≤ j) then (find2 v p) else (find v p)) = (j + 1))) then (if ((num v) ≤ j) then (badlink v j) else (let i : ℕ := (miri v j);
    (if (((low v) ≤ (p / 65536)) ∧ (i < (num v)) ∧ (((pos (mir v) i) + p) = (msum v))) then 0 else 1))) else 1))))
  bit_eq : ∀ (w : ℕ) (j : ℕ), bit w j = ((w / 67108864) * ((cum (((w % 67108864) + j) + 1)) - (cum ((w % 67108864) + j))))
  both_eq : ∀ (p : ℕ) (q : ℕ) (w : ℕ) (j : ℕ), both p q w j = ((p * (mass w (min j 48))) + (q * ((mass w j) - (mass w 48))))
  clsw_eq : ∀ (v : ℕ) (w : ℕ), clsw v w = ((kix w) % 12)
  coef_eq : ∀ (md : ℕ) (h : ℕ) (h2 : ℕ), coef md h h2 = (csub ((fld md h) + (fld (if (md < 2) then (1 - md) else ((2 * md) - 2)) h2)) 36028797018963968)
  coin_eq : ∀ (d : Chance.Draw) (p : ℕ) (q : ℕ), coin d p q = (if (p = q) then 128 else (let s : ℕ := (((max p q) / 524288) + 1);
    (let x : ℕ := (p / s);
    (let y : ℕ := (q / s);
    (let t : ℕ := (((((x * x) * 16777216) / ((x * x) + (y * y))) + (Chance.randint d 1 65536)) + 256);
    (min (if ((512 ≤ (t % 65536)) ∨ ((((t / 65536):ℕ):ℝ) ≤ (((256:ℝ) * ((((p:ℕ):ℝ) ^ (2:ℕ)) / ((((p:ℕ):ℝ) ^ (2:ℕ)) + (((q:ℕ):ℝ) ^ (2:ℕ))))) + (Chance.uniform d 1)))) then (t / 65536) else ((t / 65536) - 1)) 256))))))
  comb_eq : ∀ (k : ℕ) (x : ℝ) (y : ℝ), comb k x y = (if (k = 0) then (-y) else (if (k = 1) then x else (if (k = 2) then (x - y) else (if (k = 3) then ((-x) - y) else (x + y)))))
  comp_eq : ∀ (k : ℕ) (b : ℕ) (r : ℕ), comp k b r = (((upr k ((b + (r / 67108864)) - 519680)) * 67108864) + (r % 67108864))
  csub_eq : ∀ (a : ℕ) (b : ℕ), csub a b = (if ((b ≤ a) ∧ (a ≤ 18446744073709551615)) then (a - b) else (18446744073709551615 + (max a 1)))
  cum_eq : ∀ (i : ℕ), cum i = (if (i = 0) then 0 else ((cum (i - 1)) + (inc (i - 1))))
  cutf_eq : ∀ (u : ℕ) (l : ℕ), cutf u l = (if (u < 10) then (if ((u + l) < 32778) then 524288 else (524180 + (57 * ((u + l) - 32778)))) else (if ((u + l) < 32778) then (524453 + (115 * (u - 10))) else ((524288 + (115 * (32768 - l))) - (58 * (l - 32768)))))
  cutp_eq : ∀ (job : ℕ) (ly : ℕ) (l : ℕ) (m : ℕ) (c : ℕ), cutp job ly l m c = (((((pbase job 0) + (htop (job % 2))) + (57 * (m + (span2 job 1)))) + 108) - ((524288 + (57 * ly)) + (if (l < c) then 0 else (165 + (115 * (l - c))))))
  dep_eq : ∀ (h : ℕ), dep h = (if (h < 4294967296) then 0 else (((h % 4294967296) / 65536) - (low (h / 4294967296))))
  dhi_eq : ∀ (job : ℕ), dhi job = (cmax (job / 64))
  dlo_eq : ∀ (job : ℕ), dlo job = (cmin (job / 64))
  edge0_eq : ∀ (v : ℕ), edge0 v = (if (v = v1) then 0 else (num v))
  elem_eq : ∀ (h : ℕ) (j : ℕ), elem h j = (((pos (h / 4294967296) j) + 2147516416) - (h % 4294967296))
  ends_eq : ∀ (job : ℕ) (y : ℕ) (x : ℕ) (c : ℕ) (h : ℕ) (md : ℕ), ends job y x c h md = (if (y ≠ (if ((kind job) = 2) then 2147516416 else (proj (job % 2) x))) then 0 else (if ((h < 4294967296) ∧ (md ≠ 1)) then (if ((8 ≤ job) ∧ ((y / 65536) < (c + (span2 job 1)))) then 1 else 0) else (if (job < 8) then 1 else 0)))
  ent_eq : ∀ (i : ℕ) (w : ℕ), ent i w = ((if ((i % 3) = 0) then w else (if ((i % 3) = 1) then (w / 1048576) else (w / 1099511627776))) % 1048576)
  entry_eq : ∀ (v : ℕ) (p : ℕ), entry v p = (let j : ℕ := (find v p);
    (if ((j ≠ 0) ∧ (j ≤ (deg v)) ∧ ((pos v (j - 1)) = p)) then j else 0))
  entry2_eq : ∀ (v : ℕ) (p : ℕ), entry2 v p = (let j : ℕ := (find2 v p);
    (if ((j ≠ 0) ∧ (j ≤ (deg v)) ∧ ((pos v (j - 1)) = p)) then j else 0))
  find_eq : ∀ (v : ℕ) (p : ℕ), find v p = (let j : ℕ := (find2 v p);
    (if ((pos v (j - 1)) = p) then j else (find1 v p)))
  first_eq : ∀ (d : Chance.Draw) (job : ℕ) (y : ℕ) (h : ℕ) (md : ℕ) (a : ℕ) (k : ℕ) (b : ℕ) (R : ℕ), first d job y h md a k b R = (let m : ℕ := (32768 + (span2 job 0));
    (let ho : ℕ := (warm0 job y h);
    (let o : ℕ := (if ((job % 4) = 1) then (1 - (has h md (frame job y 2147516416))) else 0);
    (let ax : ℕ := (plan 0 ho job y 2147516416 m (m + 1) h md a 1 o 0);
    (let z : ℕ := (must job y 2147516416 (m + 1) h md (ax % 16));
    (let p : ℕ := (dep h);
    (let z2 : ℕ := (if ((o = 1) ∧ (((ax / 16) % 16) = 14)) then 2147516416 else (second job y 2147516416 (m + 1) h md ((ax / 16) % 16) 0));
    (let go (w : ℕ) (w2 : ℕ) (g : ℕ) (tot : ℕ) (t : ℕ) : ℕ := (walk0 job y m d h md a a 2 ax ho k b 128 w w2 g tot t R);
    (leap d job y 2147516416 h ax ho k b 128 (pot1 job y 2147516416 m (m + 1) p z z2) (pot2 job y 2147516416 p z z2) R go)))))))))
  fld_eq : ∀ (k : ℕ) (h : ℕ), fld k h = (if (h < 4294967296) then (if (h = 0) then 36028797018963968 else (k0 k)) else (let v : ℕ := (h / 4294967296);
    (let y : ℕ := (h % 4294967296);
    (if ((32648 ≤ (y / 65536)) ∧ ((y / 65536) ≤ 32868) ∧ (32682 ≤ (y % 65536)) ∧ ((y % 65536) ≤ 32828)) then (let b : ℕ := (kadr k y);
    (let s : ℕ := (sadr v);
    (let t (w : ℕ) : ℕ := ((mantw v w) * (kt (b + (kix2 w))));
    (csub (36028797018963968 + (∑ j ∈ Finset.range (deg v), (t (src (s + j))))) (zoff v))))) else 36028797018963968))))
  forms_eq : ∀ (tb : ℕ) (t : ℕ) (l : ℕ) (s : ℕ), forms tb t l s = (if (tb = 2) then (min ((525824 + (8 * l)) - 262144) ((525824 + (168 * l)) - 5505024)) else (min (min t ((t + (177 * l)) - 5799936)) (min (((t + (106 * l)) + 753664) - (129 * s)) (((t + (39 * l)) + (198 * s)) - 7766016))))
  frac_eq : ∀ (i : ℕ), frac i = (Real.exp (((Real.log (2:ℝ)) * ((i:ℕ):ℝ)) / (256:ℝ)))
  frame_eq : ∀ (job : ℕ) (y : ℕ) (x : ℕ), frame job y x = (if ((job % 2) = 0) then (4295032832 - x) else ((x + 2147516416) - y))
  geom_eq : ∀ (v : ℕ) (j : ℕ), geom v j = (let l : ℕ := ((pos v j) / 65536);
    ((((l + 120) - (low v)) * 241) + ((((pos v (topi v)) / 65536) + 120) - l)))
  gg_eq : ∀ (c : ℕ) (l : ℕ) (s : ℕ), gg c l s = (if ((116 ≤ l) ∧ (l ≤ 212) ∧ (76 ≤ s) ∧ (s ≤ 140)) then (gt c (l - 116) (s - 76)) else (0:ℝ))
  goal_eq : ∀ (job : ℕ) (y : ℕ) (z : ℕ) (x : ℕ), goal job y z x = (proj (kind job) (((if ((kind job) = 2) then (4295032832 - z) else y) + 2147516416) - x))
  grow_eq : ∀ (h : ℕ) (x : ℕ), grow h x = (let v : ℕ := (h / 4294967296);
    (let j : ℕ := (entry2 v (((h % 4294967296) + x) - 2147516416));
    (if (v = 0) then ((v1 * 4294967296) + (4295032832 - x)) else (if (j = 0) then 0 else (((nbr v (j - 1)) * 4294967296) + (((npos v (j - 1)) + 2147516416) - x))))))
  half_eq : ∀ (job : ℕ) (p : ℕ) (l : ℕ) (x : ℕ), half job p l x = ((((pbase job p) + (hf 2 ((l * 65536) + 32768))) + x) - 1048576)
  has_eq : ∀ (h : ℕ) (md : ℕ) (x : ℕ), has h md x = (if (x = 2147516416) then (if (md = 1) then 1 else 0) else (min (∑ j ∈ Finset.range (size h), (if ((elem h j) = x) then 1 else 0)) 1))
  hg_eq : ∀ (tb : ℕ) (x : ℕ), hg tb x = (if ((inwin x) = 1) then (hf tb x) else (forms tb (htop tb) (x / 65536) (x % 65536)))
  hh_eq : ∀ (v : ℕ) (j : ℕ) (f : ℕ), hh v j f = (if (f = (if (j < (num v)) then 1 else 0)) then ((v * 4294967296) + (pos v j)) else (((nbr v j) * 4294967296) + (npos v j)))
  hop_eq : ∀ (x : ℕ) (u : ℕ) (v : ℕ), hop x u v = (((hg 1 ((u + 2147516416) - x)) + v) - (htop 1))
  hqof_eq : ∀ (z : ℕ), hqof z = ((z / 65536) - 32608)
  inwin_eq : ∀ (x : ℕ), inwin x = (if ((32000 ≤ (x / 65536)) ∧ ((x / 65536) < 34176) ∧ (32000 ≤ (x % 65536)) ∧ ((x % 65536) < 34176)) then 1 else 0)
  isnode_eq : ∀ (v : ℕ), isnode v = (if ((0 < v) ∧ (v < vmax)) then (tag v) else 0)
  itemlog_eq : ∀ (v : ℕ) (i : ℕ) (t : ℕ), itemlog v i t = (let n : ℕ := (deg v);
    (if (i < n) then (let g : ℕ := (geom v i);
    (((llt (clsw v (src ((sadr v) + i))) (pat t) (geo g)) + (gbase g)) - 524288)) else (((2 * (lg (mag t))) + (need (hh v ((edge0 v) + ((i - n) / 2)) 0))) + minor)))
  jmore_eq : ∀ (np : ℕ) (g : ℕ) (j : ℕ), jmore np g j = (both (sw np) (sw (256 - np)) (g / 2048) j)
  jobof_eq : ∀ (e : ℕ) (p : ℕ) (i : ℕ), jobof e p i = ((if (i < 4) then i else (((64 * (clas p)) + ((i / 4) * 8)) + (i % 4))) + (4 * e))
  jsafe_eq : ∀ (np : ℕ) (w : ℕ) (w2 : ℕ) (j : ℕ), jsafe np w w2 j = ((both np (256 - np) w j) + (both np (256 - np) w2 j))
  kadr_eq : ∀ (k : ℕ) (y : ℕ), kadr k y = (kidx k 0 (32868 - (y / 65536)) (32828 - (y % 65536)))
  kern_eq : ∀ (k : ℕ) (c : ℕ) (l : ℕ) (s : ℕ), kern k c l s = (comb k ((((3:ℝ) * (gg c (l + 1) (s + 1))) - (gg c (l + 3) (s + 1))) - ((2:ℝ) * (gg c l s))) ((((((10:ℝ) * (gg c (l + 2) (s + 1))) - ((4:ℝ) * (gg c (l + 1) (s + 1)))) - ((2:ℝ) * (gg c (l + 3) (s + 1)))) - ((3:ℝ) * (gg c l s))) - (gg c (l + 4) (s + 2))))
  kidx_eq : ∀ (k : ℕ) (c : ℕ) (l : ℕ) (s : ℕ), kidx k c l s = ((((((((k / 2) * 84568) + (248 * l)) + s) * 24) + (2 * c)) + (k % 2)) + 6)
  kind_eq : ∀ (job : ℕ), kind job = (if ((job % 2) = 1) then 1 else (if (job < 8) then 2 else 0))
  kix_eq : ∀ (w : ℕ), kix w = ((kix2 w) / 2)
  leaf_eq : ∀ (job : ℕ) (h : ℕ) (md : ℕ), leaf job h md = (let p : ℕ := (dep h);
    (if ((dhi job) < p) then 0 else (1 + (if (p < (dlo job)) then 36028797018963968 else (piece ((job / 4) % 2) md h (grow h 2147516416))))))
  level_eq : ∀ (d : Chance.Draw) (job : ℕ) (l : ℕ) (h : ℕ) (md : ℕ) (a : ℕ) (aux : ℕ) (k : ℕ) (b : ℕ) (R : ℕ), level d job l h md a aux k b R = (let z : ℕ := (mark h);
    (let p : ℕ := (dep h);
    (let mid : ℕ := (centre job l h);
    (let pol (s : ℕ) : ℕ := (sideg aux job l mid h k b s R);
    (let go (w : ℕ) (w2 : ℕ) (g : ℕ) (t : ℕ) : ℕ := (sides 99 job l mid h md a k b w w2 g d t R);
    (openF d 1408 ((side1 job p (hqof z) l) + 100) ((side2 job p (hqof z) l) + (((proj (job % 2) z) % 65536) - 32668)) k b R pol go))))))
  levels_eq : ∀ (f : ℕ) (job : ℕ) (h : ℕ) (md : ℕ) (a : ℕ) (aux : ℕ) (k : ℕ) (b : ℕ) (w : ℕ) (w2 : ℕ) (g : ℕ) (d : Chance.Draw) (t : ℕ) (R : ℕ), levels f job h md a aux k b w w2 g d t R = (let rest (d2 : Chance.Draw) (t2 : ℕ) (R2 : ℕ) : ℕ := (if (f = 0) then 0 else (levels (f - 1) job h md a aux k b w w2 g d2 t2 R2));
    (let kid (d2 : Chance.Draw) (l : ℕ) (k2 : ℕ) (b2 : ℕ) (R2 : ℕ) : ℕ := (if (l = 1024) then 0 else (level d2 job l h md a aux k2 b2 R2));
    (mixF d 1025 288 k b w w2 g t R rest kid)))
  lg_eq : ∀ (x : ℕ), lg x = (let i : ℕ := (lgh x);
    (if ((i < 15000) ∧ (x ≤ (pw (i + 256)))) then i else (256 * x)))
  lift_eq : ∀ (r : ℕ) (x : ℕ), lift r x = (((((r / 67108864) + x) - 524288) * 67108864) + (r % 67108864))
  listed_eq : ∀ (i : ℕ), listed i = (let v : ℕ := (nodeat i);
    (if (((isnode v) = 1) ∧ ((index v) = i)) then v else 0))
  loss_eq : ∀ (R : ℕ), loss R = (let x : ℕ := (min (R + (nat - cash)) ((2 * nat) - 1));
    (let e : ℕ := ((x - nat) + (nat - x));
    (if (e = 0) then nat else ((((2 * nat) + 1) - x) + ((e * e) / (2 * (min x nat)))))))
  mag_eq : ∀ (a : ℕ), mag a = ((max a 36028797018963968) - (min a 36028797018963968))
  mark_eq : ∀ (h : ℕ), mark h = (if (h < 4294967296) then 2147516416 else (elem h (topi (h / 4294967296))))
  mass_eq : ∀ (w : ℕ) (j : ℕ), mass w j = ((w / 67108864) * (pre w j))
  mass3_eq : ∀ (w : ℕ) (w2 : ℕ) (g : ℕ) (j : ℕ), mass3 w w2 g j = (((mass w j) + (mass w2 j)) + (mass (g / 2048) j))
  mirror_eq : ∀ (h : ℕ) (w : ℕ), mirror h w = (if (h < 4294967296) then h else (((mir (h / 4294967296)) * 4294967296) + (((msum (h / 4294967296)) + 2147516416) - ((h % 4294967296) + w))))
  most_eq : ∀ (k : ℕ) (b : ℕ) (r : ℕ) (r2 : ℕ), most k b r r2 = (let w : ℕ := (comp k b r);
    (let w2 : ℕ := (comp k b r2);
    (max (jsafe 0 w w2 96) (jsafe 256 w w2 96))))
  muldiv_eq : ∀ (k : ℕ) (p : ℕ) (u : ℕ) (q : ℕ), muldiv k p u q = (((((k / 64) * p) / q) * 64) + (((((((k / 64) * p) % q) * 64) + ((k % 64) * p)) + u) / q))
  must_eq : ∀ (job : ℕ) (y : ℕ) (x : ℕ) (c : ℕ) (h : ℕ) (md : ℕ) (u : ℕ), must job y x c h md u = (let z : ℕ := (if (u < (size h)) then (elem h u) else (if ((u < 14) ∧ (md = 1)) then 2147516416 else (if ((u = 14) ∧ (8 ≤ job) ∧ ((c + (span2 job 1)) ≤ (y / 65536))) then 1 else 0)));
    (if (z = (frame job y x)) then 0 else (if (z = 1) then 1 else (if (z = 0) then 0 else (phys job y z)))))
  mvc_eq : ∀ (l : ℕ) (l2 : ℕ) (m : ℕ) (c : ℕ), mvc l l2 m c = (if (l2 < c) then (m + 1) else (if (l < c) then l2 else c))
  nar_eq : ∀ (v : ℕ) (j : ℕ), nar v j = (npw v (src ((sadr v) + j)))
  need_eq : ∀ (h : ℕ), need h = (jlt (((dep h) * 341) + (hqof (mark h))))
  neg_eq : ∀ (a : ℕ), neg a = (csub 72057594037927936 a)
  nitem_eq : ∀ (v : ℕ), nitem v = ((deg v) + (2 * ((deg v) - (edge0 v))))
  nn_eq : nn = (512 * nb)
  npw_eq : ∀ (v : ℕ) (w : ℕ), npw v w = ((kix w) / 12)
  odd_eq : ∀ (a : ℕ) (b : ℕ) (sg : ℕ), odd a b sg = ((((if (a < 36028797018963968) then 1 else 0) + (if (b < 36028797018963968) then 1 else 0)) + sg) % 2)
  p2_eq : ∀ (i : ℕ), p2 i = (2 ^ (i:ℕ))
  pack_eq : ∀ (x : ℕ) (s : ℕ), pack x s = (((((x / 65536) - 32512) * 2048) + (((x % 65536) - 32512) * 4)) + s)
  paid_eq : ∀ (job : ℕ) (p : ℕ) (l : ℕ), paid job p l = ((pbase job p) - (if (job < 8) then (177 * (l - 65536)) else 0))
  pat_eq : ∀ (t : ℕ), pat t = (if (t < npat) then t else 0)
  pay_eq : ∀ (d : Chance.Draw) (a : ℕ) (a2 : ℕ) (ga : ℕ) (gb : ℕ) (sg : ℕ) (k : ℕ) (b : ℕ) (R : ℕ), pay d a a2 ga gb sg k b R = (if ((a = 36028797018963968) ∨ (a2 = 36028797018963968)) then R else (let x : ℕ := (mag a);
    (let y : ℕ := (mag a2);
    (let lx : ℕ := (lg x);
    (let ly : ℕ := (lg y);
    (if ((18446744073709551615 < a2) ∨ (x < (pwu (lx + 253))) ∨ (y < (pwu (ly + 253)))) then 0 else (let w : ℕ := (th (min (((ly + gb) + 2048) - (lx + ga)) 4096));
    (let go (k2 : ℕ) (b2 : ℕ) : ℕ := (let r : ℕ := (if ((odd a a2 sg) = 0) then (R - (upr (k2 * w) (b2 - 2048))) else (R + (((k2 * w) * (pw (min (b2 - 519936) 15999))) / 16777216)));
    r);
    (if (w = 0) then R else (scale d 0 k y x b go))))))))))
  pbase_eq : ∀ (job : ℕ) (p : ℕ), pbase job p = ((524040 + (wgt job p)) - (sch (twin job)))
  phys_eq : ∀ (job : ℕ) (y : ℕ) (x : ℕ), phys job y x = (if ((job % 2) = 0) then (4295032832 - x) else ((x + y) - 2147516416))
  piece_eq : ∀ (e : ℕ) (md : ℕ) (h : ℕ) (h2 : ℕ), piece e md h h2 = (if ((h2 ≠ 0) ∨ (md = 0)) then (if (e = 0) then 36028797018963968 else (coef md h h2)) else (let a : ℕ := (fld (1 - e) h);
    (if (e = 0) then (if (md = 3) then (neg a) else a) else (if (md = 1) then 36028797018963968 else a))))
  place_eq : ∀ (e : ℕ), place e = ((((e / 2048) * 65536) + ((e / 4) % 512)) + 2130738944)
  plus_eq : ∀ (a : ℕ) (b : ℕ), plus a b = ((max a b) + (lad (min ((a - b) + (b - a)) 2047)))
  pos_eq : ∀ (v : ℕ) (j : ℕ), pos v j = (wide (nar v j))
  pot0_eq : ∀ (job : ℕ) (y : ℕ) (x : ℕ) (p : ℕ) (z : ℕ), pot0 job y x p z = (let w : ℕ := (anchor job y p z);
    (((worth job p ((y / 65536) + (w / 65536))) + (hg (kind job) (goal job y w x))) - 524288))
  pot1_eq : ∀ (job : ℕ) (y : ℕ) (x : ℕ) (m : ℕ) (c : ℕ) (p : ℕ) (z : ℕ) (u : ℕ), pot1 job y x m c p z u = (if (z = 1) then (lift (krow (min (((x / 65536) + 10) - c) 19)) (cutp job (y / 65536) (x / 65536) m c)) else (if (1 < u) then (toward x u (plus (if ((z = 0) ∨ (job < 8)) then (pot0 job y u p z) else 0) (if (z = 0) then 0 else (hop u z (pot0 job y z p 0))))) else (if ((z ≠ 0) ∧ (8 ≤ job)) then 0 else (let w : ℕ := (anchor job y p z);
    (lift (hrow (kind job) (goal job y w x)) (worth job p ((y / 65536) + (w / 65536))))))))
  pot2_eq : ∀ (job : ℕ) (y : ℕ) (x : ℕ) (p : ℕ) (z : ℕ) (u : ℕ), pot2 job y x p z u = (if (z < 2) then 0 else (toward x z (if (1 < u) then (hop z u (pot0 job y u p 0)) else (pot0 job y z p 0))))
  pre_eq : ∀ (r : ℕ) (j : ℕ), pre r j = ((cum ((r % 67108864) + j)) - (cum (r % 67108864)))
  proj_eq : ∀ (tb : ℕ) (x : ℕ), proj tb x = (if (tb = 1) then x else (((x / 65536) * 65536) + 32768))
  pts_eq : ∀ (t : ℕ) (y : ℕ) (m : ℕ), pts t y m = (((y + (m * 1099511627776)) - (t + 1)) / (m * 1099511627776))
  put_eq : ∀ (i : ℕ) (w : ℕ) (e : ℕ), put i w e = (if ((i % 3) = 0) then e else (if ((i % 3) = 1) then ((w % 1048576) + (e * 1048576)) else ((w % 1099511627776) + (e * 1099511627776))))
  pwu_eq : ∀ (i : ℕ), pwu i = (if (i < 16000) then ((pw i) + 1) else (2 ^ (i:ℕ)))
  reach_eq : ∀ (job : ℕ), reach job = ((rp (rlog (trow job 0 160) 1025)) / ((rp (pbase job 0)) ^ (2:ℕ)))
  rlog_eq : ∀ (r : ℕ) (n : ℕ), rlog r n = ((r / 67108864) + (lg (pre r n)))
  rlogS_eq : ∀ (r : ℕ), rlogS r = (if (((r % 67108864) % 1634) = 0) then ((r / 67108864) + (slog ((r % 67108864) / 1634))) else (rlog r 1634))
  rootE_eq : ∀ (d : Chance.Draw) (e : ℕ) (h : ℕ) (md : ℕ) (a : ℕ) (k : ℕ) (b : ℕ) (R : ℕ), rootE d e h md a k b R = (let aux : ℕ := (plan 0 0 512 2147516416 2147516416 0 0 h md a 1 e 0);
    (let x : ℕ := (2 * (lg (mag a)));
    (let pol (s : ℕ) : ℕ := (rootg aux k (b + x) s R);
    (let go (w : ℕ) (w2 : ℕ) (g : ℕ) (t : ℕ) : ℕ := (tasks 99 e h md a aux k b w w2 g d t R);
    (openF d 33 ((jrow e (dep h) (hqof (mark h))) + (x * 67108864)) 0 k b R pol go)))))
  rp_eq : ∀ (i : ℕ), rp i = ((((2:ℝ) ^ ((i / 256):ℕ)) * (frac (i % 256))) / ((2:ℝ) ^ (2048:ℕ)))
  scan_eq : ∀ (k : ℕ) (v : ℕ) (x : ℕ) (t : ℕ) (j : ℕ), scan k v x t j = (let s : ℕ := (plen t);
    (let n : ℕ := (deg v);
    (let absent (z : ℕ) : ℕ := (let i : ℕ := (seek v j x z);
    (if ((i < n) ∧ (((nar v i) + z) = x)) then 0 else 1));
    (let c : ℕ := (∑ r ∈ Finset.range (((plen (t + 1)) - s) * (min k 1)), (absent (offs (s + r))));
    (if ((k = 0) ∨ (c ≠ 0)) then t else (scan (k - 1) v x (t + 1) j))))))
  score_eq : ∀ (d : Chance.Draw), score d = (((((nn:ℕ):ℝ) * (288230376151711744:ℝ)) - (total d)) / (((dv * nat):ℕ):ℝ))
  second_eq : ∀ (job : ℕ) (y : ℕ) (x : ℕ) (c : ℕ) (h : ℕ) (md : ℕ) (i : ℕ) (o : ℕ), second job y x c h md i o = (if ((i = 14) ∧ ((job % 2) = 1) ∧ (o = 1) ∧ (x ≠ 2147516416)) then 2147516416 else (if (job < 8) then 0 else (must job y x c h md i)))
  share_eq : ∀ (lc : ℕ) (l : ℕ) (ref : ℕ), share lc l ref = (if (l = 0) then 0 else (pw (min (((lc + l) + 4352) - ref) 9000)))
  short_eq : ∀ (r : ℕ) (j : ℕ) (q : ℕ) (x : ℕ), short r j q x = (((upr q ((x + 524288) - (r / 67108864))) + (cum ((r % 67108864) + j))) - (cum (((r % 67108864) + j) + 1)))
  short2_eq : ∀ (r : ℕ) (j : ℕ) (x : ℕ) (y : ℕ), short2 r j x y = ((((upr 1 ((x + 524288) - (r / 67108864))) + (upr 1 ((y + 524288) - (r / 67108864)))) + (cum ((r % 67108864) + j))) - (cum (((r % 67108864) + j) + 1)))
  side1_eq : ∀ (job : ℕ) (p : ℕ) (hq : ℕ) (l : ℕ), side1 job p hq l = (if ((job < 8) ∧ ((job % 2) = 1)) then (lift (srow 1 (l + 160)) (worth job p ((l + hq) + 65088))) else 0)
  side2_eq : ∀ (job : ℕ) (p : ℕ) (hq : ℕ) (l : ℕ), side2 job p hq l = (let x : ℕ := (((worth job p ((l + 65248) - p)) + (brk hq)) - 524288);
    (let m : ℕ := (32768 + (span2 job 0));
    (if ((8 ≤ job) ∧ ((cutl job hq) ≤ l)) then (lift (srow ((job % 2) + 2) (l + hq)) (((x + (3 * (cutp job (l + 32480) 32768 m (m + 1)))) + 3) / 4)) else (lift (srow (job % 2) (l + hq)) x))))
  sides_eq : ∀ (f : ℕ) (job : ℕ) (l : ℕ) (mid : ℕ) (h : ℕ) (md : ℕ) (a : ℕ) (k : ℕ) (b : ℕ) (w : ℕ) (w2 : ℕ) (g : ℕ) (d : Chance.Draw) (t : ℕ) (R : ℕ), sides f job l mid h md a k b w w2 g d t R = (let rest (d2 : Chance.Draw) (t2 : ℕ) (R2 : ℕ) : ℕ := (if (f = 0) then 0 else (sides (f - 1) job l mid h md a k b w w2 g d2 t2 R2));
    (let kid (d2 : Chance.Draw) (s : ℕ) (k2 : ℕ) (b2 : ℕ) (R2 : ℕ) : ℕ := (first d2 job (((l * 65536) + s) + 2128641648) h md a k2 b2 R2);
    (mixF d 1408 mid k b w w2 g t R rest kid)))
  size_eq : ∀ (h : ℕ), size h = (if (h < 4294967296) then 0 else (num (h / 4294967296)))
  slog_eq : ∀ (i : ℕ), slog i = (lg (pre (1634 * i) 1634))
  span2_eq : ∀ (job : ℕ) (lab : ℕ), span2 job lab = (cmax (if ((job % 2) = lab) then (job / 64) else ((job / 8) % 8)))
  tally_eq : ∀ (k : ℕ) (v : ℕ), tally k v = (if (v = 0) then 0 else (if (k = 0) then (deg v) else (if (k = 1) then (num v) else (cap v))))
  task_eq : ∀ (d : Chance.Draw) (e : ℕ) (i : ℕ) (h : ℕ) (md : ℕ) (a : ℕ) (aux : ℕ) (k : ℕ) (b : ℕ) (R : ℕ), task d e i h md a aux k b R = (let p : ℕ := (dep h);
    (if (i = 32) then (let h2 : ℕ := (mirror h 2147516416);
    (if ((tog h 2147516416) ≠ 0) then R else (pay d a (fld (1 - md) h2) (177 * p) (177 * (dep h2)) side k b R))) else (let job : ℕ := (jobof e p i);
    (if ((kind job) = 2) then (first d job 2147516416 h md a k b R) else (let hq : ℕ := (hqof (mark h));
    (let pol (s : ℕ) : ℕ := (levelg aux job p hq k b s R);
    (let go (w : ℕ) (w2 : ℕ) (g : ℕ) (t : ℕ) : ℕ := (levels 99 job h md a aux k b w w2 g d t R);
    (openF d 1025 (trow job (if (i < 4) then p else 0) hq) 0 k b R pol go))))))))
  tasks_eq : ∀ (f : ℕ) (e : ℕ) (h : ℕ) (md : ℕ) (a : ℕ) (aux : ℕ) (k : ℕ) (b : ℕ) (w : ℕ) (w2 : ℕ) (g : ℕ) (d : Chance.Draw) (t : ℕ) (R : ℕ), tasks f e h md a aux k b w w2 g d t R = (let rest (d2 : Chance.Draw) (t2 : ℕ) (R2 : ℕ) : ℕ := (if (f = 0) then 0 else (tasks (f - 1) e h md a aux k b w w2 g d2 t2 R2));
    (let kid (d2 : Chance.Draw) (i : ℕ) (k2 : ℕ) (b2 : ℕ) (R2 : ℕ) : ℕ := (let go (k3 : ℕ) (b3 : ℕ) : ℕ := (task d2 e i h md a aux k3 b3 R2);
    (let again (k3 : ℕ) (b3 : ℕ) : ℕ := (scale d2 1 k3 (mag a) 1 b3 go);
    (scale d2 2 k2 (mag a) 1 b2 again)));
    (mixF d 33 0 k b w w2 g t R rest kid)))
  tog_eq : ∀ (h : ℕ) (x : ℕ), tog h x = (let v : ℕ := (h / 4294967296);
    (if (v = 0) then ((v1 * 4294967296) + (4295032832 - x)) else (let j : ℕ := (entry v (((h % 4294967296) + x) - 2147516416));
    (if (j = 0) then 0 else (((nbr v (j - 1)) * 4294967296) + (((npos v (j - 1)) + 2147516416) - x))))))
  total_eq : ∀ (d : Chance.Draw), total d = (let block (i : ℕ) : ℝ := (∑ j ∈ Finset.range 256, (((duo d ((i * 256) + j)):ℕ):ℝ));
    (∑ i ∈ Finset.range nb, (block i)))
  toward_eq : ∀ (x : ℕ) (u : ℕ) (v : ℕ), toward x u v = (lift (hrow 1 ((u + 2147516416) - x)) ((v + 524288) - (htop 1)))
  twin_eq : ∀ (job : ℕ), twin job = ((((((((job / 8) % 8) * 64) + ((job / 64) * 8)) + (((job / 2) % 2) * 4)) + (((job / 4) % 2) * 2)) + 1) - (job % 2))
  unlisted_eq : ∀ (i : ℕ), unlisted i = (∑ j ∈ Finset.range (min 4096 (vmax - (4096 * i))), (if (((isnode ((4096 * i) + j)) = 1) ∧ ((nn ≤ (index ((4096 * i) + j))) ∨ ((nodeat (index ((4096 * i) + j))) ≠ ((4096 * i) + j)))) then 1 else 0))
  upr_eq : ∀ (k : ℕ) (x : ℕ), upr k x = (((k * (pwu (x - 517888))) / 16777216) + 1)
  verdict_eq : ∀ (d : Chance.Draw), verdict d = (let x : ℝ := (score (Chance.part d 0));
    (if ((1001000000:ℝ) ≤ (Real.exp x)) then (Real.exp x) else ((Real.exp (x + (score (Chance.part d 1)))) / (1000:ℝ))))
  wgt_eq : ∀ (job : ℕ) (p : ℕ), wgt job p = ((sch job) + (if (job < 8) then (177 * p) else 0))
  wide_eq : ∀ (n : ℕ), wide n = ((((n / 248) * 65536) + (n % 248)) + 2143584216)
  worth_eq : ∀ (job : ℕ) (p : ℕ) (l : ℕ), worth job p l = ((pbase job p) - (if ((job < 8) ∧ ((job % 2) = 1)) then (177 * (l - 65536)) else 0))
  a_jump : (((jw 0) = 186687196069888) ∧ ((jw 1) = 21743271903231) ∧ ((jw 2) = 23830626205696) ∧ ((jw 3) = 2660732076030) ∧ ((jw 4) = 5362266701823) ∧ ((jw 5) = 13922136784897) ∧ ((jw 6) = 7333656887297) ∧ ((jw 7) = 1402306723839) ∧ ((jw 8) = 3876208214016) ∧ ((jw 9) = 942745223166) ∧ ((jw 10) = 345744572413) ∧ ((jw 11) = 401579212798) ∧ ((jw 12) = 3592740503553) ∧ ((jw 13) = 1114544111615) ∧ ((jw 14) = 169650913279) ∧ ((jw 15) = 2613488091138) ∧ ((jw 16) = 1934883192834) ∧ ((jw 17) = 152471109629) ∧ ((jw 18) = 88046469117) ∧ ((jw 19) = 53686599676) ∧ ((jw 20) = 45096665085) ∧ ((jw 21) = 212600848382) ∧ ((jw 22) = 169651175425) ∧ ((jw 23) = 32211828733) ∧ ((jw 24) = 277025554434) ∧ ((jw 25) = 19326795772) ∧ ((jw 26) = 27916861438) ∧ ((jw 27) = 586263461891) ∧ ((jw 28) = 715112546307) ∧ ((jw 29) = 40801959936) ∧ ((jw 30) = 19326926844) ∧ ((jw 31) = 23621959678) ∧ ((jw 32) = 392989933569) ∧ ((jw 33) = 32212090880) ∧ ((jw 34) = 367220260867) ∧ ((jw 35) = 23622156287) ∧ ((jw 36) = 36507189248) ∧ ((jw 37) = 148176732163) ∧ ((jw 38) = 27917320192) ∧ ((jw 39) = 15032287232) ∧ ((jw 40) = 27917385729) ∧ ((jw 41) = 27917451265) ∧ ((jw 42) = 6442156030) ∧ ((jw 43) = 27917582338) ∧ ((jw 44) = 10737451009) ∧ ((jw 45) = 23622680578) ∧ ((jw 46) = 6442680322) ∧ ((jw 47) = 6442483712) ∧ ((jw 48) = 64718714667008) ∧ ((jw 49) = 127734475030529) ∧ ((jw 50) = 22121229156353) ∧ ((jw 51) = 7410965905407) ∧ ((jw 52) = 7599944531968) ∧ ((jw 53) = 17104707551234) ∧ ((jw 54) = 1797443583999) ∧ ((jw 55) = 3438121353217) ∧ ((jw 56) = 848255746046) ∧ ((jw 57) = 8038031654914) ∧ ((jw 58) = 4696546967554) ∧ ((jw 59) = 865435746304) ∧ ((jw 60) = 427348951039) ∧ ((jw 61) = 324269670398) ∧ ((jw 62) = 1389421953024) ∧ ((jw 63) = 135291043837) ∧ ((jw 64) = 581968035841) ∧ ((jw 65) = 1084479406082) ∧ ((jw 66) = 2922725670915) ∧ ((jw 67) = 3566970830851) ∧ ((jw 68) = 79456403453) ∧ ((jw 69) = 79456468990) ∧ ((jw 70) = 53686599676) ∧ ((jw 71) = 118111371264) ∧ ((jw 72) = 603443134464) ∧ ((jw 73) = 1827509141507) ∧ ((jw 74) = 732292284419) ∧ ((jw 75) = 19326795772) ∧ ((jw 76) = 49391894525) ∧ ((jw 77) = 161061371903) ∧ ((jw 78) = 36506927101) ∧ ((jw 79) = 646393069570) ∧ ((jw 80) = 19326926844) ∧ ((jw 81) = 19326992381) ∧ ((jw 82) = 32212221950) ∧ ((jw 83) = 15032156158) ∧ ((jw 84) = 15032287230) ∧ ((jw 85) = 27917385728) ∧ ((jw 86) = 19327385599) ∧ ((jw 87) = 32212484097) ∧ ((jw 88) = 57982484481) ∧ ((jw 89) = 32212549633) ∧ ((jw 90) = 36507582465) ∧ ((jw 91) = 6442287102) ∧ ((jw 92) = 27917713410) ∧ ((jw 93) = 10737582080) ∧ ((jw 94) = 6442483712) ∧ ((jw 95) = 6442483712))
  a_const : ((0 < dv) ∧ (cash < nat) ∧ (((513:ℝ) * (rp lb)) ≤ ((33554432:ℝ) * (((dv * cash):ℕ):ℝ))) ∧ (vmax ≤ 4294967296))
  a_cmax : (((cmin 0) = 0) ∧ ((cmax 0) = 160) ∧ (∀ c : ℕ, c < 8 → ((cmax c) ≤ 160)))
  a_cls : (∀ p : ℕ, p < 161 → (∀ c : ℕ, c < 7 → ((0 < (clas p)) ∧ ((clas p) < 8) ∧ ((if (((cmin (c + 1)) ≤ p) ∧ (p ≤ (cmax (c + 1)))) then 1 else 0) = (if ((clas p) = (c + 1)) then 1 else 0)))))
  a_pw : (∀ i : ℕ, i < 16000 → (((((pw i):ℕ):ℝ) ≤ (rp (i + 524032))) ∧ ((rp (i + 524032)) ≤ ((((pw i) + 1):ℕ):ℝ))))
  a_lad : (∀ i : ℕ, i < 2048 → (((1:ℝ) + (rp (524288 - i))) ≤ (rp (524288 + (lad i)))))
  a_th : (((th 4096) = 0) ∧ (∀ t : ℕ, t < 4097 → ((((th t) + (th (4096 - t))) = 256) ∧ (((((th t):ℕ):ℝ) * (rp (t + 522491))) ≤ (256:ℝ)))))
  a_k0 : (∀ k : ℕ, k < 5 → ((((k0 k):ℕ):ℝ) = ((36028797018963968:ℝ) + (comb k (18014398509481984:ℝ) (-((cc:ℕ):ℝ))))))
  a_kern : (∀ l : ℕ, l < 341 → (∀ k : ℕ, k < 5 → (∀ c : ℕ, c < 12 → (∀ s : ℕ, s < 248 → ((badkern k c l s) = 0)))))
  a_top : (∀ tb : ℕ, tb < 2 → ((524288 ≤ (htop tb)) ∧ ((htop tb) ≤ 524488) ∧ ((hf tb 2147516416) = (htop tb))))
  a_h : (∀ tb : ℕ, tb < 3 → (∀ l : ℕ, l < 2200 → (∀ s : ℕ, s < (if (tb = 1) then 2200 else 1) → ((badh tb (proj tb (((31988 + l) * 65536) + (31988 + s)))) = 0))))
  a_F : ((((badF 2 8 129) + (badF 2 168 129)) = 0) ∧ (∀ tb : ℕ, tb < 2 → (((((badF tb 0 129) + (badF tb 177 129)) + (badF tb 106 0)) + (badF tb 39 327)) = 0)))
  a_K : (∀ u : ℕ, u < 20 → ((badK u) = 0))
  a_brk : (∀ hq : ℕ, hq < 341 → (∀ s : ℕ, s < 227 → (((hf 1 (((32928 - hq) * 65536) + (32868 - s))) + 524288) ≤ ((brk hq) + (htop 1)))))
  a_S : (∀ ty : ℕ, ty < 4 → (∀ l : ℕ, l < 1364 → ((badS ty l (srow ty l)) = 0)))
  a_T : (∀ hq : ℕ, hq < 341 → (∀ job : ℕ, job < 512 → (∀ p : ℕ, p < (if ((job < 8) ∧ ((job % 2) = 1)) then 161 else (if ((64 ≤ job) ∧ (8 ≤ (job % 64))) then 1 else 0)) → ((badT job p hq (trow job p hq)) = 0))))
  a_J : (∀ e : ℕ, e < 2 → (∀ p : ℕ, p < 161 → (∀ hq : ℕ, hq < 341 → ((badJ e p hq (jrow e p hq)) = 0))))
  a_pat : ((0 < npat) ∧ ((plen 0) = 0))
  a_X : (∀ c : ℕ, c < 12 → (∀ rho : ℕ, rho < npat → (∀ il : ℕ, il < 101 → ((badX c rho il (xrow c rho il)) = 0))))
  a_L : (∀ c : ℕ, c < 12 → (∀ rho : ℕ, rho < npat → (∀ g : ℕ, g < ngeo → ((badL c rho g (lrow c rho g)) = 0))))
  a_geo : (∀ a : ℕ, a < 233 → (∀ b : ℕ, b < 241 → (∀ il : ℕ, il < 101 → (((geo ((a * 241) + b)) < ngeo) ∧ (((jlt (((a - (72 + il)) * 341) + ((b + il) - 8))) + 524288) ≤ ((gbase ((a * 241) + b)) + (prof (geo ((a * 241) + b)) il)))))))
  a_v1 : (((isnode v1) = 1) ∧ ((num v1) = 1) ∧ ((pos v1 0) = 2147516416) ∧ ((nbr v1 0) = 0) ∧ ((npos v1 0) = 2147516416))
  a_list : (∀ i : ℕ, i < ((vmax / 4096) + 1) → ((unlisted i) = 0))
  a_count : ((2 * (∑ i ∈ Finset.range nn, (tally 1 (listed i)))) ≤ ((∑ i ∈ Finset.range nn, (tally 0 (listed i))) + 1))
  a_cap : (((((((∑ i ∈ Finset.range nn, (tally 2 (listed i))):ℕ):ℝ) * (∑ c ∈ Finset.range 7, (∑ e ∈ Finset.range 2, (reach (((64 * c) + (4 * e)) + 72))))) * (rp lb)) / ((2:ℝ) ^ (88:ℕ))) < (1:ℝ))


end W
end
end

section -- W.Glue


-- Generated by src/gen.py: the translated program satisfies the equations of Code.lean.
noncomputable section
namespace W

@[reducible] def prog : Prog where
  anchor := Numerics.anchor
  badF := Numerics.badF
  badJ := Numerics.badJ
  badK := Numerics.badK
  badL := Numerics.badL
  badS := Numerics.badS
  badT := Numerics.badT
  badX := Numerics.badX
  badh := Numerics.badh
  badkern := Numerics.badkern
  badlink := Numerics.badlink
  badnode := Numerics.badnode
  badsrc := Numerics.badsrc
  bit := Numerics.bit
  both := Numerics.both
  brk := Numerics.brk
  cap := Numerics.cap
  cash := Numerics.cash
  cc := Numerics.cc
  centre := Numerics.centre
  clas := Numerics.clas
  clsw := Numerics.clsw
  cmax := Numerics.cmax
  cmin := Numerics.cmin
  coef := Numerics.coef
  coin := Numerics.coin
  comb := Numerics.comb
  comp := Numerics.comp
  csub := Numerics.csub
  cum := Numerics.cum
  cutf := Numerics.cutf
  cutl := Numerics.cutl
  cutp := Numerics.cutp
  deg := Numerics.deg
  dep := Numerics.dep
  dhi := Numerics.dhi
  dlo := Numerics.dlo
  duo := Numerics.duo
  dv := Numerics.dv
  edge0 := Numerics.edge0
  elem := Numerics.elem
  ends := Numerics.ends
  ent := Numerics.ent
  entry := Numerics.entry
  entry2 := Numerics.entry2
  find := Numerics.find
  find1 := Numerics.find1
  find2 := Numerics.find2
  first := Numerics.first
  fld := Numerics.fld
  forkg := Numerics.forkg
  forms := Numerics.forms
  frac := Numerics.frac
  frame := Numerics.frame
  gbase := Numerics.gbase
  geo := Numerics.geo
  geom := Numerics.geom
  gg := Numerics.gg
  goal := Numerics.goal
  grow := Numerics.grow
  gt := Numerics.gt
  half := Numerics.half
  has := Numerics.has
  hf := Numerics.hf
  hg := Numerics.hg
  hh := Numerics.hh
  hop := Numerics.hop
  hqof := Numerics.hqof
  hrow := Numerics.hrow
  htop := Numerics.htop
  inc := Numerics.inc
  index := Numerics.index
  inwin := Numerics.inwin
  isnode := Numerics.isnode
  itemlog := Numerics.itemlog
  jlt := Numerics.jlt
  jmore := Numerics.jmore
  jobof := Numerics.jobof
  jrow := Numerics.jrow
  jsafe := Numerics.jsafe
  jw := Numerics.jw
  k0 := Numerics.k0
  kadr := Numerics.kadr
  kap := Numerics.kap
  kern := Numerics.kern
  kidx := Numerics.kidx
  kind := Numerics.kind
  kix := Numerics.kix
  kix2 := Numerics.kix2
  koff := Numerics.koff
  krow := Numerics.krow
  kt := Numerics.kt
  lad := Numerics.lad
  lb := Numerics.lb
  leaf := Numerics.leaf
  leapg := Numerics.leapg
  level := Numerics.level
  levelg := Numerics.levelg
  levels := Numerics.levels
  lg := Numerics.lg
  lgh := Numerics.lgh
  lift := Numerics.lift
  listed := Numerics.listed
  lk := Numerics.lk
  llt := Numerics.llt
  loss := Numerics.loss
  low := Numerics.low
  lowi := Numerics.lowi
  lrow := Numerics.lrow
  mag := Numerics.mag
  mantw := Numerics.mantw
  mark := Numerics.mark
  mass := Numerics.mass
  mass3 := Numerics.mass3
  minor := Numerics.minor
  mir := Numerics.mir
  miri := Numerics.miri
  mirror := Numerics.mirror
  most := Numerics.most
  msum := Numerics.msum
  muldiv := Numerics.muldiv
  must := Numerics.must
  mvc := Numerics.mvc
  nar := Numerics.nar
  nat := Numerics.nat
  nb := Numerics.nb
  nbr := Numerics.nbr
  ncum := Numerics.ncum
  need := Numerics.need
  neg := Numerics.neg
  ngeo := Numerics.ngeo
  nitem := Numerics.nitem
  nn := Numerics.nn
  nodeat := Numerics.nodeat
  npat := Numerics.npat
  npos := Numerics.npos
  npw := Numerics.npw
  num := Numerics.num
  odd := Numerics.odd
  offs := Numerics.offs
  p2 := Numerics.p2
  pack := Numerics.pack
  paid := Numerics.paid
  pat := Numerics.pat
  pay := Numerics.pay
  pbase := Numerics.pbase
  peek := Numerics.peek
  phys := Numerics.phys
  piece := Numerics.piece
  place := Numerics.place
  plan := Numerics.plan
  plen := Numerics.plen
  plus := Numerics.plus
  pos := Numerics.pos
  pot0 := Numerics.pot0
  pot1 := Numerics.pot1
  pot2 := Numerics.pot2
  pre := Numerics.pre
  prof := Numerics.prof
  proj := Numerics.proj
  pts := Numerics.pts
  put := Numerics.put
  pw := Numerics.pw
  pwu := Numerics.pwu
  rank := Numerics.rank
  reach := Numerics.reach
  rev := Numerics.rev
  rlog := Numerics.rlog
  rlogS := Numerics.rlogS
  rootE := Numerics.rootE
  rootg := Numerics.rootg
  rp := Numerics.rp
  sadr := Numerics.sadr
  scan := Numerics.scan
  scanlim := Numerics.scanlim
  sch := Numerics.sch
  score := Numerics.score
  second := Numerics.second
  seek := Numerics.seek
  seek1 := Numerics.seek1
  seek3 := Numerics.seek3
  seekj := Numerics.seekj
  share := Numerics.share
  shift := Numerics.shift
  shift2 := Numerics.shift2
  short := Numerics.short
  short2 := Numerics.short2
  side := Numerics.side
  side1 := Numerics.side1
  side2 := Numerics.side2
  sideg := Numerics.sideg
  sides := Numerics.sides
  size := Numerics.size
  slog := Numerics.slog
  span2 := Numerics.span2
  src := Numerics.src
  srow := Numerics.srow
  sw := Numerics.sw
  tag := Numerics.tag
  tally := Numerics.tally
  task := Numerics.task
  tasks := Numerics.tasks
  th := Numerics.th
  tog := Numerics.tog
  topi := Numerics.topi
  total := Numerics.total
  toward := Numerics.toward
  trow := Numerics.trow
  twin := Numerics.twin
  unlisted := Numerics.unlisted
  upr := Numerics.upr
  v1 := Numerics.v1
  verdict := Numerics.verdict
  vmax := Numerics.vmax
  walk0 := Numerics.walk0
  warm := Numerics.warm
  warm0 := Numerics.warm0
  wgt := Numerics.wgt
  wide := Numerics.wide
  worth := Numerics.worth
  xrow := Numerics.xrow
  zoff := Numerics.zoff

attribute [local instance] prog

open Lean Elab Tactic Meta in
/-- Proves an implication between two forms of the same code.  Inlined functions are unfolded one by one,
and the others and the large numerals are generalised, so that the kernel does not try to run them. -/
partial def same (Q : Expr) : MetaM Expr := do
  let inl := "Passes memo et8 am8 wk8 et32 am32 wk32 et64 am64 wk64 csub neg mag odd pwu upr lg pre mass bit lift comp rlog rlogS short muldiv scale pts spread nextF pick mass3 mixF openF isnode kix npw clsw nar wide pos entry entry2 size dep mirror elem kadr kidx coef dhi dlo span2 frame phys piece ent put pack place kidF maskF dfsF etaF proj inwin hg kind mvc wgt pbase paid worth anchor goal hop toward plus final both jsafe jmore leap look fork onF landF jumpF walkF side1 mark hqof jobof pat edge0 nitem hh itemF share trial geom tail itemlog estimF nodeF badavg badjump ones upto turn cell hit link flip inner span cand tally6 chunk pair source sum0 sum1 signed word tag peek src sadr deg num kix2 mantw koff zoff low lowi topi miri msum kap mir nbr npos below keyof narrow child find2 seek rev pw ilog ilog0 ilog3 ilog1 ilog4 ilog2 ilog5 shift shift2 clip hf hadr hrow srow llt scanlim spot cost place2 topl across feat gauge want spare bis quad".splitOn
  let abs (us : Array Expr) (k : Expr → MetaM Expr) := do
    withLocalDeclsDND (← us.mapM fun c => return (`c, ← inferType c)) fun xs => do
      mkLambdaFVars xs (← k (Q.replace fun e => if e.isAppOfArity ``instOfNatAtLeastTwo 4 then e else (us.idxOf? e).map (xs[·]!)))
  let v1 := mkConst ``Numerics.v1
  if v1.occurs Q && !(mkConst ``Prog.v1).occurs Q && !Q.hasFVar then return .app (← abs #[v1] same) v1
  let some u := Q.find? (·.isAppOf ``Prog.v1) <|> Q.find? fun e => match e with
      | .const (.str p s) _ => [`W, `Numerics, .anonymous].contains p && inl.contains s
      | .app (.const (.str ``Prog _) _) _ => true
      | _ => false
    | let cs := (Q.getUsedConstants.filter (`Numerics).isPrefixOf).map mkConst
      let r ← IO.mkRef cs
      Q.forEach fun e => do if 256 < e.nat?.getD 0 && (e.getArg! 0).isConstOf ``Nat then r.modify (·.push e)
      let cs ← r.get
      return mkAppN (← abs cs fun Q => mkExpectedTypeHint (.lam `h Q.bindingDomain! (.bvar 0) .default) Q) cs
  let n := u.getAppFn.constName!
  let v ← if u.isApp then pure (mkConst (`Numerics ++ n.updatePrefix .anonymous)) else pure (← getConstInfo n).value!
  let (u, v) := if v.isLambda && v.bindingDomain!.isConstOf ``Prog then (u.app (mkConst ``prog), v.beta #[mkConst ``prog]) else (u, v)
  return mkApp6 (.const ``Eq.ndrec [0, 1]) (← inferType u) v (← abs #[u] pure) (← same (Q.replace fun e => if e == u then v else none)) u (← mkEqRefl v)

open Lean Elab Tactic Meta in
elab "by_kernel" t:(colGt term)? : tactic => withMainContext do
  let G := (← instantiateMVars (← getMainTarget)).cleanupAnnotations
  let h ← match t with
    | some t => elabTerm t none
    | none => do
      let e := G.appFn!.appArg!
      if !e.getAppFn.isConst then mkEqRefl e else
      let n := `Numerics ++ e.getAppFn.constName!.updatePrefix .anonymous
      (e.getAppArgs.erase (mkConst ``prog)).foldlM (mkCongrFun · ·) (← mkExpectedTypeHint (← mkEqRefl (mkConst n)) (← mkEq (mkConst n) (← getConstInfo n).value!))
  (← getMainGoal).assign (.app (← same (← mkArrow (← instantiateMVars (← inferType h)) G)) h)

open Lean Elab Meta in
elab "field_type% " n:ident : term => do
  return (← getConstInfo (`W ++ n.getId)).type.bindingBody!.bindingBody!.instantiate #[mkConst ``prog, mkConst ``prog]

open Lean Elab Tactic Meta in
/-- Gives as witness the local definition in `Numerics.duo` whose name starts with the string. -/
elab "use_local " s:str : tactic => withMainContext do
  let mut e := (← getConstInfo ``Numerics.duo).value!
  let c ← getLCtx
  while e.isLambda || e.isLet && !e.letName!.toString.startsWith s.getString do
    e := Expr.cleanupAnnotations <| match e with
      | .lam n _ b _ => b.instantiate1 ((c.findFromUserName? (.mkSimple (n.toString.splitOn "_")[0]!)).elim (mkConst ``prog) (·.toExpr))
      | _ => if e.letName!.toString.startsWith "node_" then e.letValue! else e.letBody!.instantiate1 e.letValue!
  let w := e.letValue!
  liftMetaTactic fun g => do g.apply (← mkAppOptM ``Exists.intro #[none, (← g.getType').appArg!, w])

def tree (H : ℕ → ℕ) (i : ℕ) : ℕ → ℕ → ℕ
  | 0, a => H a
  | k + 1, a => if i < a + 2 ^ k then tree H i k a else tree H i k (a + 2 ^ k)

theorem tree_eq (H : ℕ → ℕ) (i k a : ℕ) (h : a ≤ i) (h2 : i < a + 2 ^ k) : tree H i k a = H i := by
  induction k generalizing a with
  --> h2 : i < a + 2 ^ 0  ⊢ tree H i 0 a = H i
  | zero => exact congrArg H (by omega)
  --> ih : ∀ a ≤ i, i < a + 2 ^ k → tree H i k a = H i;  h2 : i < a + 2 ^ (k + 1)
  --> ⊢ tree H i (k + 1) a = H i
  | succ k ih => rw [tree]; /-> ⊢ (if i < a + 2 ^ k then tree H i k a else tree H i k (a + 2 ^ k)) = H i -/ split <;> apply ih <;> omega

def trunc (W : ℕ) (H : ℕ → ℕ) (i : ℕ) : ℕ := if i < W then H i else 0

theorem trunc_eq (W : ℕ) {n : ℕ} {H : ℕ → ℕ} (h : ∀ i, n ≤ i → H i = 0) (hn : n ≤ W) : trunc W H = H := by
  ext i; /-> i : ℕ  ⊢ trunc W H i = H i -/ grind [trunc]

def pushF (F n a : ℕ) (H : ℕ → ℕ) (i : ℕ) : ℕ := (Nat.blt i F).rec (push n a H i) (H i)

theorem eta_tier (H : ℕ → ℕ) (L x n : ℕ) (hn : n ≤ 3 * 2 ^ L) : etaF x n (tree H · L 0) = etaF x n H :=
  Finset.sum_congr rfl fun i hi => by simp only [tree_eq H (i / 3) L 0 (by omega) (by grind)]

theorem dfs_tier [Prog] (H : ℕ → ℕ) (L job y md : ℕ) (f : ℕ → ℕ → ℕ → ℕ → ℕ) (e : ∀ k h m n, f k h m n =
    dfsF job y h md m n (tree H · L 0) fun h m i => if k = 0 then 18446744073709551615 + max i 1 else f (k - 1) h m i)
    (k h m n : ℕ) (hn : n ≤ 3 * 2 ^ L) : f k h m n = dfs H job y md k h m n := by
  induction k using Nat.strong_induction_on generalizing h m n with | _ k ih
  --> ih : ∀ m < k, ∀ (h m_1 n : ℕ), n ≤ 3 * 2 ^ L → f m h m_1 n = dfs H job y md m h m_1 n
  rw [e, dfs]
  --> ⊢ (dfsF job y h md m n (fun x => tree H x L 0) fun h m i => if k = 0 then 18446744073709551615 + max i 1 else f (k - 1) h m i) = dfsF job y h md m n H fun h m i => if k = 0 then 18446744073709551615 + max i 1 else dfs H job y md (k - 1) h m i
  have t (i) (l : i ∈ Finset.range n) : kidF job y h m i (tree H · L 0) = kidF job y h m i H := by
    simp only [kidF, tree_eq H (i / 3) L 0 (by omega) (by have := Finset.mem_range.1 l; /-> this : i < n  ⊢ i / 3 < 0 + 2 ^ L -/ omega)]
  have M : maskF n (fun i => kidF job y h m i (tree H · L 0)) = maskF n fun i => kidF job y h m i H :=
    Finset.sum_congr rfl fun i l => by simp only [t i (Finset.range_mono (min_le_left ..) l)]
  simp only [dfsF, M]
  have K {p q r : Prop} {_ : Decidable p} {_ : Decidable q} {_ : Decidable r} {o z a b s t} (h : s = t) :
    ite p o (ite q z (ite r z (Prog.csub (a + s) b))) = ite p o (ite q z (ite r z (Prog.csub (a + t) b))) := by rw [h]
  refine K (Finset.sum_congr rfl fun i hi => ?_)
  --> i : ℕ;  hi : i ∈ Finset.range n  ⊢ (long)
  have := Finset.mem_range.1 hi
  --> this : i < n  ⊢ (long)
  simp only [t i hi, tree_eq H (i / 3) L 0 (by omega) (by omega)]
  by_cases hk : k = 0
  --> hk : k = 0  ⊢ (long)
  · simp only [hk, if_true]
  --> hk : ¬k = 0  ⊢ (long)
  · simp only [ih (k - 1) (by omega) _ _ i (by omega)]

theorem walk_tier (job y F W : ℕ) (hW : W ≤ 64) (A B : ℕ → ℕ → (ℕ → ℕ) → ∀ (sg x m c : ℕ) (d : Chance.Draw) (h md ap an new ax ho k b np w w2 g tot t R : ℕ), ℕ) (se : (ℕ → ℕ) → ℕ → ℕ)
    (et : (ℕ → ℕ) → ℕ → ℕ → ℕ) (am : (ℕ → ℕ) → ℕ → ℕ → ℕ → ℕ → ℕ → ℕ) (h0 : ∀ H n, n < W → se H n = H n)
    (h1 : ∀ H n, n ≤ 3 * W → et H n = fun x => etaF x n H) (h2 : ∀ H n, n ≤ 3 * W → am H n = fun job y h md => dfs H job y md 64 h 9223372036854775807 n)
    (e : ∀ f n H sg x m c d h md ap an new ax ho k b np w w2 g tot t R, A f n H sg x m c d h md ap an new ax ho k b np w w2 g tot t R = walkF (f % 3) job y sg x m c d h md ap an new ax ho k b np w w2 g tot t R n (se H (n / 3)) (et H n) (am H n)
      (fun i d h md ap an new ax ho k b np w w2 g tot t R => if f = 0 then 0 else A (f - 1 - i) n H sg x m c d h md ap an new ax ho k b np w w2 g tot t R) fun u sg x m c d h md ap an nw ax ho k b np w w2 g tot t R =>
      if f = 0 then 0 else if (n + new % 2) / 3 < W then A (f - 1) (n + new % 2) (pushF F (n / 3) u H) sg x m c d h md ap an nw ax ho k b np w w2 g tot t R
      else B (f - 1) (n + new % 2) (pushF F (n / 3) u H) sg x m c d h md ap an nw ax ho k b np w w2 g tot t R)
    (h3 : ∀ {f} n H, n / 3 = W → (∀ i, W ≤ i → H i = 0) → ∀ sg x m c d h md ap an new ax ho k b np w w2 g tot t R,
      B f n H sg x m c d h md ap an new ax ho k b np w w2 g tot t R = if n / 3 < 64 then walk job y f n H sg x m c d h md ap an new ax ho k b np w w2 g tot t R else 0)
    (f n : ℕ) (H : ℕ → ℕ) (hn : F ≤ n / 3 ∧ n / 3 < W) (hH : ∀ i, W ≤ i → H i = 0) : A f n H = walk job y f n H := by
  induction f using Nat.strong_induction_on generalizing H n with | _ f ih
  --> ih : ∀ m < f, ∀ (n : ℕ) (H : ℕ → ℕ), F ≤ n / 3 ∧ n / 3 < W → (∀ (i : ℕ), W ≤ i → H i = 0) → A m n H = walk job y m n H
  ext sg x m c d h md ap an new ax ho k b np w w2 g tot t R
  --> sg x m c : ℕ;  d : Chance.Draw;  h md ap an new ax ho k b np w w2 g tot t R : ℕ
  --> ⊢ A f n H sg x m c d h md ap an new ax ho k b np w w2 g tot t R = walk job y f n H sg x m c d h md ap an new ax ho k b np w w2 g tot t R
  have a (u) : ∀ i, W ≤ i → push (n / 3) u H i = 0 := fun i h => (if_neg (by omega)).trans (hH i h)
  have p (u) : pushF F (n / 3) u H = push (n / 3) u H := by
    ext i; unfold pushF; cases e : Nat.blt i F; rfl; /-> i : ℕ;  e : i.blt F = true  ⊢ Bool.rec (push (n / 3) u H i) (H i) true = push (n / 3) u H i -/ exact (if_neg (by have := Nat.blt_eq.mp e; omega)).symm
  rw [e, walk, h0 _ _ hn.2]
  simp only [p, h1 _ n (by omega), h2 _ n (by omega)]
  by_cases z : f = 0 <;> simp only [z, if_true, if_false]
  --> z : ¬f = 0  ⊢ (long)
  simp only [fun i => ih (f - 1 - i) (by omega) _ _ hn hH]
  apply congrArg; ext u sg x m c d h md ap an nw ax ho k b np w w2 g tot t R
  --> u nw : ℕ
  --> ⊢ (if (n + new % 2) / 3 < W then A (f - 1) (n + new % 2) (push (n / 3) u H) sg x m c d h md ap an nw ax ho k b np w w2 g tot t R else B (f - 1) (n + new % 2) (push (n / 3) u H) sg x m c d h md ap an nw ax ho k b np w w2 g tot t R) = if (n + new % 2) / 3 < 64 then walk job y (f - 1) (n + new % 2) (push (n / 3) u H) sg x m c d h md ap an nw ax ho k b np w w2 g tot t R else 0
  by_cases w : (n + new % 2) / 3 < W
  --> w : (n + new % 2) / 3 < W
  --> ⊢ (if (n + new % 2) / 3 < W then A (f - 1) (n + new % 2) (push (n / 3) u H) sg x m c d h md ap an nw ax ho k b np w✝ w2 g tot t R else B (f - 1) (n + new % 2) (push (n / 3) u H) sg x m c d h md ap an nw ax ho k b np w✝ w2 g tot t R) = if (n + new % 2) / 3 < 64 then walk job y (f - 1) (n + new % 2) (push (n / 3) u H) sg x m c d h md ap an nw ax ho k b np w✝ w2 g tot t R else 0
  · rw [if_pos w, if_pos (by omega), ih _ (by omega) _ _ (by omega) (a u)]
  --> w : ¬(n + new % 2) / 3 < W
  --> ⊢ (if (n + new % 2) / 3 < W then A (f - 1) (n + new % 2) (push (n / 3) u H) sg x m c d h md ap an nw ax ho k b np w✝ w2 g tot t R else B (f - 1) (n + new % 2) (push (n / 3) u H) sg x m c d h md ap an nw ax ho k b np w✝ w2 g tot t R) = if (n + new % 2) / 3 < 64 then walk job y (f - 1) (n + new % 2) (push (n / 3) u H) sg x m c d h md ap an nw ax ho k b np w✝ w2 g tot t R else 0
  · rw [if_neg w, h3 _ _ (by omega) (a u)]

def et8 (H : ℕ → ℕ) (n x : ℕ) := Numerics.eta8 x n (H 0) (H 1) (H 2) (H 3) (H 4) (H 5) (H 6) (H 7)
def am8 (k m : ℕ) (H : ℕ → ℕ) (n job y h md : ℕ) := Numerics.dfs8 k job y h md m n (H 0) (H 1) (H 2) (H 3) (H 4) (H 5) (H 6) (H 7)
theorem eta8_glue (H : ℕ → ℕ) (n : ℕ) (hn : n ≤ 3 * 8) : et8 H n = fun x => etaF x n H :=
  funext fun x => Eq.trans (b := etaF x n (tree H · (Nat.log2 8) 0)) (by unfold et8; by_kernel) (eta_tier H (Nat.log2 8) x n hn)
theorem dfs8_glue (H : ℕ → ℕ) (n : ℕ) (hn : n ≤ 3 * 8) : am8 64 9223372036854775807 H n = fun job y h md => dfs H job y md 64 h 9223372036854775807 n := by
  ext job y h md
  --> job y h md : ℕ
  --> ⊢ am8 64 9223372036854775807 H n job y h md = dfs H job y md 64 h 9223372036854775807 n
  refine dfs_tier H (Nat.log2 8) job y md (fun k h m n => am8 k m H n job y h md) (fun k h m n => ?_) 64 h 9223372036854775807 n hn
  --> hn : n✝ ≤ 3 * 8;  k m : ℕ
  --> ⊢ am8 k m H n job y h md = dfsF job y h md m n (fun x => tree H x (Nat.log2 8) 0) fun h m i => if k = 0 then 18446744073709551615 + max i 1 else am8 (k - 1) m H i job y h md
  by_kernel Numerics.dfs8.eq_def k job y h md m n (H 0) (H 1) (H 2) (H 3) (H 4) (H 5) (H 6) (H 7)

def et32 (H : ℕ → ℕ) (n x : ℕ) := Numerics.eta32 x n (H 0) (H 1) (H 2) (H 3) (H 4) (H 5) (H 6) (H 7) (H 8) (H 9) (H 10) (H 11) (H 12) (H 13) (H 14) (H 15) (H 16) (H 17) (H 18) (H 19) (H 20) (H 21) (H 22) (H 23) (H 24) (H 25) (H 26) (H 27) (H 28) (H 29) (H 30) (H 31)
def am32 (k m : ℕ) (H : ℕ → ℕ) (n job y h md : ℕ) := Numerics.dfs32 k job y h md m n (H 0) (H 1) (H 2) (H 3) (H 4) (H 5) (H 6) (H 7) (H 8) (H 9) (H 10) (H 11) (H 12) (H 13) (H 14) (H 15) (H 16) (H 17) (H 18) (H 19) (H 20) (H 21) (H 22) (H 23) (H 24) (H 25) (H 26) (H 27) (H 28) (H 29) (H 30) (H 31)
theorem eta32_glue (H : ℕ → ℕ) (n : ℕ) (hn : n ≤ 3 * 32) : et32 H n = fun x => etaF x n H := …  -- left out, as it's much like another proof
theorem dfs32_glue (H : ℕ → ℕ) (n : ℕ) (hn : n ≤ 3 * 32) : am32 64 9223372036854775807 H n = fun job y h md => dfs H job y md 64 h 9223372036854775807 n := …  -- left out, as it's much like another proof

def et64 (H : ℕ → ℕ) (n x : ℕ) := Numerics.eta64 x n (H 0) (H 1) (H 2) (H 3) (H 4) (H 5) (H 6) (H 7) (H 8) (H 9) (H 10) (H 11) (H 12) (H 13) (H 14) (H 15) (H 16) (H 17) (H 18) (H 19) (H 20) (H 21) (H 22) (H 23) (H 24) (H 25) (H 26) (H 27) (H 28) (H 29) (H 30) (H 31) (H 32) (H 33) (H 34) (H 35) (H 36) (H 37) (H 38) (H 39) (H 40) (H 41) (H 42) (H 43) (H 44) (H 45) (H 46) (H 47) (H 48) (H 49) (H 50) (H 51) (H 52) (H 53) (H 54) (H 55) (H 56) (H 57) (H 58) (H 59) (H 60) (H 61) (H 62) (H 63)
def am64 (k m : ℕ) (H : ℕ → ℕ) (n job y h md : ℕ) := Numerics.dfs64 k job y h md m n (H 0) (H 1) (H 2) (H 3) (H 4) (H 5) (H 6) (H 7) (H 8) (H 9) (H 10) (H 11) (H 12) (H 13) (H 14) (H 15) (H 16) (H 17) (H 18) (H 19) (H 20) (H 21) (H 22) (H 23) (H 24) (H 25) (H 26) (H 27) (H 28) (H 29) (H 30) (H 31) (H 32) (H 33) (H 34) (H 35) (H 36) (H 37) (H 38) (H 39) (H 40) (H 41) (H 42) (H 43) (H 44) (H 45) (H 46) (H 47) (H 48) (H 49) (H 50) (H 51) (H 52) (H 53) (H 54) (H 55) (H 56) (H 57) (H 58) (H 59) (H 60) (H 61) (H 62) (H 63)
theorem eta64_glue (H : ℕ → ℕ) (n : ℕ) (hn : n ≤ 3 * 64) : et64 H n = fun x => etaF x n H := …  -- left out, as it's much like another proof
theorem dfs64_glue (H : ℕ → ℕ) (n : ℕ) (hn : n ≤ 3 * 64) : am64 64 9223372036854775807 H n = fun job y h md => dfs H job y md 64 h 9223372036854775807 n := …  -- left out, as it's much like another proof

def wk64 (job y f n : ℕ) (H : ℕ → ℕ) (sg x m c : ℕ) (d : Chance.Draw) (h md ap an new ax ho k b np w w2 g tot t R : ℕ) := Numerics.walk64 f job y sg x m c d h md ap an new ax ho k b np w w2 g tot t R n (H 0) (H 1) (H 2) (H 3) (H 4) (H 5) (H 6) (H 7) (H 8) (H 9) (H 10) (H 11) (H 12) (H 13) (H 14) (H 15) (H 16) (H 17) (H 18) (H 19) (H 20) (H 21) (H 22) (H 23) (H 24) (H 25) (H 26) (H 27) (H 28) (H 29) (H 30) (H 31) (H 32) (H 33) (H 34) (H 35) (H 36) (H 37) (H 38) (H 39) (H 40) (H 41) (H 42) (H 43) (H 44) (H 45) (H 46) (H 47) (H 48) (H 49) (H 50) (H 51) (H 52) (H 53) (H 54) (H 55) (H 56) (H 57) (H 58) (H 59) (H 60) (H 61) (H 62) (H 63)
theorem walk64_glue (job y : ℕ) : ∀ f n H, 32 ≤ n / 3 ∧ n / 3 < 64 → (∀ i, 64 ≤ i → H i = 0) → wk64 job y f n H = walk job y f n H :=
  walk_tier job y 32 64 (by omega) _ (fun f n H sg x m c d h md ap an new ax ho k b np w w2 g tot t R => 0) (tree · · (Nat.log2 64) 0) et64 (am64 64 9223372036854775807)
    (fun H n h => tree_eq H n _ _ n.zero_le h) eta64_glue dfs64_glue
    (fun f n H sg x m c d h md ap an new ax ho k b np w w2 g tot t R => by by_kernel Numerics.walk64.eq_def f job y sg x m c d h md ap an new ax ho k b np w w2 g tot t R n (H 0) (H 1) (H 2) (H 3) (H 4) (H 5) (H 6) (H 7) (H 8) (H 9) (H 10) (H 11) (H 12) (H 13) (H 14) (H 15) (H 16) (H 17) (H 18) (H 19) (H 20) (H 21) (H 22) (H 23) (H 24) (H 25) (H 26) (H 27) (H 28) (H 29) (H 30) (H 31) (H 32) (H 33) (H 34) (H 35) (H 36) (H 37) (H 38) (H 39) (H 40) (H 41) (H 42) (H 43) (H 44) (H 45) (H 46) (H 47) (H 48) (H 49) (H 50) (H 51) (H 52) (H 53) (H 54) (H 55) (H 56) (H 57) (H 58) (H 59) (H 60) (H 61) (H 62) (H 63))
    fun n H hn hH sg x m c d h md ap an new ax ho k b np w w2 g tot t R => by rw [if_neg (by omega)]

def wk32 (job y f n : ℕ) (H : ℕ → ℕ) (sg x m c : ℕ) (d : Chance.Draw) (h md ap an new ax ho k b np w w2 g tot t R : ℕ) := Numerics.walk32 f job y sg x m c d h md ap an new ax ho k b np w w2 g tot t R n (H 0) (H 1) (H 2) (H 3) (H 4) (H 5) (H 6) (H 7) (H 8) (H 9) (H 10) (H 11) (H 12) (H 13) (H 14) (H 15) (H 16) (H 17) (H 18) (H 19) (H 20) (H 21) (H 22) (H 23) (H 24) (H 25) (H 26) (H 27) (H 28) (H 29) (H 30) (H 31)
theorem walk32_glue (job y : ℕ) : ∀ f n H, 8 ≤ n / 3 ∧ n / 3 < 32 → (∀ i, 32 ≤ i → H i = 0) → wk32 job y f n H = walk job y f n H :=
  walk_tier job y 8 32 (by omega) _ (fun f n H sg x m c d h md ap an new ax ho k b np w w2 g tot t R => Numerics.walk64 f job y sg x m c d h md ap an new ax ho k b np w w2 g tot t R n (H 0) (H 1) (H 2) (H 3) (H 4) (H 5) (H 6) (H 7) (H 8) (H 9) (H 10) (H 11) (H 12) (H 13) (H 14) (H 15) (H 16) (H 17) (H 18) (H 19) (H 20) (H 21) (H 22) (H 23) (H 24) (H 25) (H 26) (H 27) (H 28) (H 29) (H 30) (H 31) … (32 numbers) ) (tree · · (Nat.log2 32) 0) et32 (am32 64 9223372036854775807)
    (fun H n h => tree_eq H n _ _ n.zero_le h) eta32_glue dfs32_glue
    (fun f n H sg x m c d h md ap an new ax ho k b np w w2 g tot t R => by by_kernel Numerics.walk32.eq_def f job y sg x m c d h md ap an new ax ho k b np w w2 g tot t R n (H 0) (H 1) (H 2) (H 3) (H 4) (H 5) (H 6) (H 7) (H 8) (H 9) (H 10) (H 11) (H 12) (H 13) (H 14) (H 15) (H 16) (H 17) (H 18) (H 19) (H 20) (H 21) (H 22) (H 23) (H 24) (H 25) (H 26) (H 27) (H 28) (H 29) (H 30) (H 31))
    fun {f} n H hn hH sg x m c d h md ap an new ax ho k b np w w2 g tot t R => by
    rw [if_pos (by omega), ← walk64_glue job y _ n H (by omega) fun i h => hH i (by omega), ← trunc_eq 32 hH le_rfl]; by_kernel Eq.refl (Numerics.walk64 f job y sg x m c d h md ap an new ax ho k b np w w2 g tot t R n (H 0) (H 1) (H 2) (H 3) (H 4) (H 5) (H 6) (H 7) (H 8) (H 9) (H 10) (H 11) (H 12) (H 13) (H 14) (H 15) (H 16) (H 17) (H 18) (H 19) (H 20) (H 21) (H 22) (H 23) (H 24) (H 25) (H 26) (H 27) (H 28) (H 29) (H 30) (H 31) … (32 numbers) )

def wk8 (job y f n : ℕ) (H : ℕ → ℕ) (sg x m c : ℕ) (d : Chance.Draw) (h md ap an new ax ho k b np w w2 g tot t R : ℕ) := Numerics.walk8 f job y sg x m c d h md ap an new ax ho k b np w w2 g tot t R n (H 0) (H 1) (H 2) (H 3) (H 4) (H 5) (H 6) (H 7)
theorem walk8_glue (job y : ℕ) : ∀ f n H, 0 ≤ n / 3 ∧ n / 3 < 8 → (∀ i, 8 ≤ i → H i = 0) → wk8 job y f n H = walk job y f n H := …  -- left out, as it's much like another proof

theorem anchor_glue : field_type% Eqs.anchor_eq := by intros; /-> job✝ y✝ p✝ z✝ : ℕ  ⊢ Prog.anchor job✝ y✝ p✝ z✝ = if 1 < z✝ then Prog.frame job✝ y✝ z✝ else 2147516416 - p✝ * 65536 -/ by_kernel
theorem badF_glue : field_type% Eqs.badF_eq := by intros; /-> tb✝ a✝ b✝ : ℕ  ⊢ Prog.badF tb✝ a✝ b✝ = let f := fun z => 524288 + (a✝ + b✝) * 32768 + 129 * (Prog.proj tb✝ z % 65536) - (a✝ * (z / 65536) + b✝ * (Prog.proj tb✝ z % 65536) + 4227072); badavg (if tb✝ = 2 then 522752 else 0) 524288 f -/ by_kernel
theorem badJ_glue : field_type% Eqs.badJ_eq := by intros; /-> e✝ p✝ hq✝ r✝ : ℕ  ⊢ (long) -/ by_kernel
theorem badK_glue : field_type% Eqs.badK_eq := by intros; /-> u✝ : ℕ  ⊢ Prog.badK u✝ = let f := fun z => Prog.cutf u✝ (z / 65536); badavg 0 524288 f + badjump (Prog.krow u✝) f -/ by_kernel
theorem badL_glue : field_type% Eqs.badL_eq := by intros; /-> c✝ rho✝ g✝ r✝ : ℕ  ⊢ Prog.badL c✝ rho✝ g✝ r✝ = Prog.rlog r✝ 101 - Prog.llt c✝ rho✝ g✝ + ∑ i ∈ Finset.range 101, Prog.short r✝ i 1 (Prog.rlog (Prog.xrow c✝ rho✝ i) 134 + Prog.prof g✝ i - 524288) -/ by_kernel
theorem badS_glue : field_type% Eqs.badS_eq := by intros; /-> ty✝ l✝ r✝ : ℕ  ⊢ Prog.badS ty✝ l✝ r✝ = let t := fun i => let x := Prog.hf (ty✝ % 2) ((32320 + l✝) * 65536 + (32268 + i)); Prog.short r✝ i 1 (if ty✝ < 2 then x else (x + 1572864 + 3) / 4); r✝ % 67108864 / 33554432 + ∑ i ∈ Finset.range 1634, if ty✝ % 2 = 0 ∧ i ≠ 500 then 0 else t i -/ by_kernel
theorem badT_glue : field_type% Eqs.badT_eq := by intros; /-> job✝ p✝ hq✝ r✝ : ℕ  ⊢ Prog.badT job✝ p✝ hq✝ r✝ = Prog.short r✝ 1024 1 (Prog.pbase job✝ p✝ - 13312) + ∑ l ∈ Finset.range 1024, Prog.short2 r✝ l (Prog.rlogS (Prog.side1 job✝ p✝ hq✝ l)) (Prog.rlogS (Prog.side2 job✝ p✝ hq✝ l)) -/ by_kernel
theorem badX_glue : field_type% Eqs.badX_eq := by intros; /-> c✝ rho✝ il✝ r✝ : ℕ  ⊢ Prog.badX c✝ rho✝ il✝ r✝ = let t := fun i => let z := 248 * il✝ + i / 2; let x := Prog.lk (Prog.kidx (i % 2) c✝ (112 + il✝) (74 + i / 2)); if x = 0 ∨ z = 11930 ∨ Prog.rank z < Prog.plen rho✝ ∧ Prog.offs (Prog.rank z) = z then 0 else Prog.short r✝ i 1 …; ∑ i ∈ Finset.range 134, t i -/ by_kernel
theorem badh_glue : field_type% Eqs.badh_eq := by intros; by_kernel
theorem badkern_glue : field_type% Eqs.badkern_eq := by intros; by_kernel
theorem badlink_glue : field_type% Eqs.badlink_eq := by intros; by_kernel
theorem badnode_glue : field_type% Eqs.badnode_eq := by intros; by_kernel
theorem badsrc_glue : field_type% Eqs.badsrc_eq := by intros; by_kernel
theorem bit_glue : field_type% Eqs.bit_eq := by intros; by_kernel
theorem both_glue : field_type% Eqs.both_eq := by intros; by_kernel
theorem clsw_glue : field_type% Eqs.clsw_eq := by intros; by_kernel
theorem coef_glue : field_type% Eqs.coef_eq := by intros; by_kernel
theorem coin_glue : field_type% Eqs.coin_eq := by intros; by_kernel
theorem comb_glue : field_type% Eqs.comb_eq := by intros; by_kernel
theorem comp_glue : field_type% Eqs.comp_eq := by intros; by_kernel
theorem csub_glue : field_type% Eqs.csub_eq := by intros; by_kernel
theorem cum_glue : field_type% Eqs.cum_eq := by intro i; /-> i : ℕ -/ by_kernel Numerics.cum.eq_def i

-- Left out here: 40 repetitive declarations (cutf_glue, cutp_glue, dep_glue, …, level_glue).
theorem levels_glue : field_type% Eqs.levels_eq := by intro f job h md a aux k b w w2 g d t R; /-> f job h md a aux k b w w2 g : ℕ;  d : Chance.Draw;  t R : ℕ -/ by_kernel Numerics.levels.eq_def f job h md a aux k b w w2 g d t R

-- Left out here: 44 repetitive declarations (lg_glue, lift_glue, listed_glue, …, rp_glue).
theorem scan_glue : field_type% Eqs.scan_eq := by intro k v x t j; /-> k v x t j : ℕ -/ by_kernel Numerics.scan.eq_def k v x t j
theorem score_glue : field_type% Eqs.score_eq := by intros; by_kernel
theorem second_glue : field_type% Eqs.second_eq := by intros; by_kernel
theorem share_glue : field_type% Eqs.share_eq := by intros; by_kernel
theorem short_glue : field_type% Eqs.short_eq := by intros; by_kernel
theorem short2_glue : field_type% Eqs.short2_eq := by intros; by_kernel
theorem side1_glue : field_type% Eqs.side1_eq := by intros; by_kernel
theorem side2_glue : field_type% Eqs.side2_eq := by intros; by_kernel
theorem sides_glue : field_type% Eqs.sides_eq := by intro f job l mid h md a k b w w2 g d t R; /-> f job l mid h md a k b w w2 g : ℕ;  d : Chance.Draw;  t R : ℕ -/ by_kernel Numerics.sides.eq_def f job l mid h md a k b w w2 g d t R
theorem size_glue : field_type% Eqs.size_eq := by intros; by_kernel
theorem slog_glue : field_type% Eqs.slog_eq := by intros; by_kernel
theorem span2_glue : field_type% Eqs.span2_eq := by intros; by_kernel
theorem tally_glue : field_type% Eqs.tally_eq := by intros; by_kernel
theorem task_glue : field_type% Eqs.task_eq := by intros; by_kernel
theorem tasks_glue : field_type% Eqs.tasks_eq := by intro f e h md a aux k b w w2 g d t R; /-> f e h md a aux k b w w2 g : ℕ;  d : Chance.Draw;  t R : ℕ -/ by_kernel Numerics.tasks.eq_def f e h md a aux k b w w2 g d t R
theorem tog_glue : field_type% Eqs.tog_eq := by intros; by_kernel
theorem total_glue : field_type% Eqs.total_eq := by intros; by_kernel
theorem toward_glue : field_type% Eqs.toward_eq := by intros; by_kernel
theorem twin_glue : field_type% Eqs.twin_eq := by intros; by_kernel
theorem unlisted_glue : field_type% Eqs.unlisted_eq := by intros; by_kernel
theorem upr_glue : field_type% Eqs.upr_eq := by intros; by_kernel
theorem verdict_glue : field_type% Eqs.verdict_eq := by intros; by_kernel
theorem wgt_glue : field_type% Eqs.wgt_eq := by intros; by_kernel
theorem wide_glue : field_type% Eqs.wide_eq := by intros; by_kernel
theorem worth_glue : field_type% Eqs.worth_eq := by intros; by_kernel
theorem a_jump_glue (h : Facts) : field_type% Eqs.a_jump := by by_kernel h.1
theorem a_const_glue (h : Facts) : field_type% Eqs.a_const := by by_kernel h.2.1
theorem a_cmax_glue (h : Facts) : field_type% Eqs.a_cmax := by by_kernel h.2.2.1
theorem a_cls_glue (h : Facts) : field_type% Eqs.a_cls := by by_kernel h.2.2.2.1
theorem a_pw_glue (h : Facts) : field_type% Eqs.a_pw := by by_kernel h.2.2.2.2.1
theorem a_lad_glue (h : Facts) : field_type% Eqs.a_lad := by by_kernel h.2.2.2.2.2.1
theorem a_th_glue (h : Facts) : field_type% Eqs.a_th := by by_kernel h.2.2.2.2.2.2.1
theorem a_k0_glue (h : Facts) : field_type% Eqs.a_k0 := by by_kernel h.2.2.2.2.2.2.2.1

-- Left out here: 17 repetitive declarations (a_kern_glue, a_top_glue, a_h_glue, …, a_cap_glue).

def memo (g : ℕ → ℕ) (i h : ℕ) := if g i = h then Prog.fld 1 (g i) else Prog.fld 1 h

theorem memo_node {v} {N : Chance.Draw → ℕ} (h : ∃ a b lc cm sr, ∀ d, N d = let t (i) := itemF v i (memo a i)
    nodeF d v t (fun i => Prog.itemlog v i (t i)) lc cm sr fun i => estimF v i (t (Prog.deg v + i)) (memo b i)) : IsNode v N := by
  have e (g i) : memo g i = Prog.fld 1 := funext fun _ => ite_eq_right_iff.2 (congrArg _)
  obtain ⟨a, b, h⟩ := h
  --> a b : ℕ → ℕ;  h : ∃ lc cm sr, …
  unfold IsNode estim item; /-> ⊢ ∃ lc cm sr, ∀ (d : Chance.Draw), N d = nodeF d v (fun i => itemF v i (Prog.fld 1)) (fun i => Prog.itemlog v i (itemF v i (Prog.fld 1))) lc cm sr fun i => estimF v i (itemF v (Prog.deg v + i) (Prog.fld 1)) (Prog.fld 1) -/ simpa only [e] using h

theorem node_glue : field_type% Eqs.duo_eq := by
  intro r; use_local "node_"; refine ⟨fun v f => memo_node ?_, fun d => ?_⟩
  --> r v f : ℕ  ⊢ (long)
  · use_local "ga_"; use_local "gb_"; use_local "lc_"; use_local "cmx_"; use_local "sr_"; intro d; /-> d : Chance.Draw  ⊢ (long) -/ by_kernel
  --> r : ℕ;  d : Chance.Draw  ⊢ (long)
  by_kernel

theorem walk0_glue : field_type% Eqs.walk0_eq := by
  intros; rw [← walk8_glue _ _ _ _ _ (by omega) fun _ _ => rfl]; /-> job✝ y✝ m✝ : ℕ;  d✝ : Chance.Draw;  h✝ md✝ ap✝ an✝ new✝ ax✝ ho✝ k✝ b✝ np✝ w✝ w2✝ g✝ tot✝ t✝ R✝ : ℕ  ⊢ Prog.walk0 job✝ y✝ m✝ d✝ h✝ md✝ ap✝ an✝ new✝ ax✝ ho✝ k✝ b✝ np✝ w✝ w2✝ g✝ tot✝ t✝ R✝ = wk8 job✝ y✝ 1998 0 (fun x => 0) Prog.side 2147516416 m✝ (m✝ + 1) d✝ h✝ md✝ ap✝ an✝ new✝ ax✝ ho✝ k✝ b✝ np✝ w✝ w2✝ g✝ tot✝ t✝ R✝ -/ by_kernel

theorem eqs (h : Facts) : Eqs := ⟨walk0_glue, node_glue, anchor_glue, badF_glue, badJ_glue, badK_glue, badL_glue, badS_glue, badT_glue, badX_glue, badh_glue, badkern_glue, badlink_glue, badnode_glue, badsrc_glue, bit_glue, both_glue, clsw_glue, coef_glue, coin_glue, comb_glue, comp_glue, csub_glue, cum_glue, cutf_glue, cutp_glue, dep_glue, dhi_glue, dlo_glue, edge0_glue, elem_glue, ends_glue, ent_glue, entry_glue, entry2_glue, find_glue, first_glue, fld_glue, forms_glue, frac_glue, frame_glue, geom_glue, gg_glue, goal_glue, grow_glue, half_glue, has_glue, hg_glue, hh_glue, hop_glue, hqof_glue, inwin_glue, isnode_glue, itemlog_glue, jmore_glue, jobof_glue, jsafe_glue, kadr_glue, kern_glue, kidx_glue, kind_glue, kix_glue, leaf_glue, level_glue, levels_glue, lg_glue, lift_glue, listed_glue, loss_glue, mag_glue, mark_glue, mass_glue, mass3_glue, mirror_glue, most_glue, muldiv_glue, must_glue, mvc_glue, nar_glue, need_glue, neg_glue, nitem_glue, nn_glue, npw_glue, odd_glue, p2_glue, pack_glue, paid_glue, pat_glue, pay_glue, pbase_glue, phys_glue, piece_glue, place_glue, plus_glue, pos_glue, pot0_glue, pot1_glue, pot2_glue, pre_glue, proj_glue, pts_glue, put_glue, pwu_glue, reach_glue, rlog_glue, rlogS_glue, rootE_glue, rp_glue, scan_glue, score_glue, second_glue, share_glue, short_glue, short2_glue, side1_glue, side2_glue, sides_glue, size_glue, slog_glue, span2_glue, tally_glue, task_glue, tasks_glue, tog_glue, total_glue, toward_glue, twin_glue, unlisted_glue, upr_glue, verdict_glue, wgt_glue, wide_glue, worth_glue, a_jump_glue h, a_const_glue h, a_cmax_glue h, a_cls_glue h, a_pw_glue h, a_lad_glue h, a_th_glue h, a_k0_glue h, a_kern_glue h, a_top_glue h, a_h_glue h, a_F_glue h, a_K_glue h, a_brk_glue h, a_S_glue h, a_T_glue h, a_J_glue h, a_pat_glue h, a_X_glue h, a_L_glue h, a_geo_glue h, a_v1_glue h, a_list_glue h, a_count_glue h, a_cap_glue h⟩

theorem passes (h : Facts) : (1 : ℝ) / 10 ^ 9 <
    Chance.law.real {d | 1001000000 ≤ Prog.verdict d ∧ True} := by
  by_kernel h.2.2.2.2.2.2.2.2.2.2.2.2.2.2.2.2.2.2.2.2.2.2.2.2.2.1

end W
end
end

section -- W.Walsh

/-! Local functions of the environment, by their Walsh coefficients, in the coordinates (x + 2y, y). -/
noncomputable section
namespace W
open Finset Function
open scoped symmDiff

abbrev Site := ℤ × ℤ
abbrev FS := Finset Site
abbrev V := FS →₀ ℝ
/-- What is known about each site: 0 if nothing. -/
abbrev Kn := Site → SignType

def st (e : ℕ) : Site := if e = 0 then (1, 0) else if e = 1 then (-1, 0) else if e = 2 then (2, 1) else (-2, -1)
def tr (x : Site) (S : FS) : FS := S.map (Equiv.addRight x).toEmbedding
def rf (x : Site) (S : FS) : FS := S.map (Equiv.subLeft x).toEmbedding
def tg (x : Site) (S : FS) : FS := S ∆ {x}

@[simp] theorem mem_tr {x u S} : u ∈ tr x S ↔ u - x ∈ S := by simp [tr, sub_eq_add_neg]
@[simp] theorem mem_rf {x u S} : u ∈ rf x S ↔ x - u ∈ S := by simp [rf, neg_add_eq_sub]
@[simp] theorem mem_tg {x u S} : u ∈ tg x S ↔ (u ∈ S ↔ u ≠ x) := by simp [tg, mem_symmDiff]; /-> ⊢ u ∈ S ∧ ¬u = x ∨ u = x ∧ u ∉ S ↔ (u ∈ S ↔ ¬u = x) -/ tauto
@[simp] theorem tr_zero (S) : tr 0 S = S := by ext; /-> a✝ : Site  ⊢ a✝ ∈ tr 0 S ↔ a✝ ∈ S -/ simp
@[simp] theorem tr_tr (x y S) : tr x (tr y S) = tr (x + y) S := by ext; /-> ⊢ a✝ ∈ tr x (tr y S) ↔ a✝ ∈ tr (x + y) S -/ simp [sub_sub]
@[simp] theorem rf_rf (x S) : rf x (rf x S) = S := by ext; /-> ⊢ a✝ ∈ rf x (rf x S) ↔ a✝ ∈ S -/ simp
@[simp] theorem tg_tg (x S) : tg x (tg x S) = S := by simp [tg]
@[simp] theorem tr_empty (x) : tr x ∅ = ∅ := rfl
@[simp] theorem rf_empty (x) : rf x ∅ = ∅ := rfl
@[simp] theorem tr_eq_empty {x S} : tr x S = ∅ ↔ S = ∅ := map_eq_empty
@[simp] theorem rf_eq_empty {x S} : rf x S = ∅ ↔ S = ∅ := map_eq_empty
theorem tr_tg (x y S) : tr x (tg y S) = tg (y + x) (tr x S) := by ext; /-> ⊢ a✝ ∈ tr x (tg y S) ↔ a✝ ∈ tg (y + x) (tr x S) -/ simp [sub_eq_iff_eq_add]
theorem rf_tg (S) : rf 0 (tg 0 S) = tg 0 (rf 0 S) := by ext; /-> a✝ : Site  ⊢ a✝ ∈ rf 0 (tg 0 S) ↔ a✝ ∈ tg 0 (rf 0 S) -/ simp
theorem rf_tr (x S) : rf 0 (tr x S) = tr (-x) (rf 0 S) := by ext u; /-> u : Site  ⊢ u ∈ rf 0 (tr x S) ↔ u ∈ tr (-x) (rf 0 S) -/ simp [neg_sub_left, add_comm]
theorem tg_of_mem {x S} (h : x ∈ S) : tg x S = S.erase x := by ext; simp; /-> ⊢ (a✝ ∈ S ↔ ¬a✝ = x) ↔ ¬a✝ = x ∧ a✝ ∈ S -/ grind
theorem tg_of_not {x S} (h : x ∉ S) : tg x S = insert x S := by ext; simp; /-> ⊢ (a✝ ∈ S ↔ ¬a✝ = x) ↔ a✝ = x ∨ a✝ ∈ S -/ grind

def lin (F : FS → ℝ) : V →ₗ[ℝ] ℝ := Finsupp.linearCombination ℝ F
def mp (f : FS → FS) : Module.End ℝ V := Finsupp.lmapDomain ℝ ℝ f

theorem lin_def (F f) : lin F f = ∑ S ∈ f.support, f S * F S := rfl
@[simp] theorem lin_single (F S a) : lin F (Finsupp.single S a) = a * F S := by simp [lin]
theorem lin_mp (F e f) : lin F (mp e f) = lin (fun S => F (e S)) f := Finsupp.linearCombination_mapDomain ..
theorem lin_add (F G f) : lin (fun S => F S + G S) f = lin F f + lin G f := by simp [lin_def, mul_add, sum_add_distrib]
theorem lin_mul (a F f) : lin (fun S => a * F S) f = a * lin F f := by simp [lin_def, mul_sum, mul_left_comm]
theorem lin_mul' (a F f) : lin (fun S => F S * a) f = lin F f * a := by simp [lin_def, sum_mul, mul_assoc]
@[simp] theorem lin_zero (f) : lin (fun _ => 0) f = 0 := by simp [lin_def]
theorem lin_congr {F G} {f : V} (h : ∀ S, f S ≠ 0 → F S = G S) : lin F f = lin G f :=
  sum_congr rfl fun S hS => congrArg (f S * ·) (h S (by simpa using hS))
theorem lin_comm (F : FS → FS → ℝ) (f g) : lin (fun S => lin (F S) g) f = lin (fun T => lin (F · T) f) g := by
  simp only [lin_def, mul_sum]; rw [sum_comm]; /-> ⊢ ∑ y ∈ g.support, ∑ x ∈ f.support, f x * (g y * F x y) = ∑ x ∈ g.support, ∑ i ∈ f.support, g x * (f i * F i x) -/ simp [mul_left_comm]
theorem lin_ite (T) (f : V) : lin (fun S => if S = T then 1 else 0) f = f T := by simp +contextual [lin_def]
theorem lin_bd (f : V) : ∃ C, ∀ F B, (∀ S, |F S| ≤ B) → |lin F f| ≤ C * B :=
  ⟨∑ S ∈ f.support, |f S|, fun F B h => by
    --> ⊢ |(lin F) f| ≤ (∑ S ∈ f.support, |f S|) * B
    rw [lin_def, sum_mul]; /-> ⊢ |∑ S ∈ f.support, f S * F S| ≤ ∑ i ∈ f.support, |f i| * B -/ exact (abs_sum_le_sum_abs _ _).trans (sum_le_sum fun S _ => by grw [abs_mul, h])⟩

theorem mp_apply {e e' : FS → FS} (h : ∀ S, e (e' S) = S) (h' : ∀ S, e' (e S) = S) (f S) : mp e f S = f (e' S) := by
  conv_lhs => rw [← h S]
  --> ⊢ ((mp e) f) (e (e' S)) = f (e' S)
  exact Finsupp.mapDomain_apply (LeftInverse.injective h') ..
@[simp] theorem mp_tr (x f S) : mp (tr x) f S = f (tr (-x) S) := mp_apply (by simp) (by simp) ..
@[simp] theorem mp_tg (x f S) : mp (tg x) f S = f (tg x S) := mp_apply (by simp) (by simp) ..
@[simp] theorem mp_rf (x f S) : mp (rf x) f S = f (rf x S) := mp_apply (by simp) (by simp) ..
theorem sh_sh (x y f) : mp (tr x) (mp (tr y) f) = mp (tr (x + y)) f := by ext; /-> a✝ : FS  ⊢ ((mp (tr x)) ((mp (tr y)) f)) a✝ = ((mp (tr (x + y))) f) a✝ -/ simp
@[simp] theorem sh_zero (f) : mp (tr 0) f = f := by ext; /-> a✝ : FS  ⊢ ((mp (tr 0)) f) a✝ = f a✝ -/ simp
theorem sh_tg (x f) : mp (tr x) (mp (tg 0) f) = mp (tg x) (mp (tr x) f) := by ext; /-> a✝ : FS  ⊢ ((mp (tr x)) ((mp (tg 0)) f)) a✝ = ((mp (tg x)) ((mp (tr x)) f)) a✝ -/ simp [tr_tg]

def one : V := Finsupp.single ∅ 1
def sig : V := mp (tg 0) one
def DD : Module.End ℝ V := (3 / 10 : ℝ) • mp (tr (st 0)) - (1 / 10 : ℝ) • mp (tr (st 1)) - (2 / 10 : ℝ) • mp (tr (st 2))
def Pb : Module.End ℝ V := (4 / 10 : ℝ) • mp (tr (st 0)) + (2 / 10 : ℝ) • mp (tr (st 1)) +
  (3 / 10 : ℝ) • mp (tr (st 2)) + (1 / 10 : ℝ) • mp (tr (st 3))
def PP : Module.End ℝ V := Pb + mp (tg 0) * DD

theorem one_ap (S) : one S = if S = ∅ then 1 else 0 := by simp [one, Finsupp.single_apply, eq_comm]
@[simp] theorem sh_one (x) : mp (tr x) one = one := by ext; /-> a✝ : FS  ⊢ ((mp (tr x)) one) a✝ = one a✝ -/ simp [one_ap]
@[simp] theorem lin_one (F) : lin F one = F ∅ := by simp [one]
@[simp] theorem DD_one : DD one = 0 := by simp [DD]; /-> ⊢ (3 / 10) • one - 10⁻¹ • one - (2 / 10) • one = 0 -/ module
@[simp] theorem PP_one (n : ℕ) : (PP ^ n) one = one := by
  rw [Module.End.pow_apply]; apply iterate_fixed; simp [PP, Pb]; /-> ⊢ (4 / 10) • one + (2 / 10) • one + (3 / 10) • one + 10⁻¹ • one = one -/ module

def chi (η : Kn) (S : FS) : ℝ := ∏ x ∈ S, (η x : ℝ)

theorem sign_abs (s : SignType) : |(s : ℝ)| ≤ 1 := by cases s <;> simp
theorem chi_abs (η S) : |chi η S| ≤ 1 := by
  rw [chi, abs_prod]; /-> ⊢ ∏ x ∈ S, |↑(η x)| ≤ 1 -/ exact prod_le_one (by simp) fun _ _ => sign_abs _
theorem chi_zero (S) : chi 0 S = if S = ∅ then 1 else 0 := by simp [chi, zero_pow_eq]
theorem chi_update (η x s S) : chi (update η x s) S = (if x ∈ S then (s : ℝ) else 1) * chi η (S.erase x) := by
  rw [show chi η (S.erase x) = chi (update η x s) (S.erase x) from prod_congr rfl (by simp +contextual)]
  --> ⊢ chi (update η x s) S = (if x ∈ S then ↑s else 1) * chi (update η x s) (erase S x)
  split_ifs with h
  --> h : x ∈ S  ⊢ chi (update η x s) S = ↑s * chi (update η x s) (erase S x)
  · rw [chi, ← mul_prod_erase _ _ h, update_self, chi]
  --> h : x ∉ S  ⊢ chi (update η x s) S = 1 * chi (update η x s) (erase S x)
  · simp [h]
theorem chi_avg (η : Kn) (x S) :
    chi η S = (1 + η x) / 2 * chi (update η x 1) S + (1 - (1 + η x) / 2) * chi (update η x (-1)) S := by
  conv_lhs => rw [← update_eq_self x η]
  --> ⊢ chi (update η x (η x)) S = …
  simp only [chi_update]; /-> ⊢ (if x ∈ S then ↑(η x) else 1) * chi η (erase S x) = (1 + ↑(η x)) / 2 * ((if x ∈ S then ↑1 else 1) * chi η (erase S x)) + (1 - (1 + ↑(η x)) / 2) * ((if x ∈ S then ↑(-1) else 1) * chi η (erase S x)) -/ split <;> simp <;> ring
theorem chi_tg {η : Kn} {x} (h : η x ≠ 0) (S) : chi η (tg x S) = η x * chi η S := by
  rw [← update_eq_self x η, chi_update, chi_update, show (tg x S).erase x = S.erase x by ext; /-> ⊢ a✝ ∈ erase (tg x S) x ↔ a✝ ∈ erase S x -/ simp +contextual]
  --> ⊢ (if x ∈ tg x S then ↑(η x) else 1) * chi η (erase S x) = ↑(update η x (η x) x) * ((if x ∈ S then ↑(η x) else 1) * chi η (erase S x))
  revert h; /-> ⊢ η x ≠ 0 → (if x ∈ tg x S then ↑(η x) else 1) * chi η (erase S x) = ↑(update η x (η x) x) * ((if x ∈ S then ↑(η x) else 1) * chi η (erase S x)) -/ cases η x <;> simp <;> split <;> simp

/-- The mean of `f * g`, given what is known. -/
def ip (η : Kn) (f : V) : V →ₗ[ℝ] ℝ := lin fun S => lin (fun T => chi η (T ∆ S)) f

theorem ip_avg (η : Kn) (x f g) :
    ip η f g = (1 + η x) / 2 * ip (update η x 1) f g + (1 - (1 + η x) / 2) * ip (update η x (-1)) f g := by
  simp only [ip, chi_avg η x, lin_add, lin_mul]
theorem ip_tg {η : Kn} {x} (h : η x ≠ 0) (f g) : ip η f (mp (tg x) g) = η x * ip η f g := by
  simp only [ip, lin_mp, ← lin_mul, ← chi_tg h, tg, symmDiff_assoc]
theorem ip_zero (f g : V) : ip 0 f g = lin f g := by
  simp only [ip, chi_zero, symmDiff_eq_empty, lin_ite]
theorem ip_one (η g) : ip η one g = lin (chi η) g := by simp [ip, symmDiff]
theorem ip_one' (η f) : ip η f one = lin (chi η) f := by simp [ip, symmDiff]

theorem mean_eq (n : ℕ) : Problem.meanEast n = n / 5 + 2 / 5 * ∑ k ∈ range n, (PP ^ k) sig ∅ := by
  let κ (u : Site) : Site := (u.1 - 2 * u.2, u.2)
  let η (A : FS) : Kn := fun u => if κ u ∈ A then 1 else -1
  let U (n : ℕ) : V := ∑ k ∈ range n, (PP ^ k) sig
  have hU (n) : U (n + 1) = PP (U n) + sig := by simp [U, sum_range_succ', pow_succ']
  have h1 (A n u) : Problem.east A n (κ u) = (κ u).1 + n / 5 + 2 / 5 * ip (η A) one (mp (tr u) (U n)) := by
    induction n generalizing u with
    --> ⊢ Problem.east A 0 (κ u) = ↑(κ u).1 + ↑0 / 5 + 2 / 5 * (ip (η A) one) ((mp (tr u)) (U 0))
    | zero => simp [U, Problem.east]
    | succ n ih =>
      --> ih : ∀ (u : Site), Problem.east A n (κ u) = ↑(κ u).1 + ↑n / 5 + 2 / 5 * (ip (η A) one) ((mp (tr u)) (U n))
      --> ⊢ Problem.east A (n + 1) (κ u) = ↑(κ u).1 + ↑(n + 1) / 5 + 2 / 5 * (ip (η A) one) ((mp (tr u)) (U (n + 1)))
      have e (d : Fin 4) : κ u + Problem.step d = κ (u + st d) := by fin_cases d <;> simp [κ, st, Problem.step] <;> ring
      have z : η A u ≠ 0 := by simp only [η]; /-> ⊢ (if κ u ∈ A then 1 else -1) ≠ 0 -/ split <;> simp
      have o : ip (η A) one one = 1 := by simp [ip_one, chi]
      simp [Problem.east, e, ih, Fin.sum_univ_four, hU, PP, Pb, DD, sig, sh_tg, sh_sh, ip_tg z, o, Problem.chance]
      split_ifs with h <;> simp [η, h] <;> simp [κ, st] <;> ring
  have h2 (n S u) (hu : u ∈ S) (h : κ u ∉ Problem.box n) : U n S = 0 := by
    induction n generalizing S u with
    --> h : κ u ∉ Problem.box 0  ⊢ (U 0) S = 0
    | zero => rfl
    | succ n ih =>
      --> ih : ∀ (S : FS), ∀ u ∈ S, κ u ∉ Problem.box n → (U n) S = 0;  h : κ u ∉ Problem.box (n + 1)
      --> ⊢ (U (n + 1)) S = 0
      have hv : u ∈ tg 0 S := by simp [hu]; rintro rfl; simp [κ, Problem.box] at h; /-> hu : 0 ∈ S;  h : ↑n + 1 < 0  ⊢ False -/ omega
      have e (d S) (hu : u ∈ S) : U n (tr (-st d) S) = 0 := ih _ (u - st d) (by simpa) (by
        --> hu✝ : u ∈ S✝;  hv : u ∈ tg 0 S✝;  d : ℕ  ⊢ κ (u - st d) ∉ Problem.box n
        simp only [Problem.box, mem_product, mem_Icc, κ, st] at h ⊢; /-> h : ¬((-↑(n + 1) ≤ u.1 - 2 * u.2 ∧ u.1 - 2 * u.2 ≤ ↑(n + 1)) ∧ -↑(n + 1) ≤ u.2 ∧ u.2 ≤ ↑(n + 1))  ⊢ (long) -/ split_ifs <;> dsimp <;> omega)
      simp [hU, PP, Pb, DD, e _ _ hu, e _ _ hv, sig, one_ap, ne_empty_of_mem hv]
  have h3 : ∑ A ∈ (Problem.box n).powerset, lin (chi (η A)) (U n) = 2 ^ (Problem.box n).card * U n ∅ := by
    rw [← lin_ite, ← lin_mul]; simp only [lin_def]; rw [sum_comm]
    --> ⊢ ∑ y ∈ (U n).support, ∑ x ∈ (Problem.box n).powerset, (U n) y * chi (η x) y = ∑ S ∈ (U n).support, (U n) S * (2 ^ #(Problem.box n) * if S = ∅ then 1 else 0)
    refine sum_congr rfl fun S hS => ?_
    --> S : FS;  hS : S ∈ (U n).support  ⊢ ∑ x ∈ (Problem.box n).powerset, (U n) S * chi (η x) S = …
    rw [← mul_sum]; congr 1
    --> ⊢ ∑ i ∈ (Problem.box n).powerset, chi (η i) S = 2 ^ #(Problem.box n) * if S = ∅ then 1 else 0
    obtain rfl | ⟨u, hu⟩ := S.eq_empty_or_nonempty
    --> hS : ∅ ∈ (U n).support
    --> ⊢ ∑ i ∈ (Problem.box n).powerset, chi (η i) ∅ = 2 ^ #(Problem.box n) * if ∅ = ∅ then 1 else 0
    · simp [chi]
    --> u : Site;  hu : u ∈ S
    rw [← insert_erase (not_not.1 (mt (h2 n S u hu) (by simpa using hS))), sum_powerset_insert (by simp),
      ← sum_add_distrib, if_neg (ne_empty_of_mem hu), mul_zero]
    --> ⊢ ∑ x ∈ ((Problem.box n).erase (κ u)).powerset, (chi (η x) S + chi (η (insert (κ u) x)) S) = 0
    refine sum_eq_zero fun A hA => ?_
    --> A : Finset Problem.Site;  hA : A ∈ ((Problem.box n).erase (κ u)).powerset
    --> ⊢ chi (η A) S + chi (η (insert (κ u) A)) S = 0
    have a : η (insert (κ u) A) = update (η A) u 1 := by ext w; simp only [η, κ, update_apply]; /-> w : Site  ⊢ (if (w.1 - 2 * w.2, w.2) ∈ insert (u.1 - 2 * u.2, u.2) A then 1 else -1) = if w = u then 1 else if (w.1 - 2 * w.2, w.2) ∈ A then 1 else -1 -/ grind
    have b : η A u = -1 := if_neg (by grind)
    rw [a, chi_update]; nth_rw 1 [← update_eq_self u (η A)]; rw [chi_update]; /-> ⊢ (if u ∈ S then ↑(η A u) else 1) * chi (η A) (erase S u) + (if u ∈ S then ↑1 else 1) * chi (η A) (erase S u) = 0 -/ simp [hu, b]
  have := fun A => h1 A n 0
  --> this : ∀ (A : Finset Problem.Site), Problem.east A n (κ 0) = ↑(κ 0).1 + ↑n / 5 + 2 / 5 * (ip (η A) one) ((mp (tr 0)) (U n))
  simp [κ, ip_one, Prod.mk_zero_zero] at this
  --> this : ∀ (A : Finset Problem.Site), Problem.east A n 0 = ↑n / 5 + 2 / 5 * (lin (chi (η A))) (U n)
  simp [Problem.meanEast, this, sum_add_distrib, ← mul_sum, h3]
  --> ⊢ (2 ^ #(Problem.box n) * (↑n / 5) + 2 / 5 * (2 ^ #(Problem.box n) * (U n) ∅)) / 2 ^ #(Problem.box n) = …
  simp [U]; /-> ⊢ (2 ^ #(Problem.box n) * (↑n / 5) + 2 / 5 * (2 ^ #(Problem.box n) * ∑ c ∈ range n, ((PP ^ c) sig) ∅)) / 2 ^ #(Problem.box n) = … -/ field_simp

end W
end
end

section -- W.Jump

/-! A chain with longer jumps, `1 - PJ = (1 - PP) * cloud`.  The first 48 jumps are from a site of the first kind. -/
noncomputable section
namespace W
open Finset

def jumps : List (ℕ × Site) :=
  [(43466, 1, 0), (5062, -1, -1), (5548, 2, 0), (619, -3, -2), (1248, 0, -1), (3241, 4, 1), (1707, 3, 1), (32… (a table of numbers)
def cloud (F : V) : V := List.sum <| .map (fun c : ℕ × Site => (c.1 / 6553.6 : ℝ) • mp (tr c.2) F)
  [(7427, 0, 0), (880, -2, -1), (850, -1, 0), (949, 1, 0), (962, 2, 1), (197, -3, -1), (628, 3, 1), (108, -4, -2), (212, -1, -1),
  (205, 1, 1), (97, -2, 0), (35, -5, -2), (30, -4, -1), (127, 2, 0), (36, -3, -2), (12, -6, -3), (138, 4, 1), (136, 4, 2), (166, 5,
  2), (37, 0, -1), (30, 0, 1), (6, -6, -2), (4, -7, -3), (85, 6, 2), (9, -3, 0), (34, 3, 2), (4, -5, -3), (7, -2, -2), (13, 5, 1)]
def jq (j : ℕ) : ℕ := (jumps.getD j 0).1
def jd (j : ℕ) : Site := (jumps.getD j 0).2
def kd (j : ℕ) : SignType := if j < 48 then 1 else -1
@[simp] theorem kd_ne (j) : kd j ≠ 0 := by rw [kd]; /-> ⊢ (if j < 48 then 1 else -1) ≠ 0 -/ split <;> decide
theorem jd_le (j) : -9 ≤ (jd j).1 ∧ (jd j).1 ≤ 8 ∧ -4 ≤ (jd j).2 ∧ (jd j).2 ≤ 4 := by
  by_cases h : j < 96; revert j; /-> ⊢ ∀ j < 96, -9 ≤ (jd j).1 ∧ (jd j).1 ≤ 8 ∧ -4 ≤ (jd j).2 ∧ (jd j).2 ≤ 4 -/ decide +kernel
  --> h : ¬j < 96
  rw [jd, List.getD_eq_default jumps _ (not_lt.1 h)]; /-> ⊢ -9 ≤ 0.2.1 ∧ 0.2.1 ≤ 8 ∧ -4 ≤ 0.2.2 ∧ 0.2.2 ≤ 4 -/ decide

def jp (a b : ℝ) (j : ℕ) : ℝ := (if j < 48 then a else b) * (jq j / 65536)
irreducible_def av (a b : ℝ) (p : ℕ → ℝ) : ℝ := ∑ j ∈ range 96, jp a b j * p j
def Super (p : ℕ → ℝ) (r : ℝ) : Prop := av 1 0 p ≤ r ∧ av 0 1 p ≤ r

section
variable {a b c r : ℝ} {p q : ℕ → ℝ}
theorem av_add : av a b (fun j => p j + q j) = av a b p + av a b q := by simp [av_def, mul_add, sum_add_distrib]
theorem av_mul : av a b (fun j => c * p j) = c * av a b p := by simp [av_def, mul_sum, mul_left_comm]
theorem av_eq : av a b p = (a * ∑ j ∈ range 48, jq j * p j + b * ∑ j ∈ range 48, jq (48 + j) * p (48 + j)) / 65536 := by
  rw [av_def, sum_range_add _ 48 48, add_div]; simp only [mul_sum, sum_div]
  --> ⊢ ∑ x ∈ range 48, jp a b x * p x + ∑ x ∈ range 48, jp a b (48 + x) * p (48 + x) = ∑ i ∈ range 48, a * (↑(jq i) * p i) / 65536 + ∑ i ∈ range 48, b * (↑(jq (48 + i)) * p (48 + i)) / 65536
  refine congrArg₂ _ ?_ ?_ <;> refine sum_congr rfl fun j h => ?_ <;> simp [jp, mem_range.1 h] <;> ring
theorem av_lin (a b) : av a b p = a * av 1 0 p + b * av 0 1 p := by simp only [av_eq]; /-> ⊢ (a * ∑ j ∈ range 48, ↑(jq j) * p j + b * ∑ j ∈ range 48, ↑(jq (48 + j)) * p (48 + j)) / 65536 = a * ((1 * ∑ j ∈ range 48, ↑(jq j) * p j + 0 * ∑ j ∈ range 48, ↑(jq (48 + j)) * p (48 + j)) / 65536) + b * ((0 * ∑ j ∈ range 48, ↑(jq j) * p j + 1 * ∑ j ∈ range 48, ↑(jq (48 + j)) * p (48 + j)) / 65536) -/ ring
@[simp] theorem av_const : av a b (fun _ => c) = (a + b) * c := by
  simp only [av_eq, ← sum_mul, ← Nat.cast_sum, show ∑ j ∈ range 48, jq j = 65536 ∧ ∑ j ∈ range 48, jq (48 + j) = 65536 by decide +kernel]; /-> ⊢ (a * (↑65536 * c) + b * (↑65536 * c)) / 65536 = (a + b) * c -/ ring
theorem av_le (ha : 0 ≤ a) (hb : 0 ≤ b) (h : ∀ j < 96, p j ≤ q j) : av a b p ≤ av a b q := by
  simp only [av_def, jp]; gcongr with j m; /-> j : ℕ;  m : j ∈ range 96  ⊢ p j ≤ q j -/ exact h j (mem_range.1 m)
theorem av_kd (p : SignType → ℕ → ℝ) : av a b (fun e => p (kd e) e) = a * av 1 0 (p 1) + b * av 0 1 (p (-1)) := by
  simp +contextual [av_eq, kd, ← mem_range]; simp; /-> ⊢ (a * ∑ x ∈ range 48, ↑(jq x) * p 1 x + b * ∑ x ∈ range 48, ↑(jq (48 + x)) * p (-1) (48 + x)) / 65536 = a * ((∑ x ∈ range 48, ↑(jq x) * p 1 x) / 65536) + b * ((∑ x ∈ range 48, ↑(jq (48 + x)) * p (-1) (48 + x)) / 65536) -/ ring
theorem av_abs (h : ∀ j, |p j| ≤ q j) : |av a b p| ≤ av |a| |b| q := by
  grw [av_def, av_def, abs_sum_le_sum_abs]; refine sum_le_sum fun j _ => ?_
  --> j : ℕ;  x✝ : j ∈ range 96  ⊢ |jp a b j * p j| ≤ jp |a| |b| j * q j
  grw [abs_mul, h, jp, jp]; /-> ⊢ |(if j < 48 then a else b) * (↑(jq j) / 65536)| * q j ≤ (if j < 48 then |a| else |b|) * (↑(jq j) / 65536) * q j -/ split <;> simp [abs_div]
theorem hasSum_av {ι} {F : ι → ℕ → ℝ} (h : ∀ j, HasSum (F · j) (p j)) : HasSum (fun y => av a b (F y)) (av a b p) := by
  simp only [av_def]; /-> ⊢ HasSum (fun y => ∑ j ∈ range 96, jp a b j * F y j) (∑ j ∈ range 96, jp a b j * p j) -/ exact hasSum_sum fun j _ => (h j).mul_left _

theorem Super.mono (h : Super p r) (a : ∀ e, q e ≤ p e) (b : r ≤ c) : Super q c :=
  ⟨by grw [av_le zero_le_one le_rfl fun e _ => a e, h.1, b], by grw [av_le le_rfl zero_le_one fun e _ => a e, h.2, b]⟩
theorem Super.const : Super (fun _ => c) c := by simp [Super]
theorem Super.mul (h : Super p r) (ha : 0 ≤ a) : Super (fun e => a * p e) (a * r) := ⟨by grw [av_mul, h.1], by grw [av_mul, h.2]⟩
theorem Super.add (h : Super p r) (k : Super q c) : Super (fun e => p e + q e) (r + c) := ⟨by grw [av_add, h.1, k.1], by grw [av_add, h.2, k.2]⟩
theorem Super.abs (h : Super p r) (e : |a| + |b| = 1) (k : ∀ j, |q j| ≤ p j) : |av a b q| ≤ r := by
  grw [av_abs k, av_lin, h.1, h.2, ← add_mul, e, one_mul]
theorem Super.zpow {p : ℕ → ℤ} {r : ℤ} (a : ℕ → ℤ) (h : ∀ o < 2, ∑ j ∈ range 48, jq (48 * o + j) * (1.02 : ℚ) ^ a (48 * o + j) ≤ 64880)
    (hp : ∀ e, p e ≤ r + a e) : Super (fun e => 1.02 ^ p e) (1.02 ^ r * 0.99) := by
  refine .mono (.mul (p := fun e => 1.02 ^ a e) ?_ (by positivity)) (fun e => by rw [← zpow_add₀ (by norm_num)]; exact zpow_le_zpow_right₀ (by norm_num) (hp e)) le_rfl
  --> ⊢ Super (fun e => 1.02 ^ a e) 0.99
  have A := h 0 two_pos; have B := h 1 one_lt_two
  --> A : ∑ j ∈ range 48, ↑(jq (48 * 0 + j)) * 1.02 ^ a (48 * 0 + j) ≤ 64880
  --> B : ∑ j ∈ range 48, ↑(jq (48 * 1 + j)) * 1.02 ^ a (48 * 1 + j) ≤ 64880
  rify at A B; simp only [mul_zero, zero_add, mul_one] at A B
  --> A : ∑ x ∈ range 48, ↑(jq x) * 1.02 ^ a x ≤ 64880
  --> B : ∑ x ∈ range 48, ↑(jq (48 + x)) * 1.02 ^ a (48 + x) ≤ 64880
  constructor <;> rw [av_eq] <;> linarith
end

irreducible_def AV (a b : ℝ) : Module.End ℝ V := ∑ j ∈ range 96, jp a b j • mp (tr (jd j))
def DJ : Module.End ℝ V := AV (1 / 2) (-1 / 2)
def PJ : Module.End ℝ V := AV (1 / 2) (1 / 2) + mp (tg 0) * DJ
theorem AV_ap (a b F S) : AV a b F S = av a b fun j => F (tr (-jd j) S) := by simp [AV_def, av_def]
theorem ip_AV (η f x a b F) : ip η f (mp (tr x) (AV a b F)) = av a b fun j => ip η f (mp (tr (x + jd j)) F) := by simp [AV_def, av_def, sh_sh]
theorem AV_one (a b) : AV a b one = (a + b) • one := by ext; /-> a✝ : FS  ⊢ ((AV a b) one) a✝ = ((a + b) • one) a✝ -/ simp [AV_ap, one_ap]
@[simp] theorem DJ_one : DJ one = 0 := by norm_num [DJ, AV_one]
@[simp] theorem PJ_one (n : ℕ) : (PJ ^ n) one = one := by
  rw [Module.End.pow_apply]; apply Function.iterate_fixed; /-> ⊢ PJ one = one -/ norm_num [PJ, AV_one]

set_option maxHeartbeats 2000000 in
theorem AV_cloud (a b F) : AV a b F = (a + b) • (F + Pb (cloud F) - cloud F) + (a - b) • DD (cloud F) := by
  ext S; simp only [AV_ap, av_eq, sum_range_succ, jq, jd, jumps, List.getD_cons_succ, List.getD_cons_zero]
  --> S : FS  ⊢ (long)
  simp [Pb, DD, cloud, st, Prod.mk_zero_zero]; ring
theorem DJ_cloud (F) : DJ F = DD (cloud F) := by norm_num [DJ, AV_cloud]
theorem PJ_cloud (F) : PJ F = F + (PP (cloud F) - cloud F) := by simp [PJ, PP, DJ_cloud, AV_cloud]; /-> ⊢ (2⁻¹ + 2⁻¹) • (F + Pb (cloud F) - cloud F) + (mp (tg 0)) (DD (cloud F)) = F + (Pb (cloud F) + (mp (tg 0)) (DD (cloud F)) - cloud F) -/ module

end W
end
end

section -- W.Walk

/-! The walk that looks at each site it visits, with its record level `m` and its candidate cut `c`. -/
noncomputable section
namespace W
open Finset Function

structure St where
  x : Site
  m : ℤ
  c : ℤ
  η : Kn

def St.mv (s : St) (e : ℕ) : St := ⟨s.x + jd e, max s.m (s.x + jd e).1,
  if (s.x + jd e).1 < s.c then s.m + 1 else if s.x.1 < s.c then (s.x + jd e).1 else s.c, s.η⟩
def St.see (s : St) (σ : SignType) : St := ⟨s.x, s.m, s.c, update s.η s.x σ⟩
@[simp] theorem St.mv_x (s : St) (e) : (s.mv e).x = s.x + jd e := rfl
@[simp] theorem St.mv_m (s : St) (e) : (s.mv e).m = max s.m (s.x.1 + (jd e).1) := rfl
@[simp] theorem St.mv_c (s : St) (e) :
    (s.mv e).c = if s.x.1 + (jd e).1 < s.c then s.m + 1 else if s.x.1 < s.c then s.x.1 + (jd e).1 else s.c := rfl
@[simp] theorem St.mv_η (s : St) (e) : (s.mv e).η = s.η := rfl
@[simp] theorem St.see_x (s : St) (σ) : (s.see σ).x = s.x := rfl
@[simp] theorem St.see_m (s : St) (σ) : (s.see σ).m = s.m := rfl
@[simp] theorem St.see_c (s : St) (σ) : (s.see σ).c = s.c := rfl
@[simp] theorem St.see_η (s : St) (σ) : (s.see σ).η = update s.η s.x σ := rfl
theorem see_self (s : St) : s.see (s.η s.x) = s := by simp [St.see]

abbrev St.nx (s : St) (e : ℕ) : St := (s.see (kd e)).mv e
def TT (q : St → ℝ) : Module.End ℝ (St → ℝ) where
  toFun F s := av (q s) (1 - q s) fun e => F (s.nx e)
  map_add' _ _ := funext fun _ => av_add
  map_smul' _ _ := funext fun _ => av_mul
theorem TT_def (q F s) : TT q F s = av (q s) (1 - q s) fun e => F (s.nx e) := rfl

def Wk (q : St → ℝ) (K : ℕ) : Module.End ℝ (St → ℝ) := ∑ n ∈ range K, TT q ^ n
@[simp] theorem Wk_zero (q) : Wk q 0 = 0 := rfl
theorem TT_succ (q F) (n : ℕ) : (TT q ^ (n + 1)) F = TT q ((TT q ^ n) F) := by simp [pow_succ']
theorem Wk_succ (q K F s) : Wk q (K + 1) F s = TT q (Wk q K F) s + F s := by
  simp [Wk, sum_range_succ', TT_succ]

def Coin (q : St → ℝ) : Prop := ∀ s, 0 ≤ q s ∧ 0 ≤ 1 - q s
def fair (s : St) : ℝ := (1 + s.η s.x) / 2
theorem fair_coin : Coin fair := fun s => by unfold fair; /-> ⊢ 0 ≤ (1 + ↑(s.η s.x)) / 2 ∧ 0 ≤ 1 - (1 + ↑(s.η s.x)) / 2 -/ cases s.η s.x <;> norm_num

theorem TT_congr {q F G} {s : St} (h : ∀ e, F (s.nx e) = G (s.nx e)) : TT q F s = TT q G s := by simp only [TT_def, h]

theorem TT_le {q F p r} {s : St} (hq : Coin q) (hp : Super p r) (h : ∀ e, |F (s.nx e)| ≤ p e) : |TT q F s| ≤ r :=
  hp.abs (by simp only [abs_of_nonneg, hq s]; ring) h

theorem TT_abs {q F G} {s : St} (hq : Coin q) (h : ∀ s, |F s| ≤ G s) : |TT q F s| ≤ TT q G s :=
  (av_abs fun _ => h _).trans_eq (by simp only [abs_of_nonneg, hq s, TT_def])

theorem Wk_abs {q F G} (hq : Coin q) (h : ∀ s, |F s| ≤ G s) (K s) : |Wk q K F s| ≤ Wk q K G s := by
  induction K generalizing s with
  --> ⊢ |(Wk q 0) F s| ≤ (Wk q 0) G s
  | zero => simp
  --> ih : ∀ (s : St), |(Wk q K) F s| ≤ (Wk q K) G s  ⊢ |(Wk q (K + 1)) F s| ≤ (Wk q (K + 1)) G s
  | succ K ih => grw [Wk_succ, Wk_succ, abs_add_le, h, TT_abs hq ih]

structure St.Inv (R : ℕ) (s : St) : Prop where
  a : R ≤ s.m ∧ R < s.c ∧ s.x.1 ≤ s.m ∧ (s.x.1 < s.c → s.c = s.m + 1)
  b : ∀ u : Site, s.m < u.1 → s.η u = 0

theorem St.Inv.see {R s} (h : St.Inv R s) (σ) : (s.see σ).Inv R :=
  ⟨h.a, fun u hu => (update_of_ne (by rintro rfl; exact h.a.2.2.1.not_gt hu) ..).trans (h.b u hu)⟩
theorem St.Inv.mv {R s} (h : St.Inv R s) (e) : (s.mv e).Inv R :=
  ⟨by have := h.a; dsimp; omega, fun u hu => h.b u (by dsimp at hu; /-> hu : max s.m (s.x.1 + (jd e).1) < u.1  ⊢ s.m < u.1 -/ omega)⟩
theorem St.Inv.nx {R s} (h : St.Inv R s) (e) : (s.nx e).Inv R := (h.see _).mv e

def start (R : ℕ) : St := ⟨0, R, R + 1, 0⟩
theorem start_inv (R) : (start R).Inv R := ⟨by simp [start], fun _ _ => rfl⟩

theorem Wk_congr {q F G R} (h : ∀ s : St, s.Inv R → F s = G s) (K) {s : St} (hs : s.Inv R) : Wk q K F s = Wk q K G s := by
  induction K generalizing s with
  --> ⊢ (Wk q 0) F s = (Wk q 0) G s
  | zero => simp
  --> ih : ∀ {s : St}, St.Inv R s → (Wk q K) F s = (Wk q K) G s  ⊢ (Wk q (K + 1)) F s = (Wk q (K + 1)) G s
  | succ K ih => rw [Wk_succ, Wk_succ, h s hs, TT_congr fun e => ih (hs.nx e)]

/-- The first step, without a look: half the difference of the two kinds for `a = -1`, and their mean for `a = 1`. -/
def dl (a : ℝ) (R : ℕ) : (St → ℝ) →ₗ[ℝ] ℝ where
  toFun F := av (1 / 2) (a / 2) fun e => F ((start R).mv e)
  map_add' _ _ := av_add
  map_smul' _ _ := av_mul
theorem dl_def (a R F) : dl a R F = av (1 / 2) (a / 2) fun e => F ((start R).mv e) := rfl
theorem dl_abs {R F G} (h : ∀ s : St, s.Inv R → |F s| ≤ G s) : |dl (-1) R F| ≤ dl 1 R G :=
  (av_abs fun e => h _ ((start_inv R).mv e)).trans_eq (by norm_num [dl_def, abs_div])

def theta (s : St) : ℝ := 1.02 ^ (s.m - s.x.1 - 8 * max 0 (s.x.1 - s.c + 1))

theorem theta_super {R} {s : St} (h : s.Inv R) : Super (fun e => theta (s.mv e)) (theta s * 0.99) := by
  have := h.a
  --> this : ↑R ≤ s.m ∧ ↑R < s.c ∧ s.x.1 ≤ s.m ∧ (s.x.1 < s.c → s.c = s.m + 1)
  by_cases c : s.x.1 < s.c
  --> c : s.x.1 < s.c
  · refine .zpow (fun e => -(jd e).1) (by decide +kernel) fun e => ?_
    --> e : ℕ
    --> ⊢ (s.mv e).m - (s.mv e).x.1 - 8 * max 0 ((s.mv e).x.1 - (s.mv e).c + 1) ≤ s.m - s.x.1 - 8 * max 0 (s.x.1 - s.c + 1) + -(jd e).1
    dsimp; have := jd_le e; /-> this : -9 ≤ (jd e).1 ∧ (jd e).1 ≤ 8 ∧ -4 ≤ (jd e).2 ∧ (jd e).2 ≤ 4  ⊢ max s.m (s.x.1 + (jd e).1) - (s.x.1 + (jd e).1) - 8 * max 0 ((s.x.1 + (jd e).1 - if s.x.1 + (jd e).1 < s.c then s.m + 1 else if s.x.1 < s.c then s.x.1 + (jd e).1 else s.c) + 1) ≤ … -/ omega
  --> c : ¬s.x.1 < s.c
  · refine .zpow (fun e => max (-8 * (jd e).1) (-9 * (jd e).1)) (by decide +kernel) fun e => ?_
    --> e : ℕ
    --> ⊢ (s.mv e).m - (s.mv e).x.1 - 8 * max 0 ((s.mv e).x.1 - (s.mv e).c + 1) ≤ s.m - s.x.1 - 8 * max 0 (s.x.1 - s.c + 1) + max (-8 * (jd e).1) (-9 * (jd e).1)
    dsimp; /-> ⊢ max s.m (s.x.1 + (jd e).1) - (s.x.1 + (jd e).1) - 8 * max 0 ((s.x.1 + (jd e).1 - if s.x.1 + (jd e).1 < s.c then s.m + 1 else if s.x.1 < s.c then s.x.1 + (jd e).1 else s.c) + 1) ≤ … -/ omega

def Geo (w : ℕ → ℝ) : Prop := ∃ C, ∀ n, |w n| ≤ C * 0.99 ^ n

theorem decay {R} (R' : ℕ) {F : St → ℝ} {B} (hB : ∀ s, |F s| ≤ B) (h0 : ∀ s : St, s.c ≤ s.x.1 - R' → F s = 0) {s : St}
    (hs : s.Inv R) (n : ℕ) : |(TT fair ^ n) F s| ≤ B * 1.02 ^ (8 * R' : ℤ) * theta s * 0.99 ^ n := by
  have B0 := (abs_nonneg _).trans (hB s)
  --> B0 : 0 ≤ B
  rw [mul_right_comm]
  --> ⊢ |(TT fair ^ n) F s| ≤ B * 1.02 ^ (8 * ↑R') * 0.99 ^ n * theta s
  induction n generalizing s with
  | zero =>
    --> ⊢ |(TT fair ^ 0) F s| ≤ B * 1.02 ^ (8 * ↑R') * 0.99 ^ 0 * theta s
    by_cases c : s.c ≤ s.x.1 - R'
    --> c : s.c ≤ s.x.1 - ↑R'
    · simp only [pow_zero, Module.End.one_apply, h0 s c, abs_zero, theta]; /-> ⊢ 0 ≤ B * 1.02 ^ (8 * ↑R') * 1 * 1.02 ^ (s.m - s.x.1 - 8 * max 0 (s.x.1 - s.c + 1)) -/ positivity
    --> c : ¬s.c ≤ s.x.1 - ↑R'
    rw [pow_zero, pow_zero, mul_one, mul_assoc, theta, ← zpow_add₀ (by norm_num)]
    --> ⊢ |1 F s| ≤ B * 1.02 ^ (8 * ↑R' + (s.m - s.x.1 - 8 * max 0 (s.x.1 - s.c + 1)))
    exact (hB s).trans (le_mul_of_one_le_right B0 (one_le_zpow₀ (by norm_num) (by have := hs.a; /-> this : ↑R ≤ s.m ∧ ↑R < s.c ∧ s.x.1 ≤ s.m ∧ (s.x.1 < s.c → s.c = s.m + 1)  ⊢ 0 ≤ 8 * ↑R' + (s.m - s.x.1 - 8 * max 0 (s.x.1 - s.c + 1)) -/ omega)))
  | succ n ih =>
    --> ih : ∀ {s : St}, St.Inv R s → |(TT fair ^ n) F s| ≤ B * 1.02 ^ (8 * ↑R') * 0.99 ^ n * theta s
    --> ⊢ |(TT fair ^ (n + 1)) F s| ≤ B * 1.02 ^ (8 * ↑R') * 0.99 ^ (n + 1) * theta s
    simp only [TT_succ]
    --> ⊢ |(TT fair) ((TT fair ^ n) F) s| ≤ B * 1.02 ^ (8 * ↑R') * 0.99 ^ (n + 1) * theta s
    exact (TT_le fair_coin ((theta_super hs).mul (by positivity)) fun e => ih (hs.nx e)).trans_eq (by ring)

theorem TT_bd {F B} (h : ∀ s, |F s| ≤ B) (s) : |TT fair F s| ≤ B := TT_le fair_coin .const fun _ => h _

def obs (f g : V) (s : St) : ℝ := ip s.η f (mp (tr s.x) g)

theorem obs_bd (f g) : ∃ B, ∀ s, |obs f g s| ≤ B := by
  obtain ⟨a, ha⟩ := lin_bd f
  --> a : ℝ;  ha : ∀ (F : FS → ℝ) (B : ℝ), (∀ (S : FS), |F S| ≤ B) → |(lin F) f| ≤ a * B
  obtain ⟨b, hb⟩ := lin_bd g
  --> b : ℝ;  hb : ∀ (F : FS → ℝ) (B : ℝ), (∀ (S : FS), |F S| ≤ B) → |(lin F) g| ≤ b * B
  exact ⟨b * (a * 1), fun s => by rw [obs, ip, lin_mp]; /-> s : St  ⊢ |(lin fun S => (lin fun T => chi s.η (symmDiff T (tr s.x S))) f) g| ≤ b * (a * 1) -/ exact hb _ _ fun _ => ha _ _ fun _ => chi_abs ..⟩

theorem TT_obs (f g) (n : ℕ) : (TT fair ^ n) (obs f g) = obs f ((PJ ^ n) g) := by
  induction n with
  --> ⊢ (TT fair ^ 0) (obs f g) = obs f ((PJ ^ 0) g)
  | zero => rfl
  | succ n ih =>
    --> ih : (TT fair ^ n) (obs f g) = obs f ((PJ ^ n) g)
    --> ⊢ (TT fair ^ (n + 1)) (obs f g) = obs f ((PJ ^ (n + 1)) g)
    ext s
    --> s : St  ⊢ (TT fair ^ (n + 1)) (obs f g) s = obs f ((PJ ^ (n + 1)) g) s
    rw [TT_succ, ih, pow_succ', Module.End.mul_apply]
    --> ⊢ (TT fair) (obs f ((PJ ^ n) g)) s = obs f (PJ ((PJ ^ n) g)) s
    generalize (PJ ^ n) g = h
    --> h : V  ⊢ (TT fair) (obs f h) s = obs f (PJ h) s
    rw [obs, ip_avg s.η s.x]
    --> ⊢ (TT fair) (obs f h) s = (1 + ↑(s.η s.x)) / 2 * (ip (update s.η s.x 1) f) ((mp (tr s.x)) (PJ h)) + (1 - (1 + ↑(s.η s.x)) / 2) * (ip (update s.η s.x (-1)) f) ((mp (tr s.x)) (PJ h))
    simp +contextual [TT_def, obs, PJ, DJ, sh_tg, ip_AV, ip_tg, fair, av_eq, kd, ← mem_range]
    simp; ring

theorem obs_PP (f g) (s : St) {a b : ℝ} (h : ∀ σ e, |ip (s.see σ).η f (mp (tr (s.x + st e)) g)| ≤ a * 1.02 ^ (-(st e).1) + b) (h0 : 0 ≤ a) :
    |obs f (PP g) s| ≤ a * 0.99 + b := by
  have k (σ) (n : σ ≠ 0) : |ip (update s.η s.x σ) f (mp (tr s.x) (PP g))| ≤ a * 0.99 + b := by
    have A := h σ 0; have B := h σ 1; have C := h σ 2; have D := h σ 3
    --> A : |(ip (s.see σ).η f) ((mp (tr (s.x + st 0))) g)| ≤ a * 1.02 ^ (-(st 0).1) + b
    --> B : |(ip (s.see σ).η f) ((mp (tr (s.x + st 1))) g)| ≤ a * 1.02 ^ (-(st 1).1) + b
    --> C : |(ip (s.see σ).η f) ((mp (tr (s.x + st 2))) g)| ≤ a * 1.02 ^ (-(st 2).1) + b
    --> D : |(ip (s.see σ).η f) ((mp (tr (s.x + st 3))) g)| ≤ a * 1.02 ^ (-(st 3).1) + b
    norm_num [abs_le, st] at A B C D
    --> A : -b ≤ (ip (update s.η s.x σ) f) ((mp (tr (s.x + (1, 0)))) g) + a * (50 / 51) ∧ (ip (update s.η s.x σ) f) ((mp (tr (s.x + (1, 0)))) g) ≤ a * (50 / 51) + b
    --> B : -b ≤ (ip (update s.η s.x σ) f) ((mp (tr (s.x + (-1, 0)))) g) + a * (51 / 50) ∧ (ip (update s.η s.x σ) f) ((mp (tr (s.x + (-1, 0)))) g) ≤ a * (51 / 50) + b
    --> C : -b ≤ (ip (update s.η s.x σ) f) ((mp (tr (s.x + (2, 1)))) g) + a * (2500 / 2601) ∧ (ip (update s.η s.x σ) f) ((mp (tr (s.x + (2, 1)))) g) ≤ a * (2500 / 2601) + b
    --> D : -b ≤ (ip (update s.η s.x σ) f) ((mp (tr (s.x + (-2, -1)))) g) + a * (2601 / 2500) ∧ (ip (update s.η s.x σ) f) ((mp (tr (s.x + (-2, -1)))) g) ≤ a * (2601 / 2500) + b
    simp [PP, Pb, DD, sh_tg, sh_sh, ip_tg, n, abs_le, st]
    cases σ <;> simp at n A B C D ⊢ <;> constructor <;> linarith
  obtain ⟨p, q⟩ := fair_coin s
  --> p : 0 ≤ fair s;  q : 0 ≤ 1 - fair s
  grw [obs, ip_avg s.η s.x, ← fair, abs_add_le, abs_mul, abs_mul, k _ (by simp), k _ (by simp), abs_of_nonneg p, abs_of_nonneg q]; /-> ⊢ fair s * (a * 0.99 + b) + (1 - fair s) * (a * 0.99 + b) ≤ a * 0.99 + b -/ linarith

/-- The original walk does not fall far below its record. -/
theorem PP_tight {g : V} {a : ℝ} (h0 : 0 ≤ a) (h : ∀ s : St, s.Inv 0 → s.c = s.m + 1 → |obs one g s| ≤ a * theta s) (n : ℕ) :
    ∀ s : St, s.Inv 0 → s.c = s.m + 1 → |obs one ((PP ^ n) g) s| ≤ a * 0.99 ^ n * 1.02 ^ (s.m - s.x.1) + 100 * a * (1 - 0.99 ^ n) := by
  induction n with
  --> ⊢ ∀ (s : St), St.Inv 0 s → s.c = s.m + 1 → |obs one ((PP ^ 0) g) s| ≤ a * 0.99 ^ 0 * 1.02 ^ (s.m - s.x.1) + 100 * a * (1 - 0.99 ^ 0)
  | zero => intro s i c; /-> s : St;  i : St.Inv 0 s;  c : s.c = s.m + 1 -/ simpa [theta, show s.x.1 - s.c + 1 ≤ 0 by have := i.a; omega] using h s i c
  | succ n ih =>
    --> ih : ∀ (s : St), St.Inv 0 s → s.c = s.m + 1 → |obs one ((PP ^ n) g) s| ≤ a * 0.99 ^ n * 1.02 ^ (s.m - s.x.1) + 100 * a * (1 - 0.99 ^ n)
    --> ⊢ ∀ (s : St), St.Inv 0 s → s.c = s.m + 1 → |obs one ((PP ^ (n + 1)) g) s| ≤ a * 0.99 ^ (n + 1) * 1.02 ^ (s.m - s.x.1) + 100 * a * (1 - 0.99 ^ (n + 1))
    intro s i c; have := i.a
    --> s : St;  i : St.Inv 0 s;  c : s.c = s.m + 1
    --> this : ↑0 ≤ s.m ∧ ↑0 < s.c ∧ s.x.1 ≤ s.m ∧ (s.x.1 < s.c → s.c = s.m + 1)
    rw [pow_succ']
    --> ⊢ |obs one ((PP * PP ^ n) g) s| ≤ a * 0.99 ^ (n + 1) * 1.02 ^ (s.m - s.x.1) + 100 * a * (1 - 0.99 ^ (n + 1))
    refine (obs_PP (a := a * 0.99 ^ n * 1.02 ^ (s.m - s.x.1)) (b := 100 * a * (1 - 0.99 ^ (n + 1))) _ _ s (fun σ e => ?_) (by positivity)).trans_eq (by ring)
    --> σ : SignType;  e : ℕ
    --> ⊢ |(ip (s.see σ).η one) ((mp (tr (s.x + st e))) ((PP ^ n) g))| ≤ a * 0.99 ^ n * 1.02 ^ (s.m - s.x.1) * 1.02 ^ (-(st e).1) + 100 * a * (1 - 0.99 ^ (n + 1))
    refine (ih ⟨s.x + st e, max s.m (s.x.1 + (st e).1), max s.m (s.x.1 + (st e).1) + 1, _⟩ ⟨by dsimp; omega, fun u l => (i.see σ).b u (by dsimp at l ⊢; omega)⟩ rfl).trans ?_
    --> ⊢ a * 0.99 ^ n * 1.02 ^ ({ x := s.x + st e, m := max s.m (s.x.1 + (st e).1), c := max s.m (s.x.1 + (st e).1) + 1, η := (s.see σ).4 }.m - { x := s.x + st e, m := max s.m (s.x.1 + (st e).1), c := max s.m (s.x.1 + (st e).1) + 1, η := (s.see σ).4 }.x.1) + 100 * a * (1 - 0.99 ^ n) ≤ …
    have : (1.02 : ℝ) ^ (max s.m (s.x.1 + (st e).1) - (s.x + st e).1) ≤ 1.02 ^ (s.m - s.x.1 + -(st e).1) + 1 := by
      rw [max_def]; split; simp; positivity; /-> h✝ : ¬s.m ≤ s.x.1 + (st e).1  ⊢ 1.02 ^ (s.m - (s.x + st e).1) ≤ 1.02 ^ (s.m - s.x.1 + -(st e).1) + 1 -/ simp [← sub_sub, ← sub_eq_add_neg]
    dsimp only; grw [this, zpow_add₀ (by norm_num)]; apply le_of_eq; /-> ⊢ a * 0.99 ^ n * (1.02 ^ (s.m - s.x.1) * 1.02 ^ (-(st e).1) + 1) + 100 * a * (1 - 0.99 ^ n) = … -/ ring

end W
end
end

section -- W.Arith


/-! How the program stores logarithms, signed numbers and sites. -/
noncomputable section
namespace W
open Finset Function Prog Eqs

notation "P16" => 65536
notation "P32" => 4294967296
notation "P40" => 1099511627776
notation "P20" => 1048576
notation "P26" => 67108864
notation "UNIT" => 4202504
notation "OFF" => 36028797018963968
notation "MAXN" => 18446744073709551615
notation "OO" => 2147516416
notation "OL" => 32768
notation "B₀" => 524288

@[irreducible] def bp (n : ℤ) : ℝ := Real.exp (Real.log 2 / 256) ^ n
theorem base_gt : 1 < Real.exp (Real.log 2 / 256) := Real.one_lt_exp_iff.2 (by positivity)
theorem bp_pos (n) : 0 < bp n := by unfold bp; /-> ⊢ 0 < Real.exp (Real.log 2 / 256) ^ n -/ positivity
theorem bp_add (a b) : bp (a + b) = bp a * bp b := by unfold bp; /-> ⊢ Real.exp (Real.log 2 / 256) ^ (a + b) = Real.exp (Real.log 2 / 256) ^ a * Real.exp (Real.log 2 / 256) ^ b -/ exact zpow_add₀ (by norm_num) ..
theorem bp_sub (a b) : bp (a - b) = bp a / bp b := by unfold bp; /-> ⊢ Real.exp (Real.log 2 / 256) ^ (a - b) = Real.exp (Real.log 2 / 256) ^ a / Real.exp (Real.log 2 / 256) ^ b -/ exact zpow_sub₀ (by norm_num) ..
@[simp] theorem bp_zero : bp 0 = 1 := by simp [bp]
@[gcongr] theorem bp_le {a b} (h : a ≤ b) : bp a ≤ bp b := by unfold bp; /-> ⊢ Real.exp (Real.log 2 / 256) ^ a ≤ Real.exp (Real.log 2 / 256) ^ b -/ exact zpow_le_zpow_right₀ base_gt.le h
theorem bp_nat (n : ℕ) : bp n = Real.exp (Real.log 2 * n / 256) := by rw [bp, zpow_natCast, ← Real.exp_nat_mul]; /-> ⊢ Real.exp (↑n * (Real.log 2 / 256)) = Real.exp (Real.log 2 * ↑n / 256) -/ ring_nf
theorem bp_two (n : ℕ) : 2 ^ n = bp (256 * n : ℕ) := by
  rw [bp_nat, ← Real.rpow_natCast, Real.rpow_def_of_pos two_pos]; push_cast; /-> ⊢ Real.exp (Real.log 2 * ↑n) = Real.exp (Real.log 2 * (256 * ↑n) / 256) -/ ring_nf
theorem bp_shift (n : ℕ) (a b : ℤ) (h : a + 256 * n ≤ b := by omega) : bp a * 2 ^ n ≤ bp b := by rw [bp_two, ← bp_add]; /-> ⊢ bp (a + ↑(256 * n)) ≤ bp b -/ exact bp_le h
theorem bp_eq (c a b) (h : c = a + b := by omega) : bp c = bp a * bp b := h ▸ bp_add a b
theorem bp_one {a} (h : a ≤ 0) : bp a ≤ 1 := bp_zero ▸ bp_le h

open Qq in
@[positivity bp _] def evalBp : Mathlib.Meta.Positivity.PositivityExt where eval {u α} _ p e := match p with
  | none => pure .none
  | some _ => do
    match u, α, e with
    | 0, ~q(ℝ), ~q(bp $a) => assertInstancesCommute; pure (.positive q(bp_pos $a))
    | _, _, _ => throwError "not bp"

theorem ite_zero {p : Prop} [Decidable p] {a : ℕ} (h : (if p then a else 1) = 0) : p ∧ a = 0 := by split at h <;> simp_all
theorem sum_zero {n} {f : ℕ → ℕ} (h : ∑ i ∈ range n, f i = 0) {i} (hi : i < n) : f i = 0 := sum_eq_zero_iff.1 h i (mem_range.2 hi)

def wt (k b : ℕ) : ℝ := k * bp (b - B₀)
theorem wt_nonneg (k b) : 0 ≤ wt k b := by unfold wt; /-> ⊢ 0 ≤ ↑k * bp (↑b - 524288) -/ positivity

irreducible_def cd (u : Site) : ℕ := (OO + P16 * u.1 + u.2).toNat
def Bd (B : ℕ) (u : Site) : Prop := -B ≤ u.1 ∧ u.1 ≤ B ∧ -B ≤ u.2 ∧ u.2 ≤ B

macro "site" h:(colGt ident)* : tactic => `(tactic| ((try simp only [cd_def, Bd, Prod.fst_add, Prod.snd_add, Prod.fst_sub, Prod.snd_sub,
  Prod.fst_neg, Prod.snd_neg, Prod.fst_zero, Prod.snd_zero, Prod.ext_iff, ne_eq] at $[$h:ident]* ⊢) <;> omega))

section
variable {A B : ℕ} {u w : Site}
theorem cd_zero : cd 0 = OO := by site
theorem Bd.zero : Bd A 0 := by site
theorem Bd.mono (h : Bd A u) (e : A ≤ B := by omega) : Bd B u := by site h
theorem Bd.neg (h : Bd A u) : Bd A (-u) := by site h
theorem Bd.lt (h : Bd A u) (e : A ≤ 30000 := by omega) : 1 < cd u ∧ cd u < P32 := by site h
theorem Bd.lev (h : Bd A u) (e : A ≤ 30000 := by omega) : (cd u / P16 : ℕ) = u.1 + OL := by site h
theorem Bd.lat (h : Bd A u) (e : A ≤ 30000 := by omega) : (cd u % P16 : ℕ) = u.2 + OL := by site h
theorem Bd.inj (h : Bd A u) (k : Bd B w) (e : A + B ≤ 30000 := by omega) : cd u = cd w ↔ u = w := by site h k
theorem Bd.inj0 (h : Bd A u) (e : A ≤ 30000 := by omega) : cd u = OO ↔ u = 0 := by site h
theorem Bd.cadd (h : Bd A u) (k : Bd B w) (e : A + B ≤ 30000 := by omega) : cd u + cd w - OO = cd (u + w) := by site h k
theorem Bd.csub (h : Bd A u) (k : Bd B w) (e : A + B ≤ 30000 := by omega) : cd u + OO - cd w = cd (u - w) := by site h k
theorem Bd.cneg (h : Bd A u) (e : A ≤ 30000 := by omega) : 4295032832 - cd u = cd (-u) := by site h
theorem Bd.add (h : Bd A u) (k : Bd B w) : Bd (A + B) (u + w) := by site h k
theorem Bd.sub (h : Bd A u) (k : Bd B w) : Bd (A + B) (u - w) := by site h k
theorem jd_bd (e) : Bd 9 (jd e) := by have := jd_le e; /-> this : -9 ≤ (jd e).1 ∧ (jd e).1 ≤ 8 ∧ -4 ≤ (jd e).2 ∧ (jd e).2 ≤ 4 -/ site
end

def ZB (z : Site) : Prop := -160 ≤ z.1 ∧ z.1 ≤ 180 ∧ -100 ≤ z.2 ∧ z.2 ≤ 126
theorem ZB.bd {z} (h : ZB z) : Bd 180 z := by unfold ZB at h; /-> h : -160 ≤ z.1 ∧ z.1 ≤ 180 ∧ -100 ≤ z.2 ∧ z.2 ≤ 126 -/ site

def Enc (a : ℕ) (x : ℝ) (n : ℕ := 1) : Prop := MAXN < a ∨ a = n * OFF + x
theorem Enc.zero : Enc OFF 0 := by simp [Enc]
theorem Enc.add {a b x y m n} (h : Enc a x m) (k : Enc b y n) : Enc (a + b) (x + y) (m + n) := by
  obtain h | h := h; /-> h : 18446744073709551615 < a -/ exact .inl (by omega)
  --> h : ↑a = ↑m * 36028797018963968 + x
  obtain k | k := k; /-> k : 18446744073709551615 < b -/ exact .inl (by omega)
  --> k : ↑b = ↑n * 36028797018963968 + y
  right; push_cast; /-> ⊢ ↑a + ↑b = (↑m + ↑n) * 36028797018963968 + (x + y) -/ linarith
theorem Enc.eq {a x} (h : Enc a x) (k : ¬ MAXN < a) : x = a - OFF := by simp [h.resolve_left k]
theorem Enc.cast {a x y n} (h : Enc a x n) (k : x = y) : Enc a y n := k ▸ h

variable [Prog]

/-- Entry `j` of the row `r`. -/
def rv (r j : ℕ) : ℝ := wt (inc (r % P26 + j)) (r / P26)
theorem rv_nonneg (r j) : 0 ≤ rv r j := wt_nonneg ..

open Qq in
@[positivity wt _ _, rv _ _] def evalWt : Mathlib.Meta.Positivity.PositivityExt where eval {u α} _ p e := match p with
  | none => pure .none
  | some _ => do
    match u, α, e with
    | 0, ~q(ℝ), ~q(wt $a $b) => assertInstancesCommute; pure (.nonnegative q(wt_nonneg $a $b))
    | 0, ~q(ℝ), ~q(@rv $i $a $b) => assertInstancesCommute; pure (.nonnegative q(@rv_nonneg $i $a $b))
    | _, _, _ => throwError "not wt"

variable [Eqs]

theorem csub_enc {a b : ℕ} {x} (h : MAXN < a ∨ a < b ∨ (a : ℝ) - b = OFF + x) : Enc (csub a b) x := by
  rw [csub_eq]; split_ifs with c
  --> c : b ≤ a ∧ a ≤ 18446744073709551615  ⊢ Enc (a - b) x
  · right; /-> ⊢ ↑(a - b) = ↑1 * 36028797018963968 + x -/ simp [c.1, (h.resolve_left (by omega)).resolve_left (by omega)]
  --> c : ¬(b ≤ a ∧ a ≤ 18446744073709551615)  ⊢ Enc (18446744073709551615 + max a 1) x
  · left; /-> ⊢ 18446744073709551615 < 18446744073709551615 + max a 1 -/ omega
theorem Enc.plus {a b x y} (h : Enc a x) (k : Enc b y) : Enc (csub (a + b) OFF) (x + y) :=
  csub_enc ((h.add k).imp id fun h => .inr (by rw [h]; norm_num; /-> ⊢ 72057594037927936 + (x + y) - 36028797018963968 = 36028797018963968 + (x + y) -/ ring))
theorem Enc.neg {a x} (h : Enc a x) : Enc (neg a) (-x) := by
  rw [neg_eq]; /-> ⊢ Enc (csub 72057594037927936 a) (-x) -/ exact csub_enc (.inr (h.imp (by omega) fun h => by rw [h]; norm_num; /-> h : ↑a = ↑1 * 36028797018963968 + x  ⊢ 72057594037927936 - (36028797018963968 + x) = 36028797018963968 + -x -/ ring))

theorem mag_spec (a : ℕ) : (a : ℝ) - OFF = (-1) ^ (if a < OFF then 1 else 0) * mag a := by
  rw [mag_eq, Nat.cast_sub min_le_max, max_def_lt, min_def_lt]; /-> ⊢ ↑a - 36028797018963968 = … * (↑(if a < 36028797018963968 then 36028797018963968 else a) - ↑(if a < 36028797018963968 then a else 36028797018963968)) -/ split <;> simp
theorem mag_sq (a : ℕ) : ((a : ℝ) - OFF) ^ 2 = mag a ^ 2 := by rw [mag_spec]; /-> ⊢ (((-1) ^ if a < 36028797018963968 then 1 else 0) * ↑(mag a)) ^ 2 = ↑(mag a) ^ 2 -/ split <;> simp
theorem odd_spec (a b sg : ℕ) : (-1) ^ sg * (((a : ℝ) - OFF) * (b - OFF)) = (if odd a b sg = 0 then 1 else -1) * (mag a * mag b) := by
  rw [mag_spec, mag_spec, odd_eq]; simp only [← Nat.even_iff, ← neg_one_pow_eq_ite]; /-> ⊢ (-1) ^ sg * (((-1) ^ if a < 36028797018963968 then 1 else 0) * ↑(mag a) * (((-1) ^ if b < 36028797018963968 then 1 else 0) * ↑(mag b))) = (-1) ^ (((if a < 36028797018963968 then 1 else 0) + if b < 36028797018963968 then 1 else 0) + sg) * (↑(mag a) * ↑(mag b)) -/ ring

theorem rp_spec (i : ℕ) : rp i = bp (i - B₀) := by
  rw [rp_eq, frac_eq, ← bp_nat, bp_two, bp_two, ← bp_add, ← bp_sub]; /-> ⊢ bp (↑(256 * (i / 256)) + ↑(i % 256) - ↑(256 * 2048)) = bp (↑i - 524288) -/ exact congrArg bp (by omega)
theorem pw_le {i : ℕ} (a : ℤ) (h : i < 16000 ∧ (i = 0 ∨ i - 256 ≤ a) := by omega) : pw i ≤ bp a := by
  have p := (a_pw i h.1).1
  --> p : ↑(pw i) ≤ rp (i + 524032)
  rw [rp_spec] at p
  --> p : ↑(pw i) ≤ bp (↑(i + 524032) - 524288)
  obtain z | l := h.2; swap; /-> l : ↑i - 256 ≤ a -/ exact p.trans (bp_le (by omega))
  --> z : i = 0
  rw [show pw i = 0 by rw [← Nat.cast_lt_one (α := ℝ)]; linarith [bp_shift 1 ((i + 524032 : ℕ) - B₀) 0, bp_zero]]; simp; /-> ⊢ 0 ≤ bp a -/ positivity
theorem pwu_ge (i : ℕ) : bp (i - 256) ≤ pwu i := by
  rw [pwu_eq]; split
  --> h✝ : i < 16000  ⊢ bp (↑i - 256) ≤ ↑(pw i + 1)
  · grw [← (a_pw i ‹_›).2, rp_spec]; /-> ⊢ bp (↑i - 256) ≤ bp (↑(i + 524032) - 524288) -/ exact bp_le (by omega)
  --> h✝ : ¬i < 16000  ⊢ bp (↑i - 256) ≤ ↑(2 ^ i)
  push_cast; rw [bp_two]; /-> ⊢ bp (↑i - 256) ≤ bp ↑(256 * i) -/ exact bp_le (by omega)
theorem div_up (a b : ℕ) : (a : ℝ) / b < (a / b : ℕ) + 1 := Nat.floor_div_eq_div (K := ℝ) a b ▸ Nat.lt_floor_add_one _
theorem upr_ge (k x : ℕ) (a : ℤ) (n : ℕ := 0) (h : a + 256 * n ≤ x - B₀ := by omega) : k * bp a * 2 ^ n ≤ upr k x := by
  grw [upr_eq, Nat.cast_succ, ← div_up, Nat.cast_mul, ← pwu_ge, ← bp_shift (n + 24) a ((x - 517888 : ℕ) - 256)]; apply le_of_eq; push_cast; /-> ⊢ ↑k * bp a * 2 ^ n = ↑k * (bp a * 2 ^ (n + 24)) / 16777216 -/ ring
theorem lg_ge (x : ℕ) : x ≤ bp (lg x) := by
  simp only [lg_eq]; split_ifs with h
  --> h : lgh x < 15000 ∧ x ≤ pw (lgh x + 256)  ⊢ ↑x ≤ bp ↑(lgh x)
  · grw [← pw_le (i := lgh x + 256) (lgh x)]; /-> ⊢ ↑x ≤ ↑(pw (lgh x + 256)) -/ exact mod_cast h.2
  --> h : ¬(lgh x < 15000 ∧ x ≤ pw (lgh x + 256))  ⊢ ↑x ≤ bp ↑(256 * x)
  rw [← bp_two]; /-> ⊢ ↑x ≤ 2 ^ x -/ exact mod_cast Nat.lt_two_pow_self.le
theorem lg_spec (x : ℕ) : (x : ℝ) ^ 2 ≤ bp (2 * lg x) := by grw [lg_ge, two_mul, bp_add, sq]
theorem plus_spec (a b : ℕ) : bp (a - B₀) + bp (b - B₀) ≤ bp (plus a b - B₀) := by
  wlog h : b ≤ a
  --> this : ∀ [inst : Prog] [Eqs] (a b : ℕ), b ≤ a → bp (↑a - 524288) + bp (↑b - 524288) ≤ bp (↑(plus a b) - 524288)
  --> h : ¬b ≤ a
  · simpa [plus_eq, add_comm, max_comm] using this b a (by omega)
  --> h : b ≤ a
  have l := a_lad (min (a - b + (b - a)) 2047) (by omega)
  --> l : 1 + rp (524288 - min (a - b + (b - a)) 2047) ≤ rp (524288 + lad (min (a - b + (b - a)) 2047))
  rw [plus_eq, max_eq_left h]; generalize e : min _ 2047 = i at *
  --> i : ℕ;  e : min (a - b + (b - a)) 2047 = i;  l : 1 + rp (524288 - i) ≤ rp (524288 + lad i)
  --> ⊢ bp (↑a - 524288) + bp (↑b - 524288) ≤ bp (↑(a + lad i) - 524288)
  rw [rp_spec, rp_spec] at l
  --> l : 1 + bp (↑(524288 - i) - 524288) ≤ bp (↑(524288 + lad i) - 524288)
  grw [bp_eq ((a + lad i : ℕ) - B₀) (a - B₀) ((B₀ + lad i : ℕ) - B₀), ← l, mul_one_add, ← bp_add]; gcongr 2; /-> ⊢ ↑b - 524288 ≤ ↑a - 524288 + (↑(524288 - i) - 524288) -/ omega

theorem jw_spec {j} (h : j < 96) : jw j / P32 = jq j ∧ jw j % P32 = cd (jd j) ∧ 0 < jq j := by
  have a := a_jump
  rw [cd_def]; revert j; simp only [Nat.forall_lt_succ_right, a, Nat.not_lt_zero, false_imp_iff, implies_true]
  repeat refine ⟨?_, by decide +kernel⟩
  --> ⊢ True
  trivial

theorem cum_add (a j) : cum (a + j) = cum a + ∑ i ∈ range j, inc (a + i) := by
  induction j with
  --> ⊢ cum (a + 0) = cum a + ∑ i ∈ range 0, inc (a + i)
  | zero => rfl
  --> ih : cum (a + j) = cum a + ∑ i ∈ range j, inc (a + i)
  --> ⊢ cum (a + (j + 1)) = cum a + ∑ i ∈ range (j + 1), inc (a + i)
  | succ j ih => rw [cum_eq]; /-> ⊢ (if a + (j + 1) = 0 then 0 else cum (a + (j + 1) - 1) + inc (a + (j + 1) - 1)) = … -/ simp [← add_assoc, ih, sum_range_succ]
theorem bit_spec (w j) : bit w j = w / P26 * inc (w % P26 + j) := by simp [bit_eq, cum_add _ 1]
theorem mass_zero (w) : mass w 0 = 0 := by simp [mass_eq, pre_eq]
theorem mass_succ (w j) : mass w (j + 1) = mass w j + bit w j := by simp [mass_eq, pre_eq, cum_add, bit_spec, sum_range_succ, mul_add]
theorem row_split (a r) : (a * P26 + r % P26) / P26 = a ∧ (a * P26 + r % P26) % P26 = r % P26 := by omega
theorem comp_spec (k b r j) : wt k b * rv r j * 2 ^ 18 ≤ bit (Prog.comp k b r) j := by
  simp only [bit_spec, comp_eq, row_split]
  --> ⊢ wt k b * rv r j * 2 ^ 18 ≤ ↑(upr k (b + r / 67108864 - 519680) * inc (r % 67108864 + j))
  grw [Nat.cast_mul, ← upr_ge k (b + r / P26 - 519680) (b - B₀ + ((r / P26 : ℕ) - B₀)) 18, bp_add, rv, wt, wt]; apply le_of_eq; /-> ⊢ ↑k * bp (↑b - 524288) * (↑(inc (r % 67108864 + j)) * bp (↑(r / 67108864) - 524288)) * 2 ^ 18 = ↑k * (bp (↑b - 524288) * bp (↑(r / 67108864) - 524288)) * 2 ^ 18 * ↑(inc (r % 67108864 + j)) -/ ring
theorem lift_spec (r x j : ℕ) : bp (x - B₀) * rv r j ≤ rv (lift r x) j := by
  simp only [rv, lift_eq, row_split, wt]; rw [mul_left_comm, ← bp_add]; gcongr 2; /-> ⊢ ↑x - 524288 + (↑(r / 67108864) - 524288) ≤ ↑(r / 67108864 + x - 524288) - 524288 -/ omega
theorem rlog_spec (r n) : ∑ j ∈ range n, rv r j ≤ bp (rlog r n - B₀) := by
  simp only [rv, wt, ← sum_mul, ← Nat.cast_sum, rlog_eq, pre_eq, cum_add, Nat.add_sub_cancel_left]
  --> ⊢ ↑(∑ x ∈ range n, inc (r % 67108864 + x)) * bp (↑(r / 67108864) - 524288) ≤ bp (↑(r / 67108864 + lg (∑ x ∈ range n, inc (r % 67108864 + x))) - 524288)
  grw [lg_ge, ← bp_add]; /-> ⊢ bp (↑(lg …) + (↑(r / 67108864) - 524288)) ≤ … -/ exact bp_le (by omega)
theorem upr_row (q x l) : wt q x ≤ wt (upr q (x + B₀ - l)) l := by
  grw [wt, wt, ← upr_ge q (x + B₀ - l) (x - l), bp_eq (x - B₀) (x - l) (l - B₀)]; /-> ⊢ ↑q * (bp (↑x - ↑l) * bp (↑l - 524288)) ≤ ↑q * bp (↑x - ↑l) * 2 ^ 0 * bp (↑l - 524288) -/ simp [mul_assoc]
theorem short_spec {r j q x} (h : short r j q x = 0) : q * bp (x - B₀) ≤ rv r j := by
  simp [short_eq, cum_add _ 1] at h
  --> h : upr q (x + 524288 - r / 67108864) + cum (r % 67108864 + j) - (cum (r % 67108864 + j) + inc (r % 67108864 + j)) = 0
  grw [← wt, upr_row q x (r / P26), rv, wt, wt]; gcongr; /-> ⊢ upr q (x + 524288 - r / 67108864) ≤ inc (r % 67108864 + j) -/ omega
theorem short1_spec {r j x} (h : short r j 1 x = 0) : bp (x - B₀) ≤ rv r j := by simpa using short_spec h
theorem short2_spec {r j x y} (h : short2 r j x y = 0) : bp (x - B₀) + bp (y - B₀) ≤ rv r j := by
  simp [short2_eq, cum_add _ 1] at h
  --> h : upr 1 (x + 524288 - r / 67108864) + upr 1 (y + 524288 - r / 67108864) + cum (r % 67108864 + j) - (cum (r % 67108864 + j) + inc (r % 67108864 + j)) = 0
  trans wt 1 x + wt 1 y; /-> ⊢ bp (↑x - 524288) + bp (↑y - 524288) ≤ wt 1 x + wt 1 y -/ simp [wt]
  --> ⊢ wt 1 x + wt 1 y ≤ rv r j
  grw [upr_row 1 x (r / P26), upr_row 1 y (r / P26), rv, wt, wt, wt, ← add_mul, ← Nat.cast_add]; gcongr; /-> ⊢ upr 1 (x + 524288 - r / 67108864) + upr 1 (y + 524288 - r / 67108864) ≤ inc (r % 67108864 + j) -/ omega
theorem rv_add {r o} (h : r % P26 + o < P26) (j) : rv (r + o) j = rv r (o + j) := congrArg₂ wt (congrArg inc (by omega)) (by omega)
theorem rv_mul (r x j : ℕ) : rv (r + x * P26) j = bp x * rv r j := by
  simp [rv, wt, Nat.add_mul_div_right, bp_sub, bp_add]; /-> ⊢ ↑(inc (r % 67108864 + j)) * (bp (↑r / 67108864) * bp ↑x / bp 524288) = bp ↑x * (↑(inc (r % 67108864 + j)) * (bp (↑r / 67108864) / bp 524288)) -/ ring
theorem rlogS_spec (r) : rlogS r = rlog r 1634 := by
  rw [rlogS_eq, ite_eq_right_iff]; intro h
  --> h : r % 67108864 % 1634 = 0  ⊢ r / 67108864 + slog (r % 67108864 / 1634) = rlog r 1634
  rw [rlog_eq, slog_eq, pre_eq, pre_eq, Nat.mul_div_cancel' (by omega), Nat.mod_mod]

end W
end
end

section -- W.Struct

/-! The nodes are a family of shapes that is closed under subsets and reflection, and handles move correctly through it. -/
noncomputable section
namespace W
open Finset Function Prog Eqs

def dp (S : FS) : ℕ := S.sup fun u => (-u.1).toNat
def Sm (S : FS) : Prop := ∀ u ∈ S, ZB u
theorem Sm.sub {S T} (h : Sm S) (s : ∀ u ∈ T, u ≠ 0 → u ∈ S) : Sm T := fun u m => if e : u = 0 then by simp [e, ZB] else h u (s u m e)
theorem dp_le {S} {R : ℕ} : dp S ≤ R ↔ ∀ u ∈ S, -u.1 ≤ R := by simp [dp]
theorem dp_mono {S T} (h : S ⊆ T) : dp S ≤ dp T := sup_mono h
@[simp] theorem dp_empty : dp ∅ = 0 := rfl
@[simp] theorem dp_insert (S) : dp (insert 0 S) = dp S := by simp [dp]
@[simp] theorem dp_erase (S : FS) : dp (S.erase 0) = dp S := by rw [← dp_insert, ← dp_insert S]; congr 1; /-> ⊢ insert 0 (erase S 0) = insert 0 S -/ grind

variable [Prog]
def ps (v j : ℕ) : Site := ((nar v j / 248 : ℕ) - 60, (nar v j % 248 : ℕ) - 40)
def WS (v : ℕ) (y : Site) : FS := (range (num v)).image (ps v · - y)
def nodes : Finset ℕ := (range vmax).filter (isnode · = 1)
def Fam (S : FS) : Prop := S = ∅ ∨ ∃ v ∈ nodes, ∃ y, S = WS v y
inductive Rp : ℕ → FS → Prop
  | nil {h} : 0 < h → h < P32 → Rp h ∅
  | node {v y} : v ∈ nodes → Bd 9000 y → Rp (v * P32 + cd y) (WS v y)
def Rp0 (h : ℕ) (S : FS) : Prop := Rp h S ∨ h = 0 ∧ ¬ Fam S
structure Link (v j c i : ℕ) : Prop where
  node : c ∈ nodes
  lt : i < deg c
  nbr : nbr v j = c
  npos : npos v j = pos c i
  set : WS c (ps c i) = tg 0 (WS v (ps v j))
class Ok : Prop where ok : ∀ v ∈ nodes, badnode v = 0

theorem mem_WS {v y u} : u ∈ WS v y ↔ ∃ j < num v, ps v j = u + y := by simp [WS, sub_eq_iff_eq_add]
theorem tr_WS (x v y) : tr x (WS v y) = WS v (y - x) := by ext; simp only [mem_tr, mem_WS]; /-> ⊢ (∃ j < num v, ps v j = a✝ - x + y) ↔ ∃ j < num v, ps v j = a✝ + (y - x) -/ abel_nf
theorem Rp.fam {h S} (r : Rp h S) : Fam S := by induction r; exact .inl rfl; /-> y✝ : Site;  a✝¹ : v✝ ∈ nodes;  a✝ : Bd 9000 y✝  ⊢ Fam (WS v✝ y✝) -/ exact .inr ⟨_, ‹_›, _, rfl⟩
theorem Rp.ne {h S} (r : Rp h S) : h ≠ 0 := by induction r with | nil => omega | node _ b => have := b.lt; /-> y✝ : Site;  a✝ : v✝ ∈ nodes;  b : Bd 9000 y✝;  this : 1 < cd y✝ ∧ cd y✝ < 4294967296  ⊢ v✝ * 4294967296 + cd y✝ ≠ 0 -/ omega
theorem Rp0.of_ne {h S} (r : Rp0 h S) (n : h ≠ 0) : Rp h S := r.resolve_right (n ·.1)
theorem Rp0.of_fam {h S} (r : Rp0 h S) (n : Fam S) : Rp h S := r.resolve_right (·.2 n)
theorem Rp0.not {h S} (r : Rp0 h S) (n : h = 0) : ¬ Fam S := fun f => (r.of_fam f).ne n

variable [Eqs]
theorem mem_nodes {v} : v ∈ nodes ↔ isnode v = 1 := by simp [nodes, isnode_eq]; /-> ⊢ (if 0 < v ∧ v < vmax then tag v else 0) = 1 → v < vmax -/ split <;> omega
theorem node_pos {v} (h : v ∈ nodes) : 0 < v := by rw [mem_nodes, isnode_eq] at h; /-> h : (if 0 < v ∧ v < vmax then tag v else 0) = 1 -/ split at h <;> omega
theorem pos_cd (v j) : pos v j = cd (ps v j) := by rw [pos_eq, wide_eq, ps]; /-> ⊢ nar v j / 248 * 65536 + nar v j % 248 + 2143584216 = cd (↑(nar v j / 248) - 60, ↑(nar v j % 248) - 40) -/ site
theorem v1_node : v1 ∈ nodes := mem_nodes.2 a_v1.1
theorem v1_ps : ps v1 0 = 0 := by have := a_v1.2.2.1; rw [pos_eq, wide_eq] at this; rw [ps]; /-> this : nar v1 0 / 248 * 65536 + nar v1 0 % 248 + 2143584216 = 2147516416  ⊢ (↑(nar v1 0 / 248) - 60, ↑(nar v1 0 % 248) - 40) = 0 -/ site
theorem v1_WS (y) : WS v1 y = {-y} := by simp [WS, a_v1.2.1, v1_ps]
theorem unpack {v y} (h : v ∈ nodes) (b : Bd 9000 y) : (v * P32 + cd y) / P32 = v ∧ (v * P32 + cd y) % P32 = cd y ∧ ¬ v * P32 + cd y < P32 := by
  have := b.lt; have := node_pos h; /-> this✝ : 1 < cd y ∧ cd y < 4294967296;  this : 0 < v -/ omega

variable [Ok] {v j h : ℕ} {x y : Site} {S : FS}

theorem node_ok (n : v ∈ nodes) : num v ≤ deg v ∧ (num v ≠ 1 ∨ v = v1) ∧ mir v ∈ nodes ∧ num (mir v) = num v ∧
    lowi v < num v ∧ topi v < num v ∧ pos v (lowi v) / P16 = low v ∧
    zoff v = ∑ j ∈ range (deg v), mantw v (src (sadr v + j)) * koff (clsw v (src (sadr v + j))) := by
  rw [mem_nodes]; /-> ⊢ num v ≤ deg v ∧ (num v ≠ 1 ∨ v = v1) ∧ isnode (mir v) = 1 ∧ … -/ exact (ite_zero ((badnode_eq v).symm.trans (Ok.ok v n))).1
theorem lt_deg (n : v ∈ nodes) (l : j < num v) : j < deg v := l.trans_le (node_ok n).1

theorem src_raw (n : v ∈ nodes) (l : j < deg v) : badsrc v j = 0 := sum_zero (ite_zero ((badnode_eq v).symm.trans (Ok.ok v n))).2 l
theorem src_ok (n : v ∈ nodes) (l : j < deg v) : (clsw v (src (sadr v + j)) < 12 ∧ nar v j / 248 ≤ 112 ∧ nar v j % 248 ≤ 74 ∧
    find v (pos v j) = j + 1) ∧ (if num v ≤ j then badlink v j else
    if low v ≤ pos v j / P16 ∧ miri v j < num v ∧ pos (mir v) (miri v j) + pos v j = msum v then 0 else 1) = 0 := by
  have := src_raw n l
  --> this : badsrc v j = 0
  simp only [badsrc_eq, ← nar_eq, ← pos_eq] at this
  --> this : (if kix2 (src (sadr v + j)) % 2 = 0 ∧ nar v j / 248 ≤ 112 ∧ nar v j % 248 ≤ 74 ∧ (if num v ≤ j then find2 v (pos v j) else find v (pos v j)) = j + 1 then if num v ≤ j then badlink v j else if low v ≤ pos v j / 65536 ∧ miri v j < num v ∧ pos (mir v) (miri v j) + pos v j = msum v then 0 else 1 else 1) = 0
  obtain ⟨⟨-, a, b, c⟩, d⟩ := ite_zero this
  --> d : (if num v ≤ j then badlink v j else if low v ≤ pos v j / 65536 ∧ miri v j < num v ∧ pos (mir v) (miri v j) + pos v j = msum v then 0 else 1) = 0
  --> a : nar v j / 248 ≤ 112;  b : nar v j % 248 ≤ 74
  --> c : (if num v ≤ j then find2 v (pos v j) else find v (pos v j)) = j + 1
  refine ⟨⟨by rw [clsw_eq]; omega, a, b, ?_⟩, d⟩
  --> ⊢ find v (pos v j) = j + 1
  split at c; simp [find_eq, c]; /-> h✝ : ¬num v ≤ j;  c : find v (pos v j) = j + 1 -/ exact c

theorem ps_box (n : v ∈ nodes) (l : j < deg v) : -60 ≤ (ps v j).1 ∧ (ps v j).1 ≤ 52 ∧ -40 ≤ (ps v j).2 ∧ (ps v j).2 ≤ 34 := by
  have := (src_ok n l).1; rw [ps]; /-> this : clsw v (src (sadr v + j)) < 12 ∧ nar v j / 248 ≤ 112 ∧ nar v j % 248 ≤ 74 ∧ find v (pos v j) = j + 1  ⊢ -60 ≤ (↑(nar v j / 248) - 60, ↑(nar v j % 248) - 40).1 ∧ (↑(nar v j / 248) - 60, ↑(nar v j % 248) - 40).1 ≤ 52 ∧ -40 ≤ (↑(nar v j / 248) - 60, ↑(nar v j % 248) - 40).2 ∧ (↑(nar v j / 248) - 60, ↑(nar v j % 248) - 40).2 ≤ 34 -/ site
theorem ps_bd (n : v ∈ nodes) (l : j < deg v) : Bd 60 (ps v j) := by have := ps_box n l; /-> this : -60 ≤ (ps v j).1 ∧ (ps v j).1 ≤ 52 ∧ -40 ≤ (ps v j).2 ∧ (ps v j).2 ≤ 34 -/ site
theorem ps_inj {i} (n : v ∈ nodes) (k : i < deg v) (l : j < deg v) (e : ps v i = ps v j) : i = j := by
  rw [← Nat.add_one_inj, ← (src_ok n k).1.2.2.2, pos_cd, e, ← pos_cd, (src_ok n l).1.2.2.2]
theorem card_WS (n : v ∈ nodes) (y) : (WS v y).card = num v := by
  rw [WS, card_image_of_injOn fun i a j b e => ps_inj n (lt_deg n (mem_range.1 a)) (lt_deg n (mem_range.1 b)) (by simpa using e), card_range]
theorem zero_WS (n : v ∈ nodes) (l : j < deg v) : 0 ∈ WS v (ps v j) ↔ j < num v :=
  mem_WS.trans ⟨fun ⟨i, a, e⟩ => ps_inj n (lt_deg n a) l (by simpa using e) ▸ a, fun a => ⟨j, a, by simp⟩⟩
theorem WS_ne (n : v ∈ nodes) (y) : WS v y ≠ ∅ := by
  have := node_ok n; rw [Ne, ← card_eq_zero, card_WS n]; /-> this : num v ≤ deg v ∧ (num v ≠ 1 ∨ v = v1) ∧ mir v ∈ nodes ∧ num (mir v) = num v ∧ lowi v < num v ∧ topi v < num v ∧ pos v (lowi v) / 65536 = low v ∧ zoff v = ∑ j ∈ range (deg v), mantw v (src (sadr v + j)) * koff (clsw v (src (sadr v + j)))  ⊢ ¬num v = 0 -/ omega

theorem link_down (n : v ∈ nodes) (k : num v ≤ j) (l : j < deg v) :
    Link v j (nbr v j) (rev v j % 16) ∧ Link (nbr v j) (rev v j % 16) v j ∧ rev v j % 16 < num (nbr v j) ∧ nbr v j ≠ v1 := by
  have := (src_ok n l).2
  --> this : (if num v ≤ j then badlink v j else if low v ≤ pos v j / 65536 ∧ miri v j < num v ∧ pos (mir v) (miri v j) + pos v j = msum v then 0 else 1) = 0
  rw [if_pos k, badlink_eq] at this
  --> this : (let c := nbr v j; let u := rev v j; let i := u % 16; let n := num v; let p := nar v j; let q := nar c i; if isnode c = 1 ∧ num c = n + 1 ∧ i ≤ n ∧ nbr c i = v ∧ npos v j = wide q ∧ npos c i = wide p then ∑ k ∈ range n, if nar c (min (kap u k) n) + p = nar v k + q then 0 else 1 else 1) = 0
  obtain ⟨⟨m, a, b, e, f, g⟩, s⟩ := ite_zero this
  --> s : (∑ k ∈ range (num v), if nar (nbr v j) (min (kap (rev v j) k) (num v)) + nar v j = nar v k + nar (nbr v j) (rev v j % 16) then 0 else 1) = 0
  --> m : isnode (nbr v j) = 1;  a : num (nbr v j) = num v + 1;  b : rev v j % 16 ≤ num v
  --> e : nbr (nbr v j) (rev v j % 16) = v;  f : npos v j = wide (nar (nbr v j) (rev v j % 16))
  --> g : npos (nbr v j) (rev v j % 16) = wide (nar v j)
  rw [← mem_nodes] at m
  --> m : nbr v j ∈ nodes
  have i : rev v j % 16 < num (nbr v j) := by omega
  have z := mt (zero_WS n l).1 k.not_gt
  --> z : 0 ∉ WS v (ps v j)
  have E : tg 0 (WS v (ps v j)) = WS (nbr v j) (ps (nbr v j) (rev v j % 16)) := by
    rw [tg_of_not z]
    --> ⊢ insert 0 (WS v (ps v j)) = WS (nbr v j) (ps (nbr v j) (rev v j % 16))
    refine eq_of_subset_of_card_le (insert_subset ((zero_WS m (lt_deg m i)).2 i) fun u hu => ?_) (by simp [z, card_WS, n, m, a])
    --> u : Site;  hu : u ∈ WS v (ps v j)  ⊢ u ∈ WS (nbr v j) (ps (nbr v j) (rev v j % 16))
    obtain ⟨t, p, q⟩ := mem_WS.1 hu
    --> t : ℕ;  p : t < num v;  q : ps v t = u + ps v j
    have w : min (kap (rev v j) t) (num v) < num (nbr v j) := by omega
    refine mem_WS.2 ⟨_, w, ?_⟩
    --> ⊢ ps (nbr v j) (min (kap (rev v j) t) (num v)) = u + ps (nbr v j) (rev v j % 16)
    have := (ite_zero (sum_zero s p)).1
    --> this : nar (nbr v j) (min (kap (rev v j) t) (num v)) + nar v j = nar v t + nar (nbr v j) (rev v j % 16)
    have := (src_ok n l).1; have := (src_ok n (lt_deg n p)).1; have := (src_ok m (lt_deg m i)).1; have := (src_ok m (lt_deg m w)).1
    --> this✝² : clsw v (src (sadr v + j)) < 12 ∧ nar v j / 248 ≤ 112 ∧ nar v j % 248 ≤ 74 ∧ find v (pos v j) = j + 1
    --> this✝¹ : clsw v (src (sadr v + t)) < 12 ∧ nar v t / 248 ≤ 112 ∧ nar v t % 248 ≤ 74 ∧ find v (pos v t) = t + 1
    --> this✝ : clsw (nbr v j) (src (sadr (nbr v j) + rev v j % 16)) < 12 ∧ nar (nbr v j) (rev v j % 16) / 248 ≤ 112 ∧ nar (nbr v j) (rev v j % 16) % 248 ≤ 74 ∧ find (nbr v j) (pos (nbr v j) (rev v j % 16)) = rev v j % 16 + 1
    --> this : clsw (nbr v j) (src (sadr (nbr v j) + min (kap (rev v j) t) (num v))) < 12 ∧ … / 248 ≤ 112 ∧ nar (nbr v j) (min (kap (rev v j) t) (num v)) % 248 ≤ 74 ∧ find (nbr v j) (pos (nbr v j) (min (kap (rev v j) t) (num v))) = min (kap (rev v j) t) (num v) + 1
    unfold ps at q ⊢; /-> q : (↑(nar v t / 248) - 60, ↑(nar v t % 248) - 40) = u + (↑(nar v j / 248) - 60, ↑(nar v j % 248) - 40)  ⊢ (↑(nar (nbr v j) (min (kap (rev v j) t) (num v)) / 248) - 60, ↑(nar (nbr v j) (min (kap (rev v j) t) (num v)) % 248) - 40) = u + (↑(nar (nbr v j) (rev v j % 16) / 248) - 60, ↑(nar (nbr v j) (rev v j % 16) % 248) - 40) -/ site q
  exact ⟨⟨m, lt_deg m i, rfl, by rw [f, pos_eq], E.symm⟩, ⟨n, l, e, by rw [g, pos_eq], by simp [← E]⟩, i,
    fun e => by have := node_ok n; rw [e, a_v1.2.1] at a; /-> a : 1 = num v + 1;  e : nbr v j = v1;  this : num v ≤ deg v ∧ (num v ≠ 1 ∨ v = v1) ∧ mir v ∈ nodes ∧ num (mir v) = num v ∧ lowi v < num v ∧ topi v < num v ∧ pos v (lowi v) / 65536 = low v ∧ zoff v = ∑ j ∈ range (deg v), mantw v (src (sadr v + j)) * koff (clsw v (src (sadr v + j)))  ⊢ False -/ omega⟩

omit [Ok] in theorem sum_listed {M} [AddCommMonoid M] (f : ℕ → M) : ∑ i ∈ range nn, (if listed i = 0 then 0 else f (listed i)) = ∑ v ∈ nodes, f v := by
  have a (v) (n : v ∈ nodes) : index v < nn ∧ listed (index v) = v := by
    have : v < vmax := by simp [nodes] at n; /-> n : v < vmax ∧ isnode v = 1 -/ omega
    have := sum_zero ((unlisted_eq _).symm.trans (a_list (v / 4096) (by omega))) (i := v % 4096) (by omega)
    --> this : (if isnode (4096 * (v / 4096) + v % 4096) = 1 ∧ (nn ≤ index (4096 * (v / 4096) + v % 4096) ∨ nodeat (index (4096 * (v / 4096) + v % 4096)) ≠ 4096 * (v / 4096) + v % 4096) then 1 else 0) = 0
    simp [Nat.div_add_mod, mem_nodes.1 n] at this
    --> this : index v < nn ∧ nodeat (index v) = v
    simp [listed_eq, this, mem_nodes.1 n]
  have b (i) (h : listed i ≠ 0) : listed i ∈ nodes ∧ index (listed i) = i := by simp only [listed_eq, mem_nodes] at h ⊢; /-> h : (if isnode (nodeat i) = 1 ∧ index (nodeat i) = i then nodeat i else 0) ≠ 0  ⊢ isnode (if isnode (nodeat i) = 1 ∧ index (nodeat i) = i then nodeat i else 0) = 1 ∧ index (if isnode (nodeat i) = 1 ∧ index (nodeat i) = i then nodeat i else 0) = i -/ grind
  rw [sum_ite, sum_const_zero, zero_add]
  --> ⊢ ∑ x ∈ range nn with ¬listed x = 0, f (listed x) = ∑ v ∈ nodes, f v
  have := @node_pos _ _
  --> this : ∀ {v : ℕ}, v ∈ nodes → 0 < v
  apply sum_nbij' listed index <;> grind

theorem link_all (n : v ∈ nodes) (l : j < deg v) : v = v1 ∧ j = 0 ∨ ∃ c i, Link v j c i ∧ Link c i v j := by
  by_cases k : num v ≤ j
  --> k : num v ≤ j
  · have := link_down n k l; /-> this : Link v j (nbr v j) (rev v j % 16) ∧ Link (nbr v j) (rev v j % 16) v j ∧ rev v j % 16 < num (nbr v j) ∧ nbr v j ≠ v1 -/ exact .inr ⟨_, _, this.1, this.2.1⟩
  --> k : ¬num v ≤ j
  refine or_iff_not_imp_left.2 fun z => ?_
  --> z : ¬(v = v1 ∧ j = 0)  ⊢ ∃ c i, Link v j c i ∧ Link c i v j
  have L (p) (h : p ∈ nodes.sigma fun v => Ico (num v) (deg v)) :=
    link_down (mem_sigma.1 h).1 (mem_Ico.1 (mem_sigma.1 h).2).1 (mem_Ico.1 (mem_sigma.1 h).2).2
  --> L : ∀ p ∈ nodes.sigma fun v => Ico (num v) (deg v), Link p.fst p.snd (nbr p.fst p.snd) (rev p.fst p.snd % 16) ∧ Link (nbr p.fst p.snd) (rev p.fst p.snd % 16) p.fst p.snd ∧ rev p.fst p.snd % 16 < num (nbr p.fst p.snd) ∧ nbr p.fst p.snd ≠ v1
  obtain ⟨p, h, e⟩ := surj_on_of_inj_on_of_card_le (s := nodes.sigma fun v => Ico (num v) (deg v))
    (t := (nodes.sigma fun v => range (num v)).erase ⟨v1, 0⟩) (fun p _ => ⟨nbr p.1 p.2, rev p.1 p.2 % 16⟩)
    (fun p h => by simp [(L p h).1.1, (L p h).2.2]) (by
      --> ⊢ ∀ (a₁ a₂ : (_ : ℕ) × ℕ), (a₁ ∈ nodes.sigma fun v => Ico (num v) (deg v)) → (a₂ ∈ nodes.sigma fun v => Ico (num v) (deg v)) → ⟨nbr a₁.fst a₁.snd, rev a₁.fst a₁.snd % 16⟩ = ⟨nbr a₂.fst a₂.snd, rev a₂.fst a₂.snd % 16⟩ → a₁ = a₂
      rintro ⟨v, j⟩ ⟨w, i⟩ a b e
      --> n : v✝ ∈ nodes;  l : j✝ < deg v✝;  k : ¬num v✝ ≤ j✝;  z : ¬(v✝ = v1 ∧ j✝ = 0);  w i : ℕ
      --> a : ⟨v, j⟩ ∈ nodes.sigma fun v => Ico (num v) (deg v)
      --> b : ⟨w, i⟩ ∈ nodes.sigma fun v => Ico (num v) (deg v)
      --> e : ⟨nbr ⟨v, j⟩.fst ⟨v, j⟩.snd, rev ⟨v, j⟩.fst ⟨v, j⟩.snd % 16⟩ = ⟨nbr ⟨w, i⟩.fst ⟨w, i⟩.snd, rev ⟨w, i⟩.fst ⟨w, i⟩.snd % 16⟩
      --> ⊢ ⟨v, j⟩ = ⟨w, i⟩
      replace a := (L _ a).2.1; replace b := (L _ b).2.1
      --> a : Link (nbr ⟨v, j⟩.fst ⟨v, j⟩.snd) (rev ⟨v, j⟩.fst ⟨v, j⟩.snd % 16) ⟨v, j⟩.fst ⟨v, j⟩.snd
      --> b : Link (nbr ⟨w, i⟩.fst ⟨w, i⟩.snd) (rev ⟨w, i⟩.fst ⟨w, i⟩.snd % 16) ⟨w, i⟩.fst ⟨w, i⟩.snd
      simp at e a b; rw [e.1, e.2] at a
      --> a : Link (nbr w i) (rev w i % 16) v j;  b : Link (nbr w i) (rev w i % 16) w i
      --> e : nbr v j = nbr w i ∧ rev v j % 16 = rev w i % 16
      obtain rfl := a.3.symm.trans b.3
      --> a : Link (nbr v i) (rev v i % 16) v j;  b : Link (nbr v i) (rev v i % 16) v i
      --> e : nbr v j = nbr v i ∧ rev v j % 16 = rev v i % 16  ⊢ ⟨v, j⟩ = ⟨v, i⟩
      congr 1; rw [← Nat.add_one_inj, ← (src_ok a.1 a.2).1.2.2.2, ← a.4, b.4, (src_ok b.1 b.2).1.2.2.2]) (by
      --> ⊢ #((nodes.sigma fun v => range (num v)).erase ⟨v1, 0⟩) ≤ #(nodes.sigma fun v => Ico (num v) (deg v))
      have c := a_count
      --> c : 2 * ∑ i ∈ range nn, tally 1 (listed i) ≤ ∑ i ∈ range nn, tally 0 (listed i) + 1
      simp [tally_eq, sum_listed] at c
      --> c : 2 * ∑ v ∈ nodes, num v ≤ ∑ v ∈ nodes, deg v + 1
      rw [card_erase_of_mem (by simp [v1_node, a_v1.2.1])]
      --> ⊢ #(nodes.sigma fun v => range (num v)) - 1 ≤ #(nodes.sigma fun v => Ico (num v) (deg v))
      simp only [card_sigma, card_range, Nat.card_Ico, sum_tsub_distrib _ fun v n => (node_ok (v := v) n).1]; /-> ⊢ ∑ x ∈ nodes, num x - 1 ≤ ∑ x ∈ nodes, deg x - ∑ x ∈ nodes, num x -/ omega)
    ⟨v, j⟩ (by simp [n]; /-> ⊢ (v = v1 → ¬j = 0) ∧ j < num v -/ omega)
  --> p : (_ : ℕ) × ℕ;  h : p ∈ nodes.sigma fun v => Ico (num v) (deg v)
  --> e : ⟨v, j⟩ = ⟨nbr p.fst p.snd, rev p.fst p.snd % 16⟩
  cases e; /-> n : nbr p.fst p.snd ∈ nodes;  l : rev p.fst p.snd % 16 < deg (nbr p.fst p.snd);  k : ¬num (nbr p.fst p.snd) ≤ rev p.fst p.snd % 16;  z : ¬(nbr p.fst p.snd = v1 ∧ rev p.fst p.snd % 16 = 0)  ⊢ ∃ c i, Link (nbr p.fst p.snd) (rev p.fst p.snd % 16) c i ∧ Link c i (nbr p.fst p.snd) (rev p.fst p.snd % 16) -/ exact ⟨_, _, (L p h).2.1, (L p h).1⟩

theorem WS_inj {w} (n : v ∈ nodes) (m : w ∈ nodes) (e : WS v x = WS w y) : v = w ∧ x = y := by
  induction hk : num v using Nat.strong_induction_on generalizing v w x y with | _ k ih
  --> k : ℕ
  --> ih : ∀ m < k, ∀ {v : ℕ} {x y : Site} {w : ℕ}, v ∈ nodes → w ∈ nodes → WS v x = WS w y → num v = m → v = w ∧ x = y
  --> hk : num v = k
  have c : num v = num w := by rw [← card_WS n x, e, card_WS m]
  obtain ⟨-, p, -, -, l, -⟩ := node_ok n
  --> p : num v ≠ 1 ∨ v = v1;  l : lowi v < num v
  by_cases o : num v = 1
  --> o : num v = 1
  · obtain ⟨rfl, rfl⟩ : v = v1 ∧ w = v1 := by have := node_ok m; /-> this : num w ≤ deg w ∧ (num w ≠ 1 ∨ w = v1) ∧ mir w ∈ nodes ∧ num (mir w) = num w ∧ lowi w < num w ∧ topi w < num w ∧ pos w (lowi w) / 65536 = low w ∧ zoff w = ∑ j ∈ range (deg w), mantw w (src (sadr w + j)) * koff (clsw w (src (sadr w + j))) -/ omega
    --> ⊢ v1 = v1 ∧ x = y
    simpa [v1_WS] using e
  --> o : ¬num v = 1
  obtain ⟨j, a, b⟩ := mem_WS.1 (e ▸ mem_WS.2 ⟨_, l, (sub_add_cancel _ x).symm⟩)
  --> j : ℕ;  a : j < num w;  b : ps w j = ps v (lowi v) - x + y
  have E := congrArg (tr (x - ps v (lowi v))) e
  --> E : tr (x - ps v (lowi v)) (WS v x) = tr (x - ps v (lowi v)) (WS w y)
  rw [tr_WS, tr_WS, sub_sub_cancel, show y - (x - ps v (lowi v)) = ps w j by grind] at E
  --> E : WS v (ps v (lowi v)) = WS w (ps w j)
  have := a_v1.2.1
  --> this : num v1 = 1
  obtain ⟨s, i, A, A'⟩ := (link_all n (lt_deg n l)).resolve_left (by grind)
  --> s i : ℕ;  A : Link v (lowi v) s i;  A' : Link s i v (lowi v)
  obtain ⟨t, i', B, B'⟩ := (link_all m (lt_deg m a)).resolve_left (by grind)
  --> t i' : ℕ;  B : Link w j t i';  B' : Link t i' w j
  obtain ⟨rfl, q⟩ := ih (num s) (by
    --> ⊢ num s < k
    rw [← card_WS A.1, A.5, tg_of_mem ((zero_WS n A'.2).2 l), card_erase_of_mem ((zero_WS n A'.2).2 l), card_WS n]; /-> ⊢ num v - 1 < k -/ omega)
    A.1 B.1 (A.5.trans (E ▸ B.5.symm)) rfl
  --> B : Link w j s i';  B' : Link s i' w j;  q : ps s i = ps s i'
  obtain rfl := ps_inj A.1 A.2 B.2 q
  --> B : Link w j s i;  B' : Link s i w j;  q : ps s i = ps s i
  obtain rfl := A'.3.symm.trans B'.3
  --> m : v ∈ nodes;  e : WS v x = WS v y;  c : num v = num v;  a : j < num v
  --> b : ps v j = ps v (lowi v) - x + y;  E : WS v (ps v (lowi v)) = WS v (ps v j);  B : Link v j s i
  --> B' : Link s i v j  ⊢ v = v ∧ x = y
  have := A'.4.symm.trans B'.4
  --> this : pos v (lowi v) = pos v j
  rw [pos_cd, pos_cd, (ps_bd n A'.2).inj (ps_bd n B'.2)] at this
  --> this : ps v (lowi v) = ps v j
  exact ⟨rfl, by linear_combination this + b⟩

theorem fam_tg (n : v ∈ nodes) : Fam (tg 0 (WS v y)) ↔ ∃ j < deg v, ps v j = y := by
  constructor
  --> ⊢ Fam (tg 0 (WS v y)) → ∃ j < deg v, ps v j = y
  · intro f
    --> f : Fam (tg 0 (WS v y))
    by_cases z : 0 ∈ WS v y
    --> z : 0 ∈ WS v y
    · exact (mem_WS.1 z).imp fun j h => ⟨lt_deg n h.1, by simp [h]⟩
    --> z : 0 ∉ WS v y
    replace z : 0 ∈ tg 0 (WS v y) := by simpa
    obtain ⟨c, m, x, e⟩ := f.resolve_left (ne_empty_of_mem z)
    --> c : ℕ;  m : c ∈ nodes;  x : Site;  e : tg 0 (WS v y) = WS c x
    obtain ⟨i, a, b⟩ := mem_WS.1 (e ▸ z)
    --> i : ℕ;  a : i < num c;  b : ps c i = 0 + x
    rw [zero_add] at b; subst b
    --> e : tg 0 (WS v y) = WS c (ps c i)
    obtain ⟨rfl, rfl⟩ | ⟨w, j, A, -⟩ := link_all m (lt_deg m a)
    --> m : v1 ∈ nodes;  a : 0 < num v1;  e : tg 0 (WS v y) = WS v1 (ps v1 0)
    · exact (WS_ne n y (by rw [← tg_tg 0 (WS v y), e]; simp [v1_WS, v1_ps, tg])).elim
    --> w j : ℕ;  A : Link c i w j
    obtain ⟨rfl, q⟩ := WS_inj A.1 n (by rw [A.5, ← e, tg_tg])
    --> q : ps w j = y;  n : w ∈ nodes;  f : Fam (tg 0 (WS w y));  z : 0 ∈ tg 0 (WS w y)
    --> e : tg 0 (WS w y) = WS c (ps c i)  ⊢ ∃ j < deg w, ps w j = y
    exact ⟨j, A.2, q⟩
  --> ⊢ (∃ j < deg v, ps v j = y) → Fam (tg 0 (WS v y))
  rintro ⟨j, l, rfl⟩
  --> j : ℕ;  l : j < deg v  ⊢ Fam (tg 0 (WS v (ps v j)))
  obtain ⟨rfl, rfl⟩ | ⟨w, j, A, -⟩ := link_all n l
  --> n : v1 ∈ nodes;  l : 0 < deg v1  ⊢ Fam (tg 0 (WS v1 (ps v1 0)))
  · left; /-> ⊢ tg 0 (WS v1 (ps v1 0)) = ∅ -/ simp [v1_WS, v1_ps, tg]
  --> l : j✝ < deg v;  w : ℕ;  A : Link v j✝ w j  ⊢ Fam (tg 0 (WS v (ps v j✝)))
  exact .inr ⟨w, A.1, _, A.5.symm⟩

theorem Fam.tr (f : Fam S) (x) : Fam (tr x S) :=
  f.imp (by simp) fun ⟨v, n, y, e⟩ => ⟨v, n, _, e ▸ tr_WS ..⟩
theorem Fam.sub {T} (f : Fam S) (s : T ⊆ S) : Fam T := by
  induction S using strongInduction with | _ S ih
  --> S : Finset Site;  ih : ∀ t ⊂ S, Fam t → T ⊆ t → Fam T
  obtain rfl | l := eq_or_ssubset_of_subset s; /-> S : FS;  ih : ∀ t ⊂ T, Fam t → T ⊆ t → Fam T;  f : Fam T;  s : T ⊆ T -/ exact f
  --> l : T ⊂ S
  obtain ⟨x, a, b⟩ := exists_of_ssubset l
  --> x : Site;  a : x ∈ S;  b : x ∉ T
  refine ih _ (erase_ssubset a) ?_ (subset_erase.2 ⟨s, b⟩)
  --> ⊢ Fam (S.erase x)
  obtain ⟨v, n, y, rfl⟩ := f.resolve_left (ne_empty_of_mem a)
  --> S : FS;  v : ℕ;  n : v ∈ nodes;  y : Site;  ih : ∀ t ⊂ WS v y, Fam t → T ⊆ t → Fam T
  --> f : Fam (WS v y);  s : T ⊆ WS v y;  l : T ⊂ WS v y;  a : x ∈ WS v y  ⊢ Fam (erase (WS v y) x)
  simpa [tr_tg, tr_WS, tg_of_mem a] using ((fam_tg n).2 ((mem_WS.1 a).imp fun _ h => ⟨lt_deg n h.1, h.2⟩)).tr x

theorem entry_spec {B} (n : v ∈ nodes) (b : Bd B y) (e : B ≤ 29000 := by omega) :
    entry v (cd y) = 0 ∧ ¬ Fam (tg 0 (WS v y)) ∨ ∃ j < deg v, ps v j = y ∧ entry v (cd y) = j + 1 := by
  simp only [entry_eq, fam_tg n]; split_ifs with c
  --> c : find v (cd y) ≠ 0 ∧ find v (cd y) ≤ deg v ∧ pos v (find v (cd y) - 1) = cd y
  --> ⊢ (find v (cd y) = 0 ∧ ¬∃ j < deg v, ps v j = y) ∨ ∃ j < deg v, ps v j = y ∧ find v (cd y) = j + 1
  · have l : find v (cd y) - 1 < deg v := by omega
    exact .inr ⟨_, l, by rw [← (ps_bd n l).inj b, ← pos_cd, c.2.2], by omega⟩
  --> c : ¬(find v (cd y) ≠ 0 ∧ find v (cd y) ≤ deg v ∧ pos v (find v (cd y) - 1) = cd y)
  --> ⊢ (0 = 0 ∧ ¬∃ j < deg v, ps v j = y) ∨ ∃ j < deg v, ps v j = y ∧ False
  exact .inl ⟨rfl, fun ⟨j, l, e⟩ => c (by simp [← e, ← pos_cd, (src_ok n l).1.2.2.2, l])⟩

theorem Rp.tog (r : Rp h S) (b : Bd 8400 x) : Rp0 (tog h (cd x)) (tg x S) := by
  rw [tog_eq]
  --> ⊢ Rp0 (let v := h / 4294967296; if v = 0 then v1 * 4294967296 + (4295032832 - cd x) else let j := entry v (h % 4294967296 + cd x - 2147516416); if j = 0 then 0 else nbr v (j - 1) * 4294967296 + (npos v (j - 1) + 2147516416 - cd x)) (tg x S)
  induction r with
  --> p : 0 < h✝;  q : h✝ < 4294967296
  --> ⊢ Rp0 (let v := h✝ / 4294967296; if v = 0 then … else let j := entry v (h✝ % 4294967296 + cd x - 2147516416); …) (tg x ∅)
  | nil p q => rw [if_pos (by omega), b.cneg]; left; /-> ⊢ Rp (v1 * 4294967296 + cd (-x)) (tg x ∅) -/ simpa [v1_WS, tg_of_not] using Rp.node v1_node b.neg.mono
  | @node v y n c =>
    --> v : ℕ;  y : Site;  n : v ∈ nodes;  c : Bd 9000 y
    --> ⊢ Rp0 (let v_1 := (v * 4294967296 + cd y) / 4294967296; if v_1 = 0 then … else let j := entry v_1 ((v * 4294967296 + cd y) % 4294967296 + cd x - 2147516416); if j = 0 then 0 else nbr v_1 (j - 1) * 4294967296 + (npos v_1 (j - 1) + 2147516416 - cd x)) (tg x (WS v y))
    simp only [unpack n c, (node_pos n).ne', if_false, c.cadd b]
    --> ⊢ Rp0 (if entry v (cd (y + x)) = 0 then 0 else nbr v (entry v (cd (y + x)) - 1) * 4294967296 + (npos v (entry v (cd (y + x)) - 1) + 2147516416 - cd x)) (tg x (WS v y))
    obtain ⟨e, f⟩ | ⟨j, l, p, e⟩ := entry_spec n (c.add b)
    --> e : entry v (cd (y + x)) = 0;  f : ¬Fam (tg 0 (WS v (y + x)))
    · exact .inr ⟨by simp [e], fun g => f (by simpa [tr_tg, tr_WS] using g.tr (-x))⟩
    --> j : ℕ;  l : j < deg v;  p : ps v j = y + x;  e : entry v (cd (y + x)) = j + 1
    left; simp [e]
    --> ⊢ Rp (nbr v j * 4294967296 + (npos v j + 2147516416 - cd x)) (tg x (WS v y))
    rw [show tg x (WS v y) = tr x (tg 0 (WS v (ps v j))) by simp [tr_tg, tr_WS, p]]
    --> ⊢ Rp (nbr v j * 4294967296 + (npos v j + 2147516416 - cd x)) (tr x (tg 0 (WS v (ps v j))))
    obtain ⟨rfl, rfl⟩ | ⟨w, i, A, -⟩ := link_all n l
    --> n : v1 ∈ nodes;  l : 0 < deg v1;  p : ps v1 0 = y + x;  e : entry v1 (cd (y + x)) = 0 + 1
    --> ⊢ Rp (nbr v1 0 * 4294967296 + (npos v1 0 + 2147516416 - cd x)) (tr x (tg 0 (WS v1 (ps v1 0))))
    · simp [a_v1, v1_WS, v1_ps, tg]; /-> ⊢ Rp (4295032832 - cd x) ∅ -/ apply Rp.nil <;> site b
    --> w i : ℕ;  A : Link v j w i
    rw [A.3, A.4, ← A.5, tr_WS, pos_cd, (ps_bd A.1 A.2).csub b]
    --> ⊢ Rp (w * 4294967296 + cd (ps w i - x)) (WS w (ps w i - x))
    exact .node A.1 ((ps_bd A.1 A.2).sub b).mono

theorem Rp.grow (r : Rp h S) (b : Bd 8400 x) (z : x ∉ S) : grow h (cd x) = Prog.tog h (cd x) := by
  induction r with
  --> p : 0 < h✝;  q : h✝ < 4294967296;  z : x ∉ ∅  ⊢ Prog.grow h✝ (cd x) = Prog.tog h✝ (cd x)
  | nil p q => simp [grow_eq, tog_eq, q]
  | @node v y n c =>
    --> v : ℕ;  y : Site;  n : v ∈ nodes;  c : Bd 9000 y;  z : x ∉ WS v y
    --> ⊢ Prog.grow (v * 4294967296 + cd y) (cd x) = Prog.tog (v * 4294967296 + cd y) (cd x)
    suffices entry2 v (cd (y + x)) = entry v (cd (y + x)) by simp only [grow_eq, tog_eq, unpack n c, c.cadd b, this]
    simp only [entry2_eq]; split_ifs with d
    --> d : find2 v (cd (y + x)) ≠ 0 ∧ find2 v (cd (y + x)) ≤ deg v ∧ pos v (find2 v (cd (y + x)) - 1) = cd (y + x)
    --> ⊢ find2 v (cd (y + x)) = entry v (cd (y + x))
    · have := (src_ok n (j := find2 v (cd (y + x)) - 1) (by omega)).1.2.2.2
      --> this : find v (pos v (find2 v (cd (y + x)) - 1)) = find2 v (cd (y + x)) - 1 + 1
      rw [d.2.2, Nat.sub_one_add_one d.1] at this; /-> this : find v (cd (y + x)) = find2 v (cd (y + x)) -/ simp only [entry_eq, this, if_pos d]
    --> d : ¬(find2 v (cd (y + x)) ≠ 0 ∧ find2 v (cd (y + x)) ≤ deg v ∧ pos v (find2 v (cd (y + x)) - 1) = cd (y + x))
    --> ⊢ 0 = entry v (cd (y + x))
    obtain e | ⟨j, l, p, -⟩ := entry_spec n (c.add b); /-> e : entry v (cd (y + x)) = 0 ∧ ¬Fam (tg 0 (WS v (y + x))) -/ exact e.1.symm
    --> j : ℕ;  l : j < deg v;  p : ps v j = y + x
    have := (ite_zero ((badsrc_eq v j).symm.trans (src_raw n l))).1.2.2.2
    --> this : (if num v ≤ j then find2 v (wide (npw v (src (sadr v + j)))) else find v (wide (npw v (src (sadr v + j))))) = j + 1
    rw [← nar_eq, ← pos_eq, if_pos (not_lt.1 fun k => z (mem_WS.2 ⟨j, k, add_comm y x ▸ p⟩))] at this
    --> this : find2 v (pos v j) = j + 1
    simp [← p, ← pos_cd, this, l] at d

theorem Rp.tog0 (r : Rp h S) : Rp0 (Prog.tog h OO) (tg 0 S) := cd_zero ▸ r.tog .zero

theorem mir_spec (n : v ∈ nodes) : ∃ w, Bd 120 w ∧ msum v = cd w + OO ∧ ∀ y, rf 0 (WS v y) = WS (mir v) (w - y) := by
  obtain ⟨-, -, m, e, l, -⟩ := node_ok n
  --> m : mir v ∈ nodes;  e : num (mir v) = num v;  l : lowi v < num v
  have a {j} (l : j < num v) : ∃ i < num v, Bd 120 (ps (mir v) i + ps v j) ∧ msum v = cd (ps (mir v) i + ps v j) + OO := by
    obtain ⟨-, a, b⟩ := (ite_zero ((if_neg l.not_ge).symm.trans (src_ok n (lt_deg n l)).2)).1
    --> a : miri v j < num v;  b : pos (mir v) (miri v j) + pos v j = msum v
    have p := ps_bd n (lt_deg n l); have q := ps_bd m (lt_deg m (e ▸ a))
    --> p : Bd 60 (ps v j);  q : Bd 60 (ps (mir v) (miri v j))
    exact ⟨_, a, q.add p, by rw [← b, pos_cd, pos_cd]; /-> ⊢ cd (ps (mir v) (miri v j)) + cd (ps v j) = cd (ps (mir v) (miri v j) + ps v j) + 2147516416 -/ site p q⟩
  obtain ⟨i, -, b, c⟩ := a l
  --> i : ℕ;  b : Bd 120 (ps (mir v) i + ps v (lowi v))
  --> c : msum v = cd (ps (mir v) i + ps v (lowi v)) + 2147516416
  refine ⟨_, b, c, fun y => eq_of_subset_of_card_le (fun u h => ?_) (by simp [rf, card_WS, n, m, e])⟩
  --> y u : Site;  h : u ∈ rf 0 (WS v y)  ⊢ u ∈ WS (mir v) (ps (mir v) i + ps v (lowi v) - y)
  obtain ⟨j, l, p⟩ := mem_WS.1 (mem_rf.1 h)
  --> j : ℕ;  l : j < num v;  p : ps v j = 0 - u + y
  obtain ⟨k, l, b', c'⟩ := a l
  --> k : ℕ;  l : k < num v;  b' : Bd 120 (ps (mir v) k + ps v j)
  --> c' : msum v = cd (ps (mir v) k + ps v j) + 2147516416
  exact mem_WS.2 ⟨k, by omega, by linear_combination (b'.inj b).1 (by omega) - p⟩

theorem Fam.rf (f : Fam S) : Fam (rf 0 S) :=
  f.imp (by simp) fun ⟨v, n, y, e⟩ => (mir_spec n).elim fun _ h => ⟨_, (node_ok n).2.2.1, _, e ▸ h.2.2 y⟩
theorem Rp.mirror (r : Rp h S) (s : Sm S) (a : Bd 4200 x) : Rp (mirror h (cd x)) (rf x S) := by
  rw [mirror_eq]
  --> ⊢ Rp (if h < 4294967296 then h else mir (h / 4294967296) * 4294967296 + (msum (h / 4294967296) + 2147516416 - (h % 4294967296 + cd x))) (rf x S)
  induction r with
  --> p : 0 < h✝;  q : h✝ < 4294967296;  s : Sm ∅
  --> ⊢ Rp (if h✝ < 4294967296 then h✝ else mir (h✝ / 4294967296) * 4294967296 + (msum (h✝ / 4294967296) + 2147516416 - (h✝ % 4294967296 + cd x))) (rf x ∅)
  | nil p q => rw [if_pos q]; /-> ⊢ Rp h✝ (rf x ∅) -/ exact .nil p q
  | @node v y n c =>
    --> v : ℕ;  y : Site;  n : v ∈ nodes;  c : Bd 9000 y;  s : Sm (WS v y)
    --> ⊢ Rp (if v * 4294967296 + cd y < 4294967296 then v * 4294967296 + cd y else mir ((v * 4294967296 + cd y) / 4294967296) * 4294967296 + (msum ((v * 4294967296 + cd y) / 4294967296) + 2147516416 - ((v * 4294967296 + cd y) % 4294967296 + cd x))) (rf x (WS v y))
    obtain ⟨w, b, e, f⟩ := mir_spec n
    --> w : Site;  b : Bd 120 w;  e : msum v = cd w + 2147516416
    --> f : ∀ (y : Site), rf 0 (WS v y) = WS (mir v) (w - y)
    obtain ⟨-, -, -, -, l, -⟩ := node_ok n
    --> l : lowi v < num v
    have p := (s (ps v (lowi v) - y) (mem_WS.2 ⟨_, l, by simp⟩)).bd; have q := ps_bd n (lt_deg n l)
    --> p : Bd 180 (ps v (lowi v) - y);  q : Bd 60 (ps v (lowi v))
    rw [show rf x (WS v y) = tr x (rf 0 (WS v y)) by ext; /-> ⊢ a✝ ∈ rf x (WS v y) ↔ a✝ ∈ tr x (rf 0 (WS v y)) -/ simp]
    --> ⊢ Rp … (tr x (rf 0 (WS v y)))
    simp only [unpack n c, if_false, e, f, tr_WS, show cd w + OO + OO - (cd y + cd x) = cd (w - y - x) by site a b c]
    --> ⊢ Rp (mir v * 4294967296 + cd (w - y - x)) (WS (mir v) (w - y - x))
    exact .node (node_ok n).2.2.1 (by site p q b a)

theorem Rp.size (r : Rp h S) : size h = S.card := by
  induction r with
  --> p : 0 < h✝;  q : h✝ < 4294967296  ⊢ Prog.size h✝ = #∅
  | nil p q => simp [size_eq, q]
  --> y✝ : Site;  n : v✝ ∈ nodes;  c : Bd 9000 y✝  ⊢ Prog.size (v✝ * 4294967296 + cd y✝) = #(WS v✝ y✝)
  | node n c => simp only [size_eq, unpack n c, if_false, card_WS n]
theorem Rp.small (r : Rp h S) : h < P32 ↔ S = ∅ := by
  induction r with
  --> p : 0 < h✝;  q : h✝ < 4294967296  ⊢ h✝ < 4294967296 ↔ ∅ = ∅
  | nil p q => simp [q]
  --> y✝ : Site;  n : v✝ ∈ nodes;  c : Bd 9000 y✝  ⊢ v✝ * 4294967296 + cd y✝ < 4294967296 ↔ WS v✝ y✝ = ∅
  | node n c => simp only [unpack n c, WS_ne n]
theorem low_spec (n : v ∈ nodes) : low v = (ps v (lowi v)).1 + OL := by
  obtain ⟨-, -, -, -, l, -, e, -⟩ := node_ok n
  --> l : lowi v < num v;  e : pos v (lowi v) / 65536 = low v
  rw [← e, pos_cd, (ps_bd n (lt_deg n l)).lev]
theorem low_box (n : v ∈ nodes) : 32708 ≤ low v ∧ low v ≤ 32828 := by
  have := low_spec n; have := ps_box n (lt_deg n (node_ok n).2.2.2.2.1); /-> this✝ : ↑(low v) = (ps v (lowi v)).1 + 32768;  this : -60 ≤ (ps v (lowi v)).1 ∧ (ps v (lowi v)).1 ≤ 52 ∧ -40 ≤ (ps v (lowi v)).2 ∧ (ps v (lowi v)).2 ≤ 34 -/ omega
theorem dp_WS (n : v ∈ nodes) (y) : dp (WS v y) = (y.1 + OL - low v).toNat := by
  refine le_antisymm (dp_le.2 fun u h => ?_) ?_
  --> u : Site;  h : u ∈ WS v y  ⊢ -u.1 ≤ ↑(y.1 + 32768 - ↑(low v)).toNat
  · obtain ⟨j, l, e⟩ := mem_WS.1 h
    --> j : ℕ;  l : j < num v;  e : ps v j = u + y
    have a := (ite_zero ((if_neg l.not_ge).symm.trans (src_ok n (lt_deg n l)).2)).1.1
    --> a : low v ≤ pos v j / 65536
    have := (ps_bd n (lt_deg n l)).lev; rw [← pos_cd] at this; /-> this : ↑(pos v j / 65536) = (ps v j).1 + 32768 -/ site e
  --> ⊢ (y.1 + 32768 - ↑(low v)).toNat ≤ dp (WS v y)
  have h := dp_le.1 le_rfl _ (mem_WS.2 ⟨_, (node_ok n).2.2.2.2.1, (sub_add_cancel _ y).symm⟩)
  --> h : -(ps v (lowi v) - y).1 ≤ ↑(dp (WS v y))
  have := low_spec n; /-> this : ↑(low v) = (ps v (lowi v)).1 + 32768 -/ site h
theorem Rp.dep (r : Rp h S) : dep h = dp S := by
  induction r with
  --> p : 0 < h✝;  q : h✝ < 4294967296  ⊢ Prog.dep h✝ = dp ∅
  | nil p q => simp [dep_eq, q]
  --> y✝ : Site;  n : v✝ ∈ nodes;  c : Bd 9000 y✝  ⊢ Prog.dep (v✝ * 4294967296 + cd y✝) = dp (WS v✝ y✝)
  | node n c => simp only [dep_eq, unpack n c, if_false, dp_WS n]; have := c.lev; /-> this : ↑(cd y✝ / 65536) = y✝.1 + 32768  ⊢ cd y✝ / 65536 - low v✝ = (y✝.1 + 32768 - ↑(low v✝)).toNat -/ omega
theorem elem_spec (n : v ∈ nodes) (c : Bd 9000 y) (l : j < num v) : elem (v * P32 + cd y) j = cd (ps v j - y) := by
  simp only [elem_eq, unpack n c, pos_cd, (ps_bd n (lt_deg n l)).csub c]
theorem Rp.elem (r : Rp h S) (l : j < S.card) : ∃ u ∈ S, Bd 9060 u ∧ elem h j = cd u := by
  induction r with
  --> a✝¹ : 0 < h✝;  a✝ : h✝ < 4294967296;  l : j < #∅  ⊢ ∃ u ∈ ∅, Bd 9060 u ∧ Prog.elem h✝ j = cd u
  | nil => simp at l
  --> y✝ : Site;  n : v✝ ∈ nodes;  c : Bd 9000 y✝;  l : j < #(WS v✝ y✝)
  --> ⊢ ∃ u ∈ WS v✝ y✝, Bd 9060 u ∧ Prog.elem (v✝ * 4294967296 + cd y✝) j = cd u
  | node n c => rw [card_WS n] at l; /-> l : j < num v✝ -/ exact ⟨_, mem_WS.2 ⟨j, l, by simp⟩, (ps_bd n (lt_deg n l)).sub c, elem_spec n c l⟩
theorem Rp.mem (r : Rp h S) (b : Bd 9000 x) : (∃ j < S.card, Prog.elem h j = cd x) ↔ x ∈ S := by
  refine ⟨fun ⟨j, l, e⟩ => (r.elem l).elim fun u m => (m.2.1.inj b).1 (m.2.2 ▸ e) ▸ m.1, fun m => ?_⟩
  --> m : x ∈ S  ⊢ ∃ j < #S, Prog.elem h j = cd x
  induction r with
  --> a✝¹ : 0 < h✝;  a✝ : h✝ < 4294967296;  m : x ∈ ∅  ⊢ ∃ j < #∅, Prog.elem h✝ j = cd x
  | nil => simp at m
  --> n : v✝ ∈ nodes;  c : Bd 9000 y✝;  m : x ∈ WS v✝ y✝
  --> ⊢ ∃ j < #(WS v✝ y✝), Prog.elem (v✝ * 4294967296 + cd y✝) j = cd x
  | node n c => exact (mem_WS.1 m).imp fun j l => by simp [card_WS n, l, elem_spec n c l.1]

end W
end
end

section -- W.Lace

/-! The paths that a cut disconnects factorise, so the speed is a ratio of sums over connected paths. -/
noncomputable section
namespace W
open Finset Function Filter Topology
open scoped symmDiff

def conn (R : ℕ) (s : St) : ℝ := if s.x.1 - R < s.c then 1 else 0
def up (s : St) : ℝ := if s.x.1 < s.c then 0 else 1
def Below (R : ℕ) (f : V) : Prop := ∀ S, f S ≠ 0 → ∀ u ∈ S, u.1 ≤ R
def Above (R : ℕ) (g : V) : Prop := ∀ S, g S ≠ 0 → ∀ u ∈ S, -u.1 ≤ R
theorem one_below (R) : Below R one := by simp +contextual [Below, one_ap]
theorem one_above (R) : Above R one := by simp +contextual [Above, one_ap]
theorem ex_below (f : V) : ∃ R, Below R f ∧ Above R f := by
  obtain ⟨R, h⟩ := ((f.support.biUnion id).image fun u => u.1.natAbs).bddAbove
  --> R : ℕ;  h : R ∈ upperBounds ↑(image (fun u => u.1.natAbs) (f.support.biUnion id))
  refine ⟨R, ?_, ?_⟩ <;> intro S hS u hu <;>
    have := h (mem_image_of_mem _ (mem_biUnion.2 ⟨S, by simpa, hu⟩)) <;> omega

def JJ (f g : V) (R : ℕ) : ℕ → St → ℝ
  | 0, s => (1 - conn R s) * obs f g s
  | j + 1, s => up s * TT fair (JJ f g R j) s
def gseq (g : V) (R j : ℕ) : ℝ := JJ one g R j ⟨0, 0, 0, 0⟩

theorem JJ_zero {f g R j} {s : St} (h : s.x.1 < s.c) : JJ f g R j s = 0 := by
  cases j <;> simp [JJ, up, conn, h, show s.x.1 - R < s.c by omega]

theorem gseq_bd (g R) : ∃ B, ∀ j, |gseq g R j| ≤ B := by
  obtain ⟨B, h⟩ := obs_bd one g
  --> B : ℝ;  h : ∀ (s : St), |obs one g s| ≤ B
  have B0 := (abs_nonneg _).trans (h (start 0))
  --> B0 : 0 ≤ B
  suffices ∀ j s, |JJ one g R j s| ≤ B from ⟨B, fun _ => this ..⟩
  --> ⊢ ∀ (j : ℕ) (s : St), |JJ one g R j s| ≤ B
  intro j; induction j with
  --> ⊢ ∀ (s : St), |JJ one g R 0 s| ≤ B
  | zero => intro s; rw [JJ, conn]; /-> s : St  ⊢ |(1 - if s.x.1 - ↑R < s.c then 1 else 0) * obs one g s| ≤ B -/ split <;> simp [*]
  --> j : ℕ;  ih : ∀ (s : St), |JJ one g R j s| ≤ B  ⊢ ∀ (s : St), |JJ one g R (j + 1) s| ≤ B
  | succ j ih => intro s; rw [JJ, up]; /-> s : St  ⊢ |(if s.x.1 < s.c then 0 else 1) * (TT fair) (JJ one g R j) s| ≤ B -/ split <;> simp [B0, TT_bd ih]

theorem JJ_shift {f g Rs R} (hf : Below Rs f) (hg : Above R g) {z : Site} (hz : Rs < z.1) (j) (s t : St)
    (hx : s.x = t.x + z) (h : s.m = t.m + z.1 ∧ s.c = t.c + z.1 ∧ 0 ≤ t.m ∧ 0 ≤ t.c)
    (hη : ∀ u : Site, 0 ≤ u.1 → s.η (u + z) = t.η u) : JJ f g R j s = lin (chi s.η) f * JJ one g R j t := by
  induction j generalizing s t with
  | zero =>
    --> ⊢ JJ f g R 0 s = (lin (chi s.η)) f * JJ one g R 0 t
    have e : conn R s = conn R t := if_congr (by rw [hx]; dsimp; omega) rfl rfl
    rw [JJ, JJ, e, conn]; split_ifs with c; /-> c : t.x.1 - ↑R < t.c  ⊢ (1 - 1) * obs f g s = (lin (chi s.η)) f * ((1 - 1) * obs one g t) -/ · simp
    --> c : ¬t.x.1 - ↑R < t.c  ⊢ (1 - 0) * obs f g s = (lin (chi s.η)) f * ((1 - 0) * obs one g t)
    simp only [sub_zero, one_mul, obs, ip_one]
    --> ⊢ (ip s.η f) ((mp (tr s.x)) g) = (lin (chi s.η)) f * (lin (chi t.η)) ((mp (tr t.x)) g)
    rw [ip, lin_mp, lin_mp, ← lin_mul]
    --> ⊢ (lin fun S => (lin fun T => chi s.η (T ∆ tr s.x S)) f) g = (lin fun S => (lin (chi s.η)) f * chi t.η (tr t.x S)) g
    refine lin_congr fun S hS => ?_
    --> S : FS;  hS : g S ≠ 0
    --> ⊢ (lin fun T => chi s.η (T ∆ tr s.x S)) f = (lin (chi s.η)) f * chi t.η (tr t.x S)
    rw [← lin_mul']; refine lin_congr fun T hT => ?_
    --> T : FS;  hT : f T ≠ 0  ⊢ chi s.η (T ∆ tr s.x S) = chi s.η T * chi t.η (tr t.x S)
    have d : Disjoint T (tr s.x S) := disjoint_left.2 fun u a b => by
      --> u : Site;  a : u ∈ T;  b : u ∈ tr s.x S  ⊢ False
      have := hf T hT u a; have := hg S hS _ (mem_tr.1 b); simp [hx] at this; /-> this✝ : u.1 ≤ ↑Rs;  this : t.x.1 + z.1 ≤ ↑R + u.1 -/ omega
    rw [symmDiff_eq_union d, chi, prod_union d]; congr 1
    --> ⊢ ∏ x ∈ tr s.x S, ↑(s.η x) = chi t.η (tr t.x S)
    simp only [chi, tr, prod_map]
    --> ⊢ ∏ x ∈ S, ↑(s.η ((Equiv.toEmbedding (Equiv.addRight s.x)) x)) = ∏ x ∈ S, ↑(t.η ((Equiv.toEmbedding (Equiv.addRight t.x)) x))
    exact prod_congr rfl fun u hu => by
      --> u : Site;  hu : u ∈ S
      --> ⊢ ↑(s.η ((Equiv.toEmbedding (Equiv.addRight s.x)) u)) = ↑(t.η ((Equiv.toEmbedding (Equiv.addRight t.x)) u))
      simp [← hη (u + t.x) (by have := hg S hS u hu; dsimp; omega), hx, add_assoc]
  | succ j ih =>
    --> ih : ∀ (s t : St), s.x = t.x + z → s.m = t.m + z.1 ∧ s.c = t.c + z.1 ∧ 0 ≤ t.m ∧ 0 ≤ t.c → (∀ (u : Site), 0 ≤ u.1 → s.η (u + z) = t.η u) → JJ f g R j s = (lin (chi s.η)) f * JJ one g R j t
    --> ⊢ JJ f g R (j + 1) s = (lin (chi s.η)) f * JJ one g R (j + 1) t
    have l : s.x.1 = t.x.1 + z.1 := by simp [hx]
    by_cases c : t.x.1 < t.c
    --> c : t.x.1 < t.c
    · rw [JJ_zero c, JJ_zero (by omega), mul_zero]
    --> c : ¬t.x.1 < t.c
    have k (e σ) : JJ f g R j ((s.see σ).mv e) = lin (chi s.η) f * JJ one g R j ((t.see σ).mv e) := by
      rw [ih _ ((t.see σ).mv e) (by simp [hx, add_right_comm]) (by dsimp; /-> ⊢ max s.m (s.x.1 + (jd e).1) = max t.m (t.x.1 + (jd e).1) + z.1 ∧ (if s.x.1 + (jd e).1 < s.c then s.m + 1 else if s.x.1 < s.c then s.x.1 + (jd e).1 else s.c) = (if t.x.1 + (jd e).1 < t.c then t.m + 1 else if t.x.1 < t.c then t.x.1 + (jd e).1 else t.c) + z.1 ∧ 0 ≤ max t.m (t.x.1 + (jd e).1) ∧ 0 ≤ if t.x.1 + (jd e).1 < t.c then t.m + 1 else if t.x.1 < t.c then t.x.1 + (jd e).1 else t.c -/ omega)
        fun u hu => by simp [update_apply, hx, hη u hu]]
      --> ⊢ (lin (chi ((s.see σ).mv e).η)) f * JJ one g R j ((t.see σ).mv e) = …
      congr 1
      --> ⊢ (lin (chi ((s.see σ).mv e).η)) f = (lin (chi s.η)) f
      exact lin_congr fun S hS => prod_congr rfl fun u hu => by
        --> S : FS;  hS : f S ≠ 0;  u : Site;  hu : u ∈ S  ⊢ ↑(((s.see σ).mv e).η u) = ↑(s.η u)
        simp [show u ≠ s.x by rintro rfl; have := hf S hS _ hu; /-> hu : s.x ∈ S;  this : s.x.1 ≤ ↑Rs  ⊢ False -/ omega]
    rw [JJ, JJ, up, up, if_neg c, if_neg (by omega)]
    --> ⊢ 1 * (TT fair) (JJ f g R j) s = (lin (chi s.η)) f * (1 * (TT fair) (JJ one g R j) t)
    simp only [TT_def, k, av_mul, fair, hx, hη t.x (by omega)]; /-> ⊢ 1 * ((lin (chi s.η)) f * av ((1 + ↑(t.η t.x)) / 2) (1 - (1 + ↑(t.η t.x)) / 2) fun j_1 => JJ one g R j ((t.see (kd j_1)).mv j_1)) = (lin (chi s.η)) f * (1 * av ((1 + ↑(t.η t.x)) / 2) (1 - (1 + ↑(t.η t.x)) / 2) fun e => JJ one g R j (t.nx e)) -/ ring

def fresh (f : V) (s : St) : ℝ := (1 - up s) * TT fair (fun t => up t * lin (chi t.η) f) s
def cnv (w g : ℕ → ℝ) (n : ℕ) : ℝ := ∑ k ∈ range n, w k * g (n - 1 - k)

def Dec (F : St → ℝ) : Prop := ∃ C ≥ 0, ∀ {R} {s : St}, s.Inv R → ∀ n, |(TT fair ^ n) F s| ≤ C * theta s * 0.99 ^ n
theorem Dec.geo {F R} {s : St} (h : Dec F) (i : s.Inv R) : Geo fun n => (TT fair ^ n) F s := h.elim fun _ h => ⟨_, h.2 i⟩

theorem fresh_geo (f) : Dec (fresh f) := by
  obtain ⟨B, h⟩ := obs_bd f one
  --> B : ℝ;  h : ∀ (s : St), |obs f one s| ≤ B
  have B0 := (abs_nonneg _).trans (h (start 0))
  --> B0 : 0 ≤ B
  simp only [obs, sh_one, ip_one'] at h
  --> h : ∀ (s : St), |(lin (chi s.η)) f| ≤ B
  refine ⟨B * 1.02 ^ (8 * (0 : ℕ) : ℤ), by positivity, decay 0 (fun s => ?_) fun s h => by simp [fresh, up, show ¬ s.x.1 < s.c by omega]⟩
  --> R✝ : ℕ;  s✝ s : St  ⊢ |fresh f s| ≤ B
  rw [fresh, up]; split <;> simp [B0]
  --> h✝ : s.x.1 < s.c  ⊢ |(TT fair) (fun t => up t * (lin (chi t.η)) f) s| ≤ B
  exact TT_bd (fun t => by rw [up]; split <;> simp [*]) _

theorem duhamel {f g Rs R} (hf : Below Rs f) (hg : Above R g) (n) {s : St} (hs : s.Inv Rs) :
    (TT fair ^ n) (JJ f g R 0) s = JJ f g R n s + cnv (fun k => (TT fair ^ k) (fresh f) s) (gseq g R) n := by
  induction n generalizing s with
  --> ⊢ (TT fair ^ 0) (JJ f g R 0) s = JJ f g R 0 s + cnv (fun k => (TT fair ^ k) (fresh f) s) (gseq g R) 0
  | zero => simp [cnv]
  | succ n ih =>
    --> ih : ∀ {s : St}, St.Inv Rs s → (TT fair ^ n) (JJ f g R 0) s = JJ f g R n s + cnv (fun k => (TT fair ^ k) (fresh f) s) (gseq g R) n
    --> ⊢ (TT fair ^ (n + 1)) (JJ f g R 0) s = JJ f g R (n + 1) s + cnv … (gseq g R) (n + 1)
    have e : TT fair (JJ f g R n) s = JJ f g R (n + 1) s + fresh f s * gseq g R n := by
      rw [JJ, fresh, up]; split_ifs with c; swap; /-> c : ¬s.x.1 < s.c  ⊢ (TT fair) (JJ f g R n) s = 1 * (TT fair) (JJ f g R n) s + (1 - 1) * (TT fair) (fun t => up t * (lin (chi t.η)) f) s * gseq g R n -/ · simp
      --> c : s.x.1 < s.c
      --> ⊢ (TT fair) (JJ f g R n) s = 0 * (TT fair) (JJ f g R n) s + (1 - 0) * (TT fair) (fun t => up t * (lin (chi t.η)) f) s * gseq g R n
      rw [TT_congr (G := gseq g R n • fun t => up t * lin (chi t.η) f)]; /-> ⊢ (TT fair) (gseq g R n • fun t => up t * (lin (chi t.η)) f) s = 0 * (TT fair) (gseq g R n • fun t => up t * (lin (chi t.η)) f) s + … -/ · simp [mul_comm]
      --> ⊢ ∀ (e : ℕ), JJ f g R n (s.nx e) = (gseq g R n • fun t => up t * (lin (chi t.η)) f) (s.nx e)
      intro e
      --> e : ℕ
      simp only [Pi.smul_apply, up]; split_ifs with d; /-> d : (s.nx e).x.1 < (s.nx e).c  ⊢ JJ f g R n (s.nx e) = gseq g R n • (0 * (lin (chi (s.nx e).η)) f) -/ · simp [JJ_zero d]
      --> d : ¬(s.nx e).x.1 < (s.nx e).c  ⊢ JJ f g R n (s.nx e) = gseq g R n • (1 * (lin (chi (s.nx e).η)) f)
      have := hs.a; dsimp at d
      --> d : ¬s.x.1 + (jd e).1 < if s.x.1 + (jd e).1 < s.c then s.m + 1 else if s.x.1 < s.c then s.x.1 + (jd e).1 else s.c
      --> this : ↑Rs ≤ s.m ∧ ↑Rs < s.c ∧ s.x.1 ≤ s.m ∧ (s.x.1 < s.c → s.c = s.m + 1)
      rw [JJ_shift hf hg (z := s.x + jd e) (by dsimp; omega) n (s.nx e) ⟨0, 0, 0, 0⟩ (by simp) (by dsimp; /-> ⊢ max s.m (s.x.1 + (jd e).1) = 0 + (s.x.1 + (jd e).1) ∧ (if s.x.1 + (jd e).1 < s.c then s.m + 1 else if s.x.1 < s.c then s.x.1 + (jd e).1 else s.c) = 0 + (s.x.1 + (jd e).1) ∧ 0 ≤ 0 ∧ 0 ≤ 0 -/ omega)
        fun u hu => (hs.see _).b _ (by dsimp; /-> u : Site;  hu : 0 ≤ u.1  ⊢ s.m < u.1 + (s.x.1 + (jd e).1) -/ omega)]
      --> ⊢ (lin (chi (s.nx e).η)) f * JJ one g R n { x := 0, m := 0, c := 0, η := 0 } = …
      simp [gseq, mul_comm]
    rw [TT_succ, TT_congr (G := JJ f g R n + ∑ k ∈ range n, gseq g R (n - 1 - k) • (TT fair ^ k) (fresh f))
      fun e => by rw [ih (hs.nx e)]; /-> e : ℕ  ⊢ JJ f g R n (s.nx e) + cnv (fun k => (TT fair ^ k) (fresh f) (s.nx e)) (gseq g R) n = (JJ f g R n + ∑ k ∈ range n, gseq g R (n - 1 - k) • (TT fair ^ k) (fresh f)) (s.nx e) -/ simp [cnv, mul_comm]]
    --> ⊢ (TT fair) (JJ f g R n + ∑ k ∈ range n, gseq g R (n - 1 - k) • (TT fair ^ k) (fresh f)) s = …
    simp [e, cnv, sum_range_succ', TT_succ, Nat.sub_sub, add_comm 1, mul_comm]; /-> ⊢ JJ f g R (n + 1) s + fresh f s * gseq g R n + ∑ x ∈ range n, gseq g R (n - (x + 1)) * (TT fair) ((TT fair ^ x) (fresh f)) s = JJ f g R (n + 1) s + (∑ x ∈ range n, gseq g R (n - (x + 1)) * (TT fair) ((TT fair ^ x) (fresh f)) s + fresh f s * gseq g R n) -/ ring

def Ent (R : ℕ) (s : St) : Prop := s.Inv R ∧ s.η = 0 ∧ (s.x.1 < s.c ∨ s.m = s.x.1 ∧ s.c = s.x.1)
theorem ent_start : Ent 0 (start 0) := ⟨start_inv 0, rfl, by decide⟩
theorem ent_mv (R e) : Ent R ((start R).mv e) := ⟨(start_inv R).mv e, rfl, by dsimp [start]; /-> ⊢ (0 + (jd e).1 < if 0 + (jd e).1 < ↑R + 1 then ↑R + 1 else if 0 < ↑R + 1 then 0 + (jd e).1 else ↑R + 1) ∨ max (↑R) (0 + (jd e).1) = 0 + (jd e).1 ∧ (if 0 + (jd e).1 < ↑R + 1 then ↑R + 1 else if 0 < ↑R + 1 then 0 + (jd e).1 else ↑R + 1) = 0 + (jd e).1 -/ omega⟩

theorem decomp {f g Rs R s} (hf : Below Rs f) (hg : Above R g) (n) (hx : Ent Rs s) :
    obs f ((PJ ^ n) g) s = (TT fair ^ n) (conn R * obs f g) s +
      (f ∅ * up s * gseq g R n + cnv (fun k => (TT fair ^ k) (fresh f) s) (gseq g R) n) := by
  have e : JJ f g R n s = f ∅ * up s * gseq g R n := by
    obtain ⟨⟨a, -⟩, b, c⟩ := hx
    --> a : ↑Rs ≤ s.m ∧ ↑Rs < s.c ∧ s.x.1 ≤ s.m ∧ (s.x.1 < s.c → s.c = s.m + 1);  b : s.η = 0
    --> c : s.x.1 < s.c ∨ s.m = s.x.1 ∧ s.c = s.x.1
    rw [up]; split_ifs with d; /-> d : s.x.1 < s.c  ⊢ JJ f g R n s = f ∅ * 0 * gseq g R n -/ simp [JJ_zero d]
    --> d : ¬s.x.1 < s.c  ⊢ JJ f g R n s = f ∅ * 1 * gseq g R n
    rw [JJ_shift hf hg (z := s.x) (by omega) n s ⟨0, 0, 0, 0⟩ (by simp) (by dsimp; omega) (by simp [b]), b, funext chi_zero, lin_ite, mul_one]; /-> ⊢ f ∅ * JJ one g R n { x := 0, m := 0, c := 0, η := 0 } = f ∅ * gseq g R n -/ rfl
  rw [← e, ← duhamel hf hg n hx.1, show JJ f g R 0 = obs f g - conn R * obs f g by ext; simp [JJ, sub_mul]]; /-> ⊢ obs f ((PJ ^ n) g) s = (TT fair ^ n) (conn R * obs f g) s + (TT fair ^ n) (obs f g - conn R * obs f g) s -/ simp [TT_obs]

theorem conn_geo (f g R) : Dec (conn R * obs f g) := by
  obtain ⟨B, h⟩ := obs_bd f g
  --> B : ℝ;  h : ∀ (s : St), |obs f g s| ≤ B
  have B0 := (abs_nonneg _).trans (h (start 0))
  --> B0 : 0 ≤ B
  exact ⟨B * 1.02 ^ (8 * R : ℤ), by positivity, decay R (fun s => by dsimp [conn]; split <;> simp [*]) fun s h => by simp [conn, h.not_gt]⟩

theorem Geo.summable {w} (h : Geo w) : Summable w :=
  h.elim fun C h => .of_norm_bounded ((summable_geometric_of_lt_one (by norm_num) (by norm_num)).mul_left C) h

def psum (a : ℕ → ℝ) (n : ℕ) : ℝ := ∑ k ∈ range n, a k

theorem psum_cnv (w g) : psum (cnv w g) = cnv w (psum g) := by
  ext n; induction n with
  --> ⊢ psum (cnv w g) 0 = cnv w (psum g) 0
  | zero => rfl
  | succ n ih =>
    --> n : ℕ;  ih : psum (cnv w g) n = cnv w (psum g) n  ⊢ psum (cnv w g) (n + 1) = cnv w (psum g) (n + 1)
    rw [psum, sum_range_succ, ← psum, ih]
    --> ⊢ cnv w (psum g) n + cnv w g n = cnv w (psum g) (n + 1)
    simp [cnv, sum_range_succ, psum, ← sum_add_distrib]
    --> ⊢ ∑ x ∈ range n, (w x * ∑ k ∈ range (n - 1 - x), g k + w x * g (n - 1 - x)) = ∑ x ∈ range n, w x * ∑ k ∈ range (n - x), g k
    exact sum_congr rfl fun k hk => by rw [show n - k = n - 1 - k + 1 by grind, sum_range_succ, mul_add]
theorem cnv_comm (w g) : cnv w g = cnv g w := by
  ext n; rw [cnv, ← sum_range_reflect]; /-> n : ℕ  ⊢ ∑ j ∈ range n, w (n - 1 - j) * g (n - 1 - (n - 1 - j)) = cnv g w n -/ exact sum_congr rfl fun k hk => by rw [mul_comm]; congr 2; /-> k : ℕ;  hk : k ∈ range n  ⊢ n - 1 - (n - 1 - k) = k -/ grind

/-- The Cesàro limit along an ultrafilter. -/
def CL (U : Ultrafilter ℕ) (a : ℕ → ℝ) (x : ℝ) : Prop := Tendsto (fun n => psum a n / n) U (𝓝 x)

section
variable {U : Ultrafilter ℕ} {a b w : ℕ → ℝ} {x y B : ℝ}

theorem CL.lin (ha : CL U a x) (hb : CL U b y) (p q : ℝ) {z} (h : ∀ n, w n = p * a n + q * b n) (e : z = p * x + q * y) :
    CL U w z := by
  simpa [CL, psum, h, e, sum_add_distrib, ← mul_sum, add_div, mul_div_assoc] using (ha.const_mul p).add (hb.const_mul q)

theorem cl_lim (hU : U.1 ≤ atTop) (h : Tendsto a atTop (𝓝 x)) : CL U a x := by
  simpa [CL, psum, div_eq_inv_mul] using h.cesaro.mono_left hU

theorem psum_bd (h : ∀ n, |a n| ≤ B) {k n : ℕ} (hk : k ≤ n) : |psum a k / n| ≤ B := by
  have B0 := (abs_nonneg _).trans (h 0)
  --> B0 : 0 ≤ B
  rw [abs_div]; apply div_le_of_le_mul₀ (abs_nonneg _) B0
  --> ⊢ |psum a k| ≤ B * |↑n|
  grw [psum, abs_sum_le_sum_abs, sum_le_sum fun i _ => h i]; simp [mul_comm]; /-> ⊢ B * ↑k ≤ B * ↑n -/ gcongr

theorem psum_sub (h : ∀ n, |a n| ≤ B) (n j) : |psum a n - psum a (n - j)| ≤ j * B := by
  have B0 := (abs_nonneg _).trans (h 0)
  --> B0 : 0 ≤ B
  grw [psum, psum, ← sum_Ico_eq_sub _ (by omega), abs_sum_le_sum_abs, sum_le_sum fun i _ => h i]
  --> ⊢ ∑ i ∈ Ico (n - j) n, B ≤ ↑j * B
  simp only [sum_const, Nat.card_Ico, nsmul_eq_mul]; gcongr; /-> ⊢ n - (n - j) ≤ j -/ omega

theorem cl_ex (U) (h : ∀ n, |a n| ≤ B) : ∃ x, CL U a x :=
  (isCompact_Icc.ultrafilter_le_nhds' (U.map fun n => psum a n / n) (Ultrafilter.mem_map.2 <| univ_mem' fun n => abs_le.1 (psum_bd h (le_refl n)))).imp fun _ h => h.2

theorem cl_cnv (hU : U.1 ≤ atTop) (hw : Summable w) (h : ∀ n, |a n| ≤ B) (ha : CL U a x) : CL U (cnv w a) ((∑' k, w k) * x) := by
  have e (n : ℕ) : psum (cnv w a) n / n = ∑' k, w k * (psum a (n - (1 + k)) / n) := by
    rw [psum_cnv, cnv, sum_div, tsum_eq_sum (s := range n) fun k hk => by simp [psum, show n - (1 + k) = 0 by grind]]
    --> ⊢ ∑ i ∈ range n, w i * psum a (n - 1 - i) / ↑n = ∑ b ∈ range n, w b * (psum a (n - (1 + b)) / ↑n)
    simp [mul_div_assoc, Nat.sub_sub]
  simp only [CL, e, ← tsum_mul_right]
  --> ⊢ Tendsto (fun n => ∑' (k : ℕ), w k * (psum a (n - (1 + k)) / ↑n)) (↑U) (𝓝 (∑' (x_1 : ℕ), w x_1 * x))
  refine tendsto_tsum_of_dominated_convergence (hw.norm.mul_right B) (fun k => .const_mul _ ?_)
    (.of_forall fun n k => norm_mul_le_of_le le_rfl (psum_bd h (by omega)))
  --> k : ℕ  ⊢ Tendsto (fun x => psum a (x - (1 + k)) / ↑x) (↑U) (𝓝 x)
  generalize 1 + k = j
  --> j : ℕ  ⊢ Tendsto (fun x => psum a (x - j) / ↑x) (↑U) (𝓝 x)
  refine ha.congr_dist (squeeze_zero (fun _ => dist_nonneg) (fun n => ?_) ((tendsto_const_div_atTop_nhds_zero_nat (j * B)).mono_left hU))
  --> n : ℕ  ⊢ dist (psum a n / ↑n) (psum a (n - j) / ↑n) ≤ ↑j * B / ↑n
  grw [Real.dist_eq, ← sub_div, abs_div, psum_sub h, Nat.abs_cast]

theorem cl_le (hU : U.1 ≤ atTop) (ha : CL U a x) (h : ∀ᶠ n in atTop, a n ≤ B) : x ≤ B :=
  le_of_tendsto_of_tendsto' ha (cl_lim (a := fun n => max (a n) B) hU (tendsto_const_nhds.congr' (h.mono (by simp))))
    fun n => by unfold psum; gcongr; /-> k : ℕ;  a✝ : k ∈ range n  ⊢ a k ≤ (fun n => max (a n) B) k -/ simp

def tot (f : V) (s : St) : ℝ := f ∅ * up s + ∑' k, (TT fair ^ k) (fresh f) s

theorem cl_obs (hU : U.1 ≤ atTop) {f g Rs R s} (hf : Below Rs f) (hg : Above R g) (hx : Ent Rs s) (h : CL U (gseq g R) y) :
    CL U (fun n => obs f ((PJ ^ n) g) s) (tot f s * y) :=
  (gseq_bd g R).elim fun _ hB => (cl_lim hU ((conn_geo f g R).geo hx.1).summable.tendsto_atTop_zero).lin
    (h.lin (cl_cnv hU ((fresh_geo f).geo hx.1).summable hB h) (f ∅ * up s) 1 (fun _ => rfl) rfl) 1 1
    (fun n => by simp only [decomp hf hg n hx, one_mul]) (by rw [tot]; /-> ⊢ (f ∅ * up s + ∑' (k : ℕ), (TT fair ^ k) (fresh f) s) * y = 1 * 0 + 1 * (f ∅ * up s * y + 1 * ((∑' (k : ℕ), (TT fair ^ k) (fresh f) s) * y)) -/ ring)

theorem cl_one (hU : U.1 ≤ atTop) (R) : ∃ y, CL U (gseq one R) y ∧ ∀ {f Rs s}, Below Rs f → Ent Rs s → tot f s * y = f ∅ :=
  (gseq_bd one R).elim fun _ h => (cl_ex U h).imp fun y h => ⟨h, fun hf hx =>
    tendsto_nhds_unique (cl_obs hU hf (one_above R) hx h) (cl_lim hU (by simp [obs, hx.2.1, ip_zero]))⟩

theorem obs_start (g : V) : obs one g (start 0) = g ∅ := by
  rw [obs, start, sh_zero, ip_zero, ← lin_ite]; /-> ⊢ (lin ⇑one) g = (lin fun S => if S = ∅ then 1 else 0) g -/ exact lin_congr fun _ _ => one_ap _

theorem cl_gseq (hU : U.1 ≤ atTop) {g R} (hg : Above R g) (hQ : CL U (fun n => (PJ ^ n) g ∅) x)
    (hy : tot one (start 0) * y = one ∅) : CL U (gseq g R) (y * x) := by
  obtain ⟨z, h⟩ := (gseq_bd g R).elim fun _ => cl_ex U
  --> z : ℝ;  h : CL U (gseq g R) z
  have := cl_obs hU (one_below 0) hg ent_start h
  --> this : CL U (fun n => obs one ((PJ ^ n) g) (start 0)) (tot one (start 0) * z)
  simp only [obs_start] at this
  --> this : CL U (fun n => ((PJ ^ n) g) ∅) (tot one (start 0) * z)
  rwa [tendsto_nhds_unique hQ this, ← mul_assoc, mul_comm y, hy, one_ap, if_pos rfl, one_mul]

theorem lace1 (hU : U.1 ≤ atTop) (f : V) {g} (hQ : CL U (fun n => (PJ ^ n) g ∅) x) : CL U (fun n => ip 0 f ((PJ ^ n) g)) (f ∅ * x) := by
  obtain ⟨y, -, h⟩ := cl_one hU 0
  --> y : ℝ;  h : ∀ {f : V} {Rs : ℕ} {s : St}, Below Rs f → Ent Rs s → tot f s * y = f ∅
  obtain ⟨Rs, hf, -⟩ := ex_below f
  --> Rs : ℕ;  hf : Below Rs f
  obtain ⟨R, -, hg⟩ := ex_below g
  --> R : ℕ;  hg : Above R g
  have e : Ent Rs (start Rs) := ⟨start_inv _, rfl, by simp [start]⟩
  have := cl_obs hU hf hg e (cl_gseq hU hg hQ (h (one_below 0) ent_start))
  --> this : CL U (fun n => obs f ((PJ ^ n) g) (start Rs)) (tot f (start Rs) * (y * x))
  rw [← mul_assoc, h hf e] at this; /-> this : CL U (fun n => obs f ((PJ ^ n) g) (start Rs)) (f ∅ * x) -/ simpa [obs, start] using this

/-- The sum over the connected paths of at most `K` steps. -/
def CC (f g : V) (Rs R K : ℕ) : ℝ := dl (-1) Rs (Wk fair K (conn R * obs f g))

theorem lace2 (hU : U.1 ≤ atTop) {f g Rs R} (R') (hf : Below Rs f) (hg : Above R g) (hQ : CL U (fun n => (PJ ^ n) g ∅) x) :
    CL U (fun K => psum (fun n => ip 0 f (DJ ((PJ ^ n) g))) K - CC f g Rs R K + x * CC f one Rs R' K) 0 := by
  obtain ⟨y, h1, h⟩ := cl_one hU R'
  --> y : ℝ;  h1 : CL U (gseq one R') y
  --> h : ∀ {f : V} {Rs : ℕ} {s : St}, Below Rs f → Ent Rs s → tot f s * y = f ∅
  have h0 := h (one_below 0) ent_start
  --> h0 : tot one (start 0) * y = one ∅
  let w (k : ℕ) := dl (-1) Rs ((TT fair ^ k) (fresh f))
  let z := f ∅ * dl (-1) Rs up
  have e {g R} (hg : Above R g) (K) : cnv (z + psum w ·) (gseq g R) K = psum (fun n => ip 0 f (DJ ((PJ ^ n) g))) K - CC f g Rs R K := by
    trans psum (gseq g R) K * z + cnv (gseq g R) (psum w) K
    --> ⊢ cnv (fun x => z + psum w x) (gseq g R) K = psum (gseq g R) K * z + cnv (gseq g R) (psum w) K
    · rw [cnv_comm]; /-> ⊢ cnv (gseq g R) (fun x => z + psum w x) K = psum (gseq g R) K * z + cnv (gseq g R) (psum w) K -/ simp [cnv, psum, mul_add, sum_add_distrib, sum_mul]
    --> ⊢ psum (gseq g R) K * z + cnv (gseq g R) (psum w) K = …
    simp only [← psum_cnv, cnv_comm _ w, CC, Wk, LinearMap.sum_apply, map_sum, psum, ← sum_sub_distrib, sum_mul, ← sum_add_distrib]
    --> ⊢ ∑ x ∈ range K, (gseq g R x * z + cnv w (gseq g R) x) = ∑ x ∈ range K, ((ip 0 f) (DJ ((PJ ^ x) g)) - (dl (-1) Rs) ((TT fair ^ x) (conn R * obs f g)))
    refine sum_congr rfl fun n _ => ?_
    --> n : ℕ;  x✝ : n ∈ range K
    --> ⊢ gseq g R n * z + cnv w (gseq g R) n = (ip 0 f) (DJ ((PJ ^ n) g)) - (dl (-1) Rs) ((TT fair ^ n) (conn R * obs f g))
    rw [show ip 0 f (DJ ((PJ ^ n) g)) = dl (-1) Rs ((TT fair ^ n) (conn R * obs f g) + ((f ∅ * gseq g R n) • up +
      ∑ k ∈ range n, gseq g R (n - 1 - k) • (TT fair ^ k) (fresh f))) from ?_]
    --> ⊢ gseq g R n * z + cnv w (gseq g R) n = (dl (-1) Rs) ((TT fair ^ n) (conn R * obs f g) + ((f ∅ * gseq g R n) • up + ∑ k ∈ range n, gseq g R (n - 1 - k) • (TT fair ^ k) (fresh f))) - …
    · simp [z, w, cnv, mul_comm (gseq ..)]; /-> ⊢ f ∅ * (dl (-1) Rs) up * gseq g R n = f ∅ * gseq g R n * (dl (-1) Rs) up -/ ring
    --> ⊢ (ip 0 f) (DJ ((PJ ^ n) g)) = (dl (-1) Rs) ((TT fair ^ n) (conn R * obs f g) + ((f ∅ * gseq g R n) • up + ∑ k ∈ range n, gseq g R (n - 1 - k) • (TT fair ^ k) (fresh f)))
    rw [← sh_zero (DJ _), DJ, ip_AV]
    --> ⊢ (av (1 / 2) (-1 / 2) fun j => (ip 0 f) ((mp (tr (0 + jd j))) ((PJ ^ n) g))) = …
    refine congrArg _ (funext fun e => (decomp hf hg n (ent_mv Rs e)).trans ?_)
    --> e : ℕ
    --> ⊢ (TT fair ^ n) (conn R * obs f g) ((start Rs).mv e) + (f ∅ * up ((start Rs).mv e) * gseq g R n + cnv (fun k => (TT fair ^ k) (fresh f) ((start Rs).mv e)) (gseq g R) n) = … ((start Rs).mv e)
    simp [cnv, mul_comm (gseq ..)]; /-> ⊢ f ∅ * up ((start Rs).mv e) * gseq g R n = f ∅ * gseq g R n * up ((start Rs).mv e) -/ ring
  have S (e) : HasSum (fun k => (TT fair ^ k) (fresh f) ((start Rs).mv e)) (f ∅ / y + -f ∅ * up ((start Rs).mv e)) := by
    rw [← eq_div_of_mul_eq (by rintro rfl; simp [one_ap] at h0) (h hf (ent_mv Rs e))]
    --> ⊢ HasSum … (tot f ((start Rs).mv e) + -f ∅ * up ((start Rs).mv e))
    simpa [tot] using ((fresh_geo f).geo (ent_mv Rs e).1).summable.hasSum
  have W0 : HasSum w (-z) := (congrArg (HasSum w ·) (by simp only [av_add, av_mul, av_const, z, dl_def]; ring)).mp (hasSum_av S)
  obtain ⟨C, -, hC⟩ := fresh_geo f
  --> C : ℝ
  --> hC : ∀ {R : ℕ} {s : St}, St.Inv R s → ∀ (n : ℕ), |(TT fair ^ n) (fresh f) s| ≤ C * theta s * 0.99 ^ n
  have Wg : Geo (z + psum w ·) := ⟨C * dl 1 Rs theta / (1 - 0.99), fun n => by
    --> n : ℕ  ⊢ |(fun x => z + psum w x) n| ≤ C * (dl 1 Rs) theta / (1 - 0.99) * 0.99 ^ n
    rw [div_mul_eq_mul_div, show |z + psum w n| = dist (psum w n) (-z) by simp [dist, add_comm]]
    --> ⊢ dist (psum w n) (-z) ≤ C * (dl 1 Rs) theta * 0.99 ^ n / (1 - 0.99)
    refine dist_le_of_le_geometric_of_tendsto 0.99 _ (by norm_num) (fun n => ?_) W0.tendsto_sum_nat n
    --> ⊢ dist (∑ i ∈ range n, w i) (∑ i ∈ range (n + 1), w i) ≤ C * (dl 1 Rs) theta * 0.99 ^ n
    rw [sum_range_succ, dist_self_add_right]
    --> ⊢ ‖w n‖ ≤ C * (dl 1 Rs) theta * 0.99 ^ n
    exact (dl_abs (G := (C * 0.99 ^ n) • theta) fun s i => (hC i n).trans_eq (mul_right_comm ..)).trans_eq (by simp; /-> ⊢ C * 0.99 ^ n * (dl 1 Rs) theta = C * (dl 1 Rs) theta * 0.99 ^ n -/ ring)⟩
  obtain ⟨_, b1⟩ := gseq_bd g R
  --> b1 : ∀ (j : ℕ), |gseq g R j| ≤ w✝
  obtain ⟨_, b2⟩ := gseq_bd one R'
  --> b1 : ∀ (j : ℕ), |gseq g R j| ≤ w✝¹;  b2 : ∀ (j : ℕ), |gseq one R' j| ≤ w✝
  refine (cl_cnv hU Wg.summable b1 (cl_gseq hU hg hQ h0)).lin (cl_cnv hU Wg.summable b2 h1) 1 (-x) (fun K => ?_) (by ring)
  --> K : ℕ
  --> ⊢ … = 1 * cnv (fun x => z + psum w x) (gseq g R) K + -x * cnv (fun x => z + psum w x) (gseq one R') K
  rw [e hg, e (one_above _)]; /-> ⊢ … = 1 * (psum (fun n => (ip 0 f) (DJ ((PJ ^ n) g))) K - CC f g Rs R K) + -x * (psum (fun n => (ip 0 f) (DJ ((PJ ^ n) one))) K - CC f one Rs R' K) -/ simp [psum]

theorem PJ_bd (g) : ∃ B, ∀ n : ℕ, |(PJ ^ n) g ∅| ≤ B := by
  obtain ⟨B, h⟩ := obs_bd one g
  --> B : ℝ;  h : ∀ (s : St), |obs one g s| ≤ B
  have (n : ℕ) : ∀ s, |(TT fair ^ n) (obs one g) s| ≤ B := by
    induction n with
    --> ⊢ ∀ (s : St), |(TT fair ^ 0) (obs one g) s| ≤ B
    | zero => exact h
    --> ih : ∀ (s : St), |(TT fair ^ n) (obs one g) s| ≤ B
    --> ⊢ ∀ (s : St), |(TT fair ^ (n + 1)) (obs one g) s| ≤ B
    | succ n ih => rw [TT_succ]; /-> ⊢ ∀ (s : St), |(TT fair) ((TT fair ^ n) (obs one g)) s| ≤ B -/ exact TT_bd ih
  exact ⟨B, fun n => by simpa [TT_obs, obs_start] using this n (start 0)⟩

theorem PP_le {g} (h : ∀ s : St, s.Inv 0 → s.c = s.m + 1 → |obs one g s| ≤ B * theta s) (n : ℕ) : |(PP ^ n) g ∅| ≤ 100 * B := by
  have B0 : 0 ≤ B := by simpa [theta, start] using (abs_nonneg _).trans (h _ (start_inv 0) rfl)
  grw [← obs_start, PP_tight B0 h n _ (start_inv 0) rfl]
  --> ⊢ B * 0.99 ^ n * 1.02 ^ ((start 0).m - (start 0).x.1) + 100 * B * (1 - 0.99 ^ n) ≤ 100 * B
  simp [start]; /-> ⊢ B * 0.99 ^ n + 100 * B * (1 - 0.99 ^ n) ≤ 100 * B -/ linarith [show 0 ≤ B * 0.99 ^ n by positivity]
theorem PP_bd (g) : ∃ B, ∀ n : ℕ, |(PP ^ n) g ∅| ≤ B := (obs_bd one g).elim fun _ h => ⟨_, PP_le fun s i _ =>
  (h s).trans (le_mul_of_one_le_right ((abs_nonneg _).trans (h s)) (one_le_zpow₀ (by norm_num) (by have := i.a; /-> this : ↑0 ≤ s.m ∧ ↑0 < s.c ∧ s.x.1 ≤ s.m ∧ (s.x.1 < s.c → s.c = s.m + 1)  ⊢ 0 ≤ s.m - s.x.1 - 8 * max 0 (s.x.1 - s.c + 1) -/ omega)))⟩

theorem ex_Q (U) {P : Module.End ℝ V} (h : ∀ g, ∃ B, ∀ n : ℕ, |(P ^ n) g ∅| ≤ B) : ∃ Q : V →ₗ[ℝ] ℝ, ∀ g, CL U (fun n => (P ^ n) g ∅) (Q g) := by
  choose Q q using fun g => (h g).elim fun _ => cl_ex U
  --> Q : V → ℝ;  q : ∀ (g : V), CL U (fun n => ((P ^ n) g) ∅) (Q g)
  exact ⟨⟨⟨Q, fun f g => tendsto_nhds_unique (q _) ((q f).lin (q g) 1 1 (by simp) (by simp))⟩,
    fun c f => tendsto_nhds_unique (q _) ((q f).lin (q f) c 0 (by simp) (by simp))⟩, q⟩

theorem psum_obs {g R} (hg : Above R g) : ∃ C, ∀ n (s : St), s.Inv 0 → s.c = s.m + 1 →
    |obs one (∑ k ∈ range n, (PJ ^ k) g) s| ≤ C * (1 + |psum (gseq g R) n|) * theta s := by
  obtain ⟨A, A0, a⟩ := conn_geo one g R
  --> A : ℝ;  A0 : A ≥ 0
  --> a : ∀ {R_1 : ℕ} {s : St}, St.Inv R_1 s → ∀ (n : ℕ), |(TT fair ^ n) (conn R * obs one g) s| ≤ A * theta s * 0.99 ^ n
  obtain ⟨C, C0, c⟩ := fresh_geo one
  --> C : ℝ;  C0 : C ≥ 0
  --> c : ∀ {R : ℕ} {s : St}, St.Inv R s → ∀ (n : ℕ), |(TT fair ^ n) (fresh one) s| ≤ C * theta s * 0.99 ^ n
  obtain ⟨B, b⟩ := gseq_bd g R
  --> B : ℝ;  b : ∀ (j : ℕ), |gseq g R j| ≤ B
  have B0 := (abs_nonneg _).trans (b 0)
  --> B0 : 0 ≤ B
  have S (k) := summable_pow_mul_geometric_of_norm_lt_one (r := (0.99 : ℝ)) k (by norm_num [abs_lt])
  --> S : ∀ (k : ℕ), Summable fun n => ↑n ^ k * 0.99 ^ n
  obtain ⟨D, d⟩ := ((S 0).mul_left (A + C + C * B)).add ((S 1).mul_left (C * B))
  --> D : ℝ;  d : HasSum (fun b => (A + C + C * B) * (↑b ^ 0 * 0.99 ^ b) + C * B * (↑b ^ 1 * 0.99 ^ b)) D
  refine ⟨D, fun n s i e => ?_⟩
  --> n : ℕ;  s : St;  i : St.Inv 0 s;  e : s.c = s.m + 1
  --> ⊢ |obs one (∑ k ∈ range n, (PJ ^ k) g) s| ≤ D * (1 + |psum (gseq g R) n|) * theta s
  have t : 0 < theta s := by unfold theta; /-> ⊢ 0 < 1.02 ^ (s.m - s.x.1 - 8 * max 0 (s.x.1 - s.c + 1)) -/ positivity
  have E (k) := duhamel (one_below 0) hg k i
  --> E : ∀ (k : ℕ), (TT fair ^ k) (JJ one g R 0) s = JJ one g R k s + cnv (fun k => (TT fair ^ k) (fresh one) s) (gseq g R) k
  simp only [show JJ one g R 0 = obs one g - conn R * obs one g by ext; simp [JJ, sub_mul], map_sub, TT_obs, Pi.sub_apply,
    JJ_zero (s := s) (by have := i.a; omega), zero_add, sub_eq_iff_eq_add, obs] at E
  --> E : ∀ (k : ℕ), (ip s.η one) ((mp (tr s.x)) ((PJ ^ k) g)) = … + (TT fair ^ k) (conn R * obs one g) s
  simp only [obs, map_sum, E, sum_add_distrib]
  --> ⊢ |∑ x ∈ range n, cnv (fun k => (TT fair ^ k) (fresh one) s) (gseq g R) x + ∑ x ∈ range n, (TT fair ^ x) (conn R * obs one g) s| ≤ …
  grw [← psum, psum_cnv, cnv, ← sum_add_distrib, abs_sum_le_sum_abs, ← sum_le_hasSum (range n) (fun _ _ => by positivity) d, mul_assoc, sum_mul]
  --> ⊢ ∑ i ∈ range n, |(TT fair ^ i) (fresh one) s * psum (gseq g R) (n - 1 - i) + (TT fair ^ i) (conn R * obs one g) s| ≤ ∑ i ∈ range n, ((A + C + C * B) * (↑i ^ 0 * 0.99 ^ i) + C * B * (↑i ^ 1 * 0.99 ^ i)) * ((1 + |psum (gseq g R) n|) * theta s)
  refine sum_le_sum fun k _ => ?_
  --> k : ℕ;  x✝ : k ∈ range n
  --> ⊢ |(TT fair ^ k) (fresh one) s * psum (gseq g R) (n - 1 - k) + (TT fair ^ k) (conn R * obs one g) s| ≤ ((A + C + C * B) * (↑k ^ 0 * 0.99 ^ k) + C * B * (↑k ^ 1 * 0.99 ^ k)) * …
  grw [abs_add_le, abs_mul, a i, c i, Nat.sub_sub, ← sub_sub_cancel (psum (gseq g R) n) (psum _ (n - _)), abs_sub, psum_sub b, ← sub_nonneg]
  --> ⊢ 0 ≤ … - (C * theta s * 0.99 ^ k * (|psum (gseq g R) n| + ↑(1 + k) * B) + A * theta s * 0.99 ^ k)
  push_cast; ring_nf; /-> ⊢ 0 ≤ A * |psum (gseq g R) n| * theta s * (99 / 100) ^ k + C * B * ↑k * |psum (gseq g R) n| * theta s * (99 / 100) ^ k + C * B * |psum (gseq g R) n| * theta s * (99 / 100) ^ k + C * theta s * (99 / 100) ^ k -/ positivity

/-- The two chains have the same limit. -/
theorem same_Q (hU : U.1 ≤ atTop) : ∃ Q : V →ₗ[ℝ] ℝ, Q one = 1 ∧ (∀ g, Q (PP g) = Q g) ∧
    ∀ g, CL U (fun n => (PP ^ n) g ∅) (Q g) ∧ CL U (fun n => (PJ ^ n) g ∅) (Q g) := by
  obtain ⟨Q, q⟩ := ex_Q U PP_bd
  --> Q : V →ₗ[ℝ] ℝ;  q : ∀ (g : V), CL U (fun n => ((PP ^ n) g) ∅) (Q g)
  obtain ⟨J, j⟩ := ex_Q U PJ_bd
  --> J : V →ₗ[ℝ] ℝ;  j : ∀ (g : V), CL U (fun n => ((PJ ^ n) g) ∅) (J g)
  have Z (c : ℝ) := (tendsto_const_div_atTop_nhds_zero_nat c).mono_left hU
  --> Z : ∀ (c : ℝ), Tendsto (fun n => c / ↑n) (↑U) (𝓝 0)
  have q1 : Q one = 1 := tendsto_nhds_unique (q _) (cl_lim hU (by simp [one_ap]))
  have j1 : J one = 1 := tendsto_nhds_unique (j _) (cl_lim hU (by simp [one_ap]))
  have t (h) : Q (PP h) = Q h := by
    obtain ⟨B, b⟩ := PP_bd h
    --> B : ℝ;  b : ∀ (n : ℕ), |((PP ^ n) h) ∅| ≤ B
    rw [← sub_eq_zero, ← map_sub]
    --> ⊢ Q (PP h - h) = 0
    refine tendsto_nhds_unique (q _) (squeeze_zero_norm (fun n => ?_) (Z (B + B)))
    --> n : ℕ  ⊢ ‖psum (fun n => ((PP ^ n) (PP h - h)) ∅) n / ↑n‖ ≤ (B + B) / ↑n
    simp only [map_sub, Finsupp.sub_apply, ← Module.End.mul_apply, ← pow_succ]
    --> ⊢ ‖psum (fun n => ((PP ^ (n + 1)) h) ∅ - ((PP ^ n) h) ∅) n / ↑n‖ ≤ (B + B) / ↑n
    grw [psum, sum_range_sub fun n => (PP ^ n) h ∅, Real.norm_eq_abs, abs_div, abs_sub, b, b, Nat.abs_cast]
  have u (g) (k : ℕ) : Q ((PJ ^ k) g) = Q g := by induction k <;> simp [pow_succ', PJ_cloud, *]
  suffices h : ∀ g, J g = 0 → Q g = 0 from ⟨Q, q1, t, fun g => ⟨q g, by
    --> h : ∀ (g : V), J g = 0 → Q g = 0;  g : V  ⊢ CL U (fun n => ((PJ ^ n) g) ∅) (Q g)
    rw [show Q g = J g by simpa [q1, j1, sub_eq_zero] using h (g - J g • one)]; /-> ⊢ CL U (fun n => ((PJ ^ n) g) ∅) (J g) -/ exact j g⟩⟩
  intro g z
  --> g : V;  z : J g = 0
  obtain ⟨y, -, h⟩ := cl_one hU 0
  --> y : ℝ;  h : ∀ {f : V} {Rs : ℕ} {s : St}, Below Rs f → Ent Rs s → tot f s * y = f ∅
  obtain ⟨R, -, hg⟩ := ex_below g
  --> R : ℕ;  hg : Above R g
  obtain ⟨C, c⟩ := psum_obs hg
  --> C : ℝ
  --> c : ∀ (n : ℕ) (s : St), St.Inv 0 s → s.c = s.m + 1 → |obs one (∑ k ∈ range n, (PJ ^ k) g) s| ≤ C * (1 + |psum (gseq g R) n|) * theta s
  have := ge_of_tendsto (b := |Q g|) (((Z 1).add (cl_gseq hU hg (j g) (h (one_below 0) ent_start)).abs).const_mul (100 * C)) <|
    ((eventually_gt_atTop 0).filter_mono hU).mono fun n p => by
      --> n : ℕ;  p : 0 < n  ⊢ |Q g| ≤ 100 * C * (1 / ↑n + |psum (gseq g R) n / ↑n|)
      have := le_of_tendsto' (q _).abs fun k => psum_bd (PP_le (c n)) le_rfl
      --> this : |Q (∑ k ∈ range n, (PJ ^ k) g)| ≤ 100 * (C * (1 + |psum (gseq g R) n|))
      simp [u, abs_div] at this ⊢; field_simp; /-> this : ↑n * |Q g| ≤ 100 * (C * (1 + |psum (gseq g R) n|))  ⊢ |Q g| * ↑n ≤ 100 * C * (1 + |psum (gseq g R) n|) -/ linarith
  --> this : |Q g| ≤ 100 * C * (0 + |y * J g|)
  simpa [z] using this

theorem value_cl : ∃ U : Ultrafilter ℕ, U.1 ≤ atTop ∧ CL U (fun n => (PP ^ n) sig ∅) ((value - 1 / 5) * (5 / 2)) := by
  obtain ⟨B, h⟩ := PP_bd sig
  --> B : ℝ;  h : ∀ (n : ℕ), |((PP ^ n) sig) ∅| ≤ B
  have e : ∀ᶠ n : ℕ in atTop, Problem.meanEast n / n = 1 / 5 + 2 / 5 * (psum (fun n => (PP ^ n) sig ∅) n / n) :=
    (eventually_gt_atTop 0).mono fun n h => by rw [mean_eq, psum]; /-> n : ℕ;  h : 0 < n  ⊢ (↑n / 5 + 2 / 5 * ∑ k ∈ range n, ((PP ^ k) sig) ∅) / ↑n = 1 / 5 + 2 / 5 * ((∑ k ∈ range n, ((PP ^ k) sig) ∅) / ↑n) -/ field_simp
  have b (n) := abs_le.1 (psum_bd h (le_refl n))
  --> b : ∀ (n : ℕ), -B ≤ psum (fun n => ((PP ^ n) sig) ∅) n / ↑n ∧ psum (fun n => ((PP ^ n) sig) ∅) n / ↑n ≤ B
  obtain ⟨U, hU, t⟩ := mapClusterPt_iff_ultrafilter.1 <| MapClusterPt.limsup (u := fun n : ℕ => Problem.meanEast n / n) (f := atTop)
    (isCoboundedUnder_le_of_eventually_le _ (x := 1 / 5 - 2 / 5 * B) (e.mono fun n h => by linarith [b n]))
    (isBoundedUnder_of_eventually_le (a := 1 / 5 + 2 / 5 * B) (e.mono fun n h => by linarith [b n]))
  --> U : Ultrafilter ℕ;  hU : ↑U ≤ atTop
  --> t : Tendsto (fun n => Problem.meanEast n / ↑n) (↑U) (𝓝 (limsup (fun n => Problem.meanEast n / ↑n) atTop))
  exact ⟨U, hU, ((t.sub_const _).mul_const _).congr' ((e.filter_mono hU).mono fun n h => by simp only [h]; /-> n : ℕ;  h : Problem.meanEast n / ↑n = 1 / 5 + 2 / 5 * (psum (fun n => ((PP ^ n) sig) ∅) n / ↑n)  ⊢ (1 / 5 + 2 / 5 * (psum (fun n => ((PP ^ n) sig) ∅) n / ↑n) - 1 / 5) * (5 / 2) = psum (fun n => ((PP ^ n) sig) ∅) n / ↑n -/ ring)⟩

theorem cl_sum {ι} (I : Finset ι) {a : ι → ℕ → ℝ} (h : ∀ i, CL U (a i) 0) : CL U (fun n => ∑ i ∈ I, a i n) 0 := by
  simpa [CL, psum, sum_comm (t := I), sum_div] using tendsto_finset_sum I fun i _ => h i
end

theorem lace {ι} (I : Finset ι) {μ h : V} {s r : ι → V} {R : ι → ℕ} (R') {c sg ρ u : ℝ} (hs : ∀ j, Below (R j) (s j))
    (hr : ∀ i, Above (R i) (r i)) (h1 : μ ∅ = u) (adj : ∀ F, ip 0 μ (PP F) - ip 0 μ F = ∑ j ∈ I, ip 0 (s j) (DD F))
    (res : ∑ i ∈ I, r i = u • sig + PP h - h - c • one) (hρ : 0 < ρ)
    (H : ∀ᶠ K in atTop, sg * (ip 0 μ (∑ i ∈ I, r i) + ∑ j ∈ I, ∑ i ∈ I, CC (s j) (r i) (R j) (R i) K) ≤ 0 ∧
      ρ ≤ u + ∑ j ∈ I, CC (s j) one (R j) R' K) : sg * (u * ((value - 1 / 5) * (5 / 2)) - c) ≤ 0 := by
  obtain ⟨U, hU, hm⟩ := value_cl
  --> U : Ultrafilter ℕ;  hU : ↑U ≤ atTop
  --> hm : CL U (fun n => ((PP ^ n) sig) ∅) ((value - 1 / 5) * (5 / 2))
  obtain ⟨Q, a, b, q⟩ := same_Q hU
  --> Q : V →ₗ[ℝ] ℝ;  a : Q one = 1;  b : ∀ (g : V), Q (PP g) = Q g
  --> q : ∀ (g : V), CL U (fun n => ((PP ^ n) g) ∅) (Q g) ∧ CL U (fun n => ((PJ ^ n) g) ∅) (Q g)
  generalize e : ∑ i ∈ I, r i = g at *
  --> g : V;  e : ∑ i ∈ I, r i = g;  res : g = u • sig + PP h - h - c • one
  --> H : ∀ᶠ (K : ℕ) in atTop, sg * ((ip 0 μ) g + …) ≤ 0 ∧ …
  rw [tendsto_nhds_unique hm (q _).1, show u * Q sig - c = Q g by simp [res, a, b]]
  --> ⊢ sg * Q g ≤ 0
  have F : CL U (fun K => sg * (ip 0 μ g + ∑ j ∈ I, ∑ i ∈ I, CC (s j) (r i) (R j) (R i) K) -
      sg * Q g * ∑ j ∈ I, CC (s j) one (R j) R' K) (sg * (u * Q g)) := by
    refine (lace1 hU μ (q g).2).lin (cl_sum I fun j => cl_sum I fun i => lace2 hU R' (hs j) (hr i) (q _).2) sg (-sg) (fun K => ?_) (by simp [h1])
    --> K : ℕ
    --> ⊢ … = sg * (ip 0 μ) ((PJ ^ K) g) + -sg * ∑ i ∈ I, ∑ i_1 ∈ I, (psum (fun n => (ip 0 (s i)) (DJ ((PJ ^ n) (r i_1)))) K - CC (s i) (r i_1) (R i) (R i_1) K + Q (r i_1) * CC (s i) one (R i) R' K)
    have := sum_range_sub (fun n => ip 0 μ ((PJ ^ n) g)) K
    --> this : ∑ i ∈ range K, ((ip 0 μ) ((PJ ^ (i + 1)) g) - (ip 0 μ) ((PJ ^ i) g)) = (ip 0 μ) ((PJ ^ K) g) - (ip 0 μ) ((PJ ^ 0) g)
    simp only [pow_succ', Module.End.mul_apply, PJ_cloud, map_add, map_sub, adj, add_sub_cancel_left, ← DJ_cloud] at this
    --> this : ∑ x ∈ range K, ∑ x_1 ∈ I, (ip 0 (s x_1)) (DJ ((PJ ^ x) g)) = (ip 0 μ) ((PJ ^ K) g) - (ip 0 μ) ((PJ ^ 0) g)
    rw [sum_comm] at this
    --> this : ∑ y ∈ I, ∑ x ∈ range K, (ip 0 (s y)) (DJ ((PJ ^ x) g)) = (ip 0 μ) ((PJ ^ K) g) - (ip 0 μ) ((PJ ^ 0) g)
    simp only [psum, sum_add_distrib, sum_sub_distrib, sum_comm (s := I) (t := range K), ← sum_mul, ← mul_sum, ← map_sum, e]
    --> ⊢ … = sg * (ip 0 μ) ((PJ ^ K) g) + -sg * (∑ x ∈ I, (ip 0 (s x)) (DJ (∑ x ∈ range K, (PJ ^ x) g)) - ∑ x ∈ I, ∑ x_1 ∈ I, CC (s x) (r x_1) (R x) (R x_1) K + Q g * ∑ j ∈ I, CC (s j) one (R j) R' K)
    simp [this]; /-> ⊢ … = sg * (ip 0 μ) ((PJ ^ K) g) + -(sg * ((ip 0 μ) ((PJ ^ K) g) - (ip 0 μ) g - … + …)) -/ ring
  by_contra! n
  --> n : 0 < sg * Q g  ⊢ False
  have := cl_le (B := sg * Q g * (u - ρ)) hU F (H.mono fun K h => by nlinarith [h.1, h.2])
  --> this : sg * (u * Q g) ≤ sg * Q g * (u - ρ)
  nlinarith

end W
end
end

section -- W.Born

/-! Born sampling: a sum of squared amplitudes along fair coins is a sum over roots along biased coins. -/
noncomputable section
namespace W
open Finset Function
open scoped symmDiff

def cls (η : Kn) (S : FS) : FS := S.filter (η · = 0)
def sgn (η : Kn) (S : FS) : ℝ := ∏ x ∈ S, if η x = 0 then 1 else (η x : ℝ)
def XX (η : Kn) (f : V) (H : FS → ℝ) : ℝ := lin (fun S => sgn η S * H (cls η S)) f
/-- The Walsh coefficients of `f`, once what is known is put in. -/
def amp (η : Kn) (f : V) (T : FS) : ℝ := XX η f fun S => if S = T then 1 else 0

@[simp] theorem mem_cls {η S u} : u ∈ cls η S ↔ u ∈ S ∧ η u = 0 := mem_filter
theorem cls_sub (η S) : cls η S ⊆ S := filter_subset _ _
@[simp] theorem cls_zero (S) : cls 0 S = S := by ext; /-> a✝ : Site  ⊢ a✝ ∈ cls 0 S ↔ a✝ ∈ S -/ simp
@[simp] theorem XX_zero (f H) : XX 0 f H = lin H f := by simp [XX, sgn]
@[simp] theorem amp_zero (f T) : amp 0 f T = f T := by simp [amp, lin_ite]
theorem amp_add (η f g T) : amp η (f + g) T = amp η f T + amp η g T := map_add ..
theorem XX_congr {η f G H} (h : ∀ S, (f : V) S ≠ 0 → G (cls η S) = H (cls η S)) : XX η f G = XX η f H :=
  lin_congr fun S hS => by rw [h S hS]

theorem hasSum_amp (η f H) : HasSum (fun T => amp η f T * H T) (XX η f H) := by
  induction f using Finsupp.induction_linear with
  --> ⊢ HasSum (fun T => amp η 0 T * H T) (XX η 0 H)
  | zero => simp [amp, XX]
  --> f g : FS →₀ ℝ;  a : HasSum (fun T => amp η f T * H T) (XX η f H)
  --> b : HasSum (fun T => amp η g T * H T) (XX η g H)
  --> ⊢ HasSum (fun T => amp η (f + g) T * H T) (XX η (f + g) H)
  | add f g a b => simpa [amp_add, add_mul, XX] using a.add b
  --> S : FS;  a : ℝ  ⊢ HasSum (fun T => amp η (fun₀ | S => a) T * H T) (XX η (fun₀ | S => a) H)
  | single S a => convert hasSum_single (cls η S) _ using 1 <;> simp +contextual [amp, XX, mul_assoc, eq_comm]

theorem amp_ne {η f T} (h : amp η f T ≠ 0) : ∃ S, f S ≠ 0 ∧ T ⊆ S := by
  contrapose! h
  --> h : ∀ (S : FS), f S ≠ 0 → ¬T ⊆ S  ⊢ amp η f T = 0
  rw [amp, XX_congr (H := 0) fun S hS => if_neg fun e => h S hS (by rw [← e]; apply filter_subset)]; /-> ⊢ XX η f 0 = 0 -/ simp [XX]

theorem chi_symmDiff (η S T) : chi η (S ∆ T) = sgn η T * (sgn η S * if cls η S = cls η T then 1 else 0) := by
  split_ifs with h
  --> h : cls η S = cls η T  ⊢ chi η (S ∆ T) = sgn η T * (sgn η S * 1)
  · simp only [Finset.ext_iff, mem_cls] at h
    --> h : ∀ (a : Site), a ∈ S ∧ η a = 0 ↔ a ∈ T ∧ η a = 0
    have e (A : FS) (F : Site → ℝ) (h : A ⊆ S ∪ T) : ∏ x ∈ A, F x = ∏ x ∈ S ∪ T, if x ∈ A then F x else 1 := by
      simp [inter_eq_right.2 h]
    rw [chi, sgn, sgn, e S _ (by simp), e T _ (by simp), e _ _ symmDiff_subset_union, mul_one, ← prod_mul_distrib]
    --> ⊢ (∏ x ∈ S ∪ T, if x ∈ S ∆ T then ↑(η x) else 1) = ∏ x ∈ S ∪ T, (if x ∈ T then if η x = 0 then 1 else ↑(η x) else 1) * if x ∈ S then if η x = 0 then 1 else ↑(η x) else 1
    refine prod_congr rfl fun x _ => ?_
    --> x : Site;  x✝ : x ∈ S ∪ T  ⊢ (if x ∈ S ∆ T then ↑(η x) else 1) = …
    have := h x; revert this
    --> ⊢ (x ∈ S ∧ η x = 0 ↔ x ∈ T ∧ η x = 0) → …
    by_cases a : x ∈ S <;> by_cases b : x ∈ T <;> cases η x <;> simp [mem_symmDiff, a, b]
  --> h : ¬cls η S = cls η T  ⊢ chi η (S ∆ T) = sgn η T * (sgn η S * 0)
  · simp [Finset.ext_iff] at h
    --> h : ∃ x x_1, η (x, x_1) = 0 ∧ ¬((x, x_1) ∈ S ↔ (x, x_1) ∈ T)
    obtain ⟨a, b, h, k⟩ := h
    --> a b : ℤ;  h : η (a, b) = 0;  k : ¬((a, b) ∈ S ↔ (a, b) ∈ T)
    simpa [chi] using prod_eq_zero (i := (a, b)) (by rw [mem_symmDiff]; tauto) (by simp [h])

theorem XX_amp (η f g) (H : FS → ℝ) : XX η g (fun T => amp η f T * H T) = lin (fun S => lin (fun T => chi η (T ∆ S)) f * H (cls η S)) g := by
  simp only [chi_symmDiff, lin_mul, amp, XX, mul_assoc]
theorem ip_amp (η f g) : ip η f g = XX η g (amp η f) := by simpa [ip] using (XX_amp η f g 1).symm

theorem cls_update {σ : SignType} (h : σ ≠ 0) (η x S) : cls (update η x σ) S = (cls η S).erase x := by
  ext u; /-> u : Site  ⊢ u ∈ cls (update η x σ) S ↔ u ∈ erase (cls η S) x -/ by_cases e : u = x <;> simp [e, h]

theorem amp_update {η : Kn} {x T} {σ : SignType} (h0 : η x = 0) (h : σ ≠ 0) (hx : x ∉ T) (f) :
    amp (update η x σ) f T = amp η f T + σ * amp η f (insert x T) := by
  simp only [amp, XX, ← lin_mul, ← lin_add, cls_update h]
  --> ⊢ (lin fun S => sgn (update η x σ) S * if erase (cls η S) x = T then 1 else 0) f = (lin fun S => (sgn η S * if cls η S = T then 1 else 0) + ↑σ * (sgn η S * if cls η S = insert x T then 1 else 0)) f
  refine lin_congr fun S _ => ?_
  --> S : FS;  x✝ : f S ≠ 0  ⊢ (sgn (update η x σ) S * …) = …
  have e (S) (h : x ∉ S) : sgn (update η x σ) S = sgn η S := prod_congr rfl fun u hu => by simp [ne_of_mem_of_not_mem hu h]
  by_cases m : x ∈ S
  --> m : x ∈ S
  · have m' : x ∈ cls η S := by simp [*]
    have : sgn (update η x σ) S = σ * sgn η S := by
      rw [sgn, sgn, ← mul_prod_erase _ _ m, ← mul_prod_erase _ _ m, ← sgn, ← sgn, e _ (by simp)]; /-> ⊢ (if update η x σ x = 0 then 1 else ↑(update η x σ x)) * sgn η (erase S x) = ↑σ * ((if η x = 0 then 1 else ↑(η x)) * sgn η (erase S x)) -/ simp [h, h0]
    simp [this, erase_eq_iff_eq_insert m' hx, ne_of_mem_of_not_mem' m' hx]
  --> m : x ∉ S
  · have m' : x ∉ cls η S := by simp [*]
    simp [e S m, m', (ne_of_mem_of_not_mem' (mem_insert_self x T) m').symm]

theorem amp_map (e : Site ≃ Site) (η : Kn) (f T) : amp η (mp (map e.toEmbedding) f) (T.map e.toEmbedding) = amp (η ∘ e) f T := by
  simp only [amp, XX, lin_mp, sgn, cls, prod_map, filter_map, map_inj]; /-> ⊢ (lin fun S => (∏ x ∈ S, if η (e.toEmbedding x) = 0 then 1 else ↑(η (e.toEmbedding x))) * if filter ((fun x => η x = 0) ∘ ⇑e.toEmbedding) S = T then 1 else 0) f = (lin fun S => (∏ x ∈ S, if (η ∘ ⇑e) x = 0 then 1 else ↑((η ∘ ⇑e) x)) * if {x ∈ S | (η ∘ ⇑e) x = 0} = T then 1 else 0) f -/ rfl

/-- From the frame of `s` (even) or `r` (odd) to the physical one, and back. -/
def ph (job : ℕ) (y u : Site) : Site := if job % 2 = 0 then -u else u + y
def fr (job : ℕ) (y x : Site) : Site := if job % 2 = 0 then -x else x - y
theorem ph_eq {job y u x} : ph job y u = x ↔ u = fr job y x := by unfold ph fr; /-> ⊢ (if job % 2 = 0 then -u else u + y) = x ↔ u = if job % 2 = 0 then -x else x - y -/ grind
theorem update_ph (η : Kn) (job y x σ) : update η x σ ∘ ph job y = update (η ∘ ph job y) (fr job y x) σ := by
  ext; /-> ⊢ (update η x σ ∘ ph job y) x✝ = update (η ∘ ph job y) (fr job y x) σ x✝ -/ simp [update_apply, ph_eq]

theorem hasSum_obs (f g) (s : St) :
    HasSum (fun T => amp (s.η ∘ ph 0 s.x) f T * amp (s.η ∘ ph 1 s.x) g (rf (-s.x) T)) (obs (mp (rf 0) f) g s) := by
  rw [obs, ip_amp]
  --> ⊢ HasSum … (XX s.η ((mp (tr s.x)) g) (amp s.η ((mp (rf 0)) f)))
  refine ((Involutive.toPerm _ (rf_rf 0)).hasSum_iff.2 (hasSum_amp ..)).congr_fun fun T => ?_
  --> T : FS
  --> ⊢ … = ((fun T => amp s.η ((mp (tr s.x)) g) T * amp s.η ((mp (rf 0)) f) T) ∘ ⇑(Involutive.toPerm (rf 0) ⋯)) T
  have a : amp s.η (mp (rf 0) f) (rf 0 T) = _ := amp_map ..
  --> a : amp s.η ((mp (rf 0)) f) (rf 0 T) = amp (s.η ∘ ⇑(Equiv.subLeft 0)) f T
  have b : amp s.η (mp (tr s.x) g) (tr s.x (rf (-s.x) T)) = _ := amp_map ..
  --> b : amp s.η ((mp (tr s.x)) g) (tr s.x (rf (-s.x) T)) = amp (s.η ∘ ⇑(Equiv.addRight s.x)) g (rf (-s.x) T)
  rw [show tr s.x (rf (-s.x) T) = rf 0 T by ext u; simp [show -s.x - (u - s.x) = -u by abel]] at b
  --> b : amp s.η ((mp (tr s.x)) g) (rf 0 T) = amp (s.η ∘ ⇑(Equiv.addRight s.x)) g (rf (-s.x) T)
  simp [a, b, mul_comm, comp_def, ph, Involutive.toPerm]

def coinP (a b : ℝ) : ℝ := if a ^ 2 = b ^ 2 then 1 / 2 else a ^ 2 / (a ^ 2 + b ^ 2)
theorem coinP_spec (a b : ℝ) : coinP a b * (a ^ 2 + b ^ 2) = a ^ 2 ∧ 0 ≤ coinP a b ∧ 0 ≤ 1 - coinP a b := by
  unfold coinP; split_ifs with h
  --> h : a ^ 2 = b ^ 2  ⊢ 1 / 2 * (a ^ 2 + b ^ 2) = a ^ 2 ∧ 0 ≤ 1 / 2 ∧ 0 ≤ 1 - 1 / 2
  · norm_num [h]; /-> ⊢ 1 / 2 * (b ^ 2 + b ^ 2) = b ^ 2 -/ ring
  --> h : ¬a ^ 2 = b ^ 2
  --> ⊢ a ^ 2 / (a ^ 2 + b ^ 2) * (a ^ 2 + b ^ 2) = a ^ 2 ∧ 0 ≤ a ^ 2 / (a ^ 2 + b ^ 2) ∧ 0 ≤ 1 - a ^ 2 / (a ^ 2 + b ^ 2)
  have : 0 < a ^ 2 + b ^ 2 := by contrapose! h; /-> h : a ^ 2 + b ^ 2 ≤ 0  ⊢ a ^ 2 = b ^ 2 -/ nlinarith [sq_nonneg a, sq_nonneg b]
  exact ⟨by field_simp, by positivity, by simp [div_le_one this, sq_nonneg]⟩

section
variable (f : V) (job : ℕ) (y : Site)

def bornT (T : FS) (s : St) : ℝ := if s.η s.x = 0 then
  coinP (amp ((s.see 1).η ∘ ph job y) f (T.erase (fr job y s.x))) (amp ((s.see (-1)).η ∘ ph job y) f (T.erase (fr job y s.x))) else fair s
/-- A function of the unseen part of a root, as a function of the state. -/
def along (G : FS → St → ℝ) (S : FS) (s : St) : ℝ := G (cls (s.η ∘ ph job y) S) s
def born (S : FS) : St → ℝ := along job y (bornT f job y) S
theorem born_coin (S) : Coin (born f job y S) := fun s => by
  --> ⊢ 0 ≤ born f job y S s ∧ 0 ≤ 1 - born f job y S s
  rw [born, along, bornT]; split; exact (coinP_spec ..).2; /-> h✝ : ¬s.η s.x = 0  ⊢ 0 ≤ fair s ∧ 0 ≤ 1 - fair s -/ exact fair_coin s

def BB (G : FS → St → ℝ) (s : St) : ℝ := XX (s.η ∘ ph job y) f fun T => amp (s.η ∘ ph job y) f T * G T s

def TB (G : FS → St → ℝ) (T : FS) (s : St) : ℝ := TT (bornT f job y T) (G (T.erase (fr job y s.x))) s

theorem born_look (G H : FS → ℝ) (s : St) :
    BB f job y (fun T _ => bornT f job y T s * G (T.erase (fr job y s.x)) + (1 - bornT f job y T s) * H (T.erase (fr job y s.x))) s =
      fair s * BB f job y (fun T _ => G T) (s.see 1) + (1 - fair s) * BB f job y (fun T _ => H T) (s.see (-1)) := by
  let M (T) (_ : St) := bornT f job y T s * G T + (1 - bornT f job y T s) * H T
  trans fair s * BB f job y M (s.see 1) + (1 - fair s) * BB f job y M (s.see (-1))
  --> ⊢ … = fair s * BB f job y M (s.see 1) + (1 - fair s) * BB f job y M (s.see (-1))
  · simp only [BB, XX_amp, ← lin_mul, ← lin_add]
    refine lin_congr fun S _ => ?_
    --> S : FS;  x✝ : f S ≠ 0  ⊢ (long)
    have e (T : FS) : bornT f job y (T.erase (fr job y s.x)) s = bornT f job y T s := by simp only [bornT, erase_idem]
    simp only [chi_avg (s.η ∘ ph job y) (fr job y s.x), lin_add, lin_mul]
    simp [update_ph, cls_update, ph_eq.2 rfl, M, e, fair]; ring
  --> ⊢ fair s * BB f job y M (s.see 1) + (1 - fair s) * BB f job y M (s.see (-1)) = …
  refine (((hasSum_amp ..).mul_left _).add ((hasSum_amp ..).mul_left _)).unique <|
    (((hasSum_amp ..).mul_left _).add ((hasSum_amp ..).mul_left _)).congr_fun fun T => ?_
  --> T : FS  ⊢ (long)
  by_cases m : fr job y s.x ∈ T
  --> m : fr job y s.x ∈ T  ⊢ (long)
  · have (σ) (h : σ ≠ 0) : amp (update s.η s.x σ ∘ ph job y) f T = 0 := by
      simp [amp, XX, update_ph, cls_update h, fun S : FS => (ne_of_mem_of_not_mem' m (notMem_erase _ S)).symm]
    simp [this]
  --> m : fr job y s.x ∉ T  ⊢ (long)
  simp only [M, bornT, fair, erase_eq_of_notMem m]
  generalize amp ((s.see 1).η ∘ _) f T = a, amp ((s.see (-1)).η ∘ _) f T = b
  --> a b : ℝ  ⊢ (long)
  cases s.η s.x <;> norm_num
  --> ⊢ 1 / 2 * (a * (a * (coinP a b * G T + (1 - coinP a b) * H T))) + 1 / 2 * (b * (b * (coinP a b * G T + (1 - coinP a b) * H T))) = 1 / 2 * (a * (a * G T)) + 1 / 2 * (b * (b * H T))
  linear_combination (G T - H T) / 2 * (coinP_spec a b).1

theorem born_step (G s) : TT fair (BB f job y G) s = BB f job y (TB f job y G) s := by
  have h (G s) : HasSum _ (BB f job y G s) := hasSum_amp ..
  --> h : ∀ (G : FS → St → ℝ) (s : St), HasSum (fun T => amp (s.η ∘ ph job y) f T * (amp (s.η ∘ ph job y) f T * G T s)) (BB f job y G s)
  have a (a b σ) : BB f job y (fun T _ => av a b fun e => G T ((s.see σ).mv e)) (s.see σ) = _ :=
    (h ..).unique <| (hasSum_av (a := a) (b := b) fun e => h G ((s.see σ).mv e)).congr_fun fun T => by simp [av_mul]
  --> a : ∀ (a b : ℝ) (σ : SignType), BB f job y (fun T x => av a b fun e => G T ((s.see σ).mv e)) (s.see σ) = av a b fun e => BB f job y G ((s.see σ).mv e)
  have b (q F) : TT q F s = _ := av_kd fun σ e => F ((s.see σ).mv e)
  --> b : ∀ (q F : St → ℝ), (TT q) F s = (q s * av 1 0 fun e => F ((s.see 1).mv e)) + (1 - q s) * av 0 1 fun e => F ((s.see (-1)).mv e)
  rw [b, ← a, ← a, ← born_look]; /-> ⊢ BB f job y (fun T x => (bornT f job y T s * av 1 0 fun e => G (erase T (fr job y s.x)) ((s.see 1).mv e)) + (1 - bornT f job y T s) * av 0 1 fun e => G (erase T (fr job y s.x)) ((s.see (-1)).mv e)) s = BB f job y (TB f job y G) s -/ simp only [BB, TB, b]

theorem born_walk (G K R c) : dl c R (Wk fair K (BB f job y G)) =
    lin (fun S => f S * dl c R (Wk (born f job y S) K (along job y G S))) f := by
  obtain ⟨H, a, b⟩ : ∃ H, Wk fair K (BB f job y G) = BB f job y H ∧ ∀ S, Wk (born f job y S) K (along job y G S) = along job y H S := by
    induction K with
    --> ⊢ ∃ H, (Wk fair 0) (BB f job y G) = BB f job y H ∧ ∀ (S : FS), (Wk (born f job y S) 0) (along job y G S) = along job y H S
    | zero => exact ⟨0, by ext; simp [BB, XX], fun _ => rfl⟩
    | succ K ih =>
      --> ih : ∃ H, (Wk fair K) (BB f job y G) = BB f job y H ∧ ∀ (S : FS), (Wk (born f job y S) K) (along job y G S) = along job y H S
      --> ⊢ ∃ H, (Wk fair (K + 1)) (BB f job y G) = BB f job y H ∧ ∀ (S : FS), (Wk (born f job y S) (K + 1)) (along job y G S) = along job y H S
      obtain ⟨H, a, b⟩ := ih
      --> H : FS → St → ℝ;  a : (Wk fair K) (BB f job y G) = BB f job y H
      --> b : ∀ (S : FS), (Wk (born f job y S) K) (along job y G S) = along job y H S
      refine ⟨TB f job y H + G, ?_, fun S => ?_⟩ <;> ext s <;> rw [Wk_succ]
      --> s : St  ⊢ (TT fair) ((Wk fair K) (BB f job y G)) s + BB f job y G s = BB f job y (TB f job y H + G) s
      · simp [a, born_step, BB, XX, mul_add, lin_add]
      --> S : FS;  s : St
      --> ⊢ (TT (born f job y S)) ((Wk (born f job y S) K) (along job y G S)) s + along job y G S s = along job y (TB f job y H + G) S s
      · rw [b]; /-> ⊢ (TT (born f job y S)) (along job y H S) s + along job y G S s = along job y (TB f job y H + G) S s -/ simp [TT_def, along, born, TB, update_ph, cls_update]
  simp only [a, b, dl_def, av_def, ← lin_mul, BB]
  --> ⊢ (∑ j ∈ range 96, jp (1 / 2) (c / 2) j * XX (((start R).mv j).η ∘ ph job y) f fun T => amp (((start R).mv j).η ∘ ph job y) f T * H T ((start R).mv j)) = (lin fun S => f S * ∑ j ∈ range 96, jp (1 / 2) (c / 2) j * along job y H S ((start R).mv j)) f
  simp [along, start, lin_def, mul_sum, sum_comm (s := range 96), mul_left_comm (jp ..)]
end

theorem Wk_far {q F} (K : ℕ) (s : St) (h : ∀ t : St, t.x ∈ Icc (s.x.1 - 9 * K) (s.x.1 + 9 * K) ×ˢ Icc (s.x.2 - 9 * K) (s.x.2 + 9 * K) → F t = 0) :
    Wk q K F s = 0 := by
  induction K generalizing s with
  --> h : ∀ (t : St), t.x ∈ Icc (s.x.1 - 9 * ↑0) (s.x.1 + 9 * ↑0) ×ˢ Icc (s.x.2 - 9 * ↑0) (s.x.2 + 9 * ↑0) → F t = 0
  --> ⊢ (Wk q 0) F s = 0
  | zero => rfl
  | succ K ih =>
    --> ih : ∀ (s : St), (∀ (t : St), t.x ∈ Icc (s.x.1 - 9 * ↑K) (s.x.1 + 9 * ↑K) ×ˢ Icc (s.x.2 - 9 * ↑K) (s.x.2 + 9 * ↑K) → F t = 0) → (Wk q K) F s = 0
    --> h : ∀ (t : St), t.x ∈ Icc (s.x.1 - 9 * ↑(K + 1)) (s.x.1 + 9 * ↑(K + 1)) ×ˢ Icc (s.x.2 - 9 * ↑(K + 1)) (s.x.2 + 9 * ↑(K + 1)) → F t = 0
    --> ⊢ (Wk q (K + 1)) F s = 0
    rw [Wk_succ, h s (by grind), TT_congr (G := 0) fun e => ih _ fun t ht => h t ?_]; /-> ⊢ (TT q) 0 s + 0 = 0 -/ · simp
    --> e : ℕ;  t : St
    --> ht : t.x ∈ Icc ((s.nx e).x.1 - 9 * ↑K) ((s.nx e).x.1 + 9 * ↑K) ×ˢ Icc ((s.nx e).x.2 - 9 * ↑K) ((s.nx e).x.2 + 9 * ↑K)
    --> ⊢ t.x ∈ Icc (s.x.1 - 9 * ↑(K + 1)) (s.x.1 + 9 * ↑(K + 1)) ×ˢ Icc (s.x.2 - 9 * ↑(K + 1)) (s.x.2 + 9 * ↑(K + 1))
    simp only [mem_product, mem_Icc] at ht ⊢; dsimp at ht; have := jd_le e; /-> ht : (s.x.1 + (jd e).1 - 9 * ↑K ≤ t.x.1 ∧ t.x.1 ≤ s.x.1 + (jd e).1 + 9 * ↑K) ∧ s.x.2 + (jd e).2 - 9 * ↑K ≤ t.x.2 ∧ t.x.2 ≤ s.x.2 + (jd e).2 + 9 * ↑K;  this : -9 ≤ (jd e).1 ∧ (jd e).1 ≤ 8 ∧ -4 ≤ (jd e).2 ∧ (jd e).2 ≤ 4  ⊢ (s.x.1 - 9 * ↑(K + 1) ≤ t.x.1 ∧ t.x.1 ≤ s.x.1 + 9 * ↑(K + 1)) ∧ s.x.2 - 9 * ↑(K + 1) ≤ t.x.2 ∧ t.x.2 ≤ s.x.2 + 9 * ↑(K + 1) -/ omega

theorem hasSum_Wk {F : Site → St → ℝ} {G} (h : ∀ s, HasSum (F · s) (G s)) (q K a R) :
    HasSum (fun y => dl a R (Wk q K (F y))) (dl a R (Wk q K G)) := by
  suffices i : ∀ s, HasSum (fun y => Wk q K (F y) s) (Wk q K G s) from hasSum_av fun _ => i _
  --> ⊢ ∀ (s : St), HasSum (fun y => (Wk q K) (F y) s) ((Wk q K) G s)
  induction K with
  --> ⊢ ∀ (s : St), HasSum (fun y => (Wk q 0) (F y) s) ((Wk q 0) G s)
  | zero => simp
  | succ K i =>
    --> i : ∀ (s : St), HasSum (fun y => (Wk q K) (F y) s) ((Wk q K) G s)
    --> ⊢ ∀ (s : St), HasSum (fun y => (Wk q (K + 1)) (F y) s) ((Wk q (K + 1)) G s)
    simp only [Wk_succ, TT_def]
    --> ⊢ ∀ (s : St), HasSum (fun y => (av (q s) (1 - q s) fun e => (Wk q K) (F y) (s.nx e)) + F y s) ((av (q s) (1 - q s) fun e => (Wk q K) G (s.nx e)) + G s)
    exact fun s => (hasSum_av fun _ => i _).add (h s)

theorem Wk_blind {F : St → ℝ} (h : ∀ x m c η, F ⟨x, m, c, η⟩ = F ⟨x, 0, 0, η⟩) (K a R) : dl a R (Wk fair K F) = dl a 160 (Wk fair K F) := by
  suffices i : ∃ G : Site → Kn → ℝ, ∀ s, Wk fair K F s = G s.x s.η from i.elim fun G i => by simp [dl_def, i, start]
  induction K with
  --> ⊢ ∃ G, ∀ (s : St), (Wk fair 0) F s = G s.x s.η
  | zero => exact ⟨0, by simp⟩
  --> i : ∃ G, ∀ (s : St), (Wk fair K) F s = G s.x s.η
  --> ⊢ ∃ G, ∀ (s : St), (Wk fair (K + 1)) F s = G s.x s.η
  | succ K i => exact i.elim fun G i => ⟨fun x η => Wk fair (K + 1) F ⟨x, 0, 0, η⟩, fun s => by
      --> G : Site → Kn → ℝ;  i : ∀ (s : St), (Wk fair K) F s = G s.x s.η;  s : St
      --> ⊢ (Wk fair (K + 1)) F s = (fun x η => (Wk fair (K + 1)) F { x := x, m := 0, c := 0, η := η }) s.x s.η
      simp [Wk_succ, TT_def, i, fair, h s.x s.m s.c s.η]⟩

end W
end
end

section -- W.Field


/-! The trial function, its residual, and the code that computes their coefficients.  All are 2^54 times their true size. -/
noncomputable section
namespace W
open Finset Function Prog Eqs
open scoped Classical

theorem lin_swap (f g : V) : lin f g = lin g f := by
  have e (T) : (fun S : FS => if T = S then (1 : ℝ) else 0) = fun S => if S = T then 1 else 0 := by simp only [eq_comm]
  simpa only [lin_ite, e] using lin_comm (fun S T => if T = S then 1 else 0) g f
theorem ip_rf (f g) : ip 0 (mp (rf 0) f) g = lin (fun S => g (rf 0 S)) f := by rw [ip_zero, lin_swap, lin_mp]
theorem adjoint (h F : V) (a c : ℝ) : ip 0 (mp (rf 0) (a • one + DD h)) (PP F) - ip 0 (mp (rf 0) (a • one + DD h)) F =
    ip 0 (mp (rf 0) (mp (tg 0) (a • one + DD h) - (c • one + h - Pb h))) (DD F) := by
  suffices ip 0 (mp (rf 0) (a • one + DD h)) (F - Pb F) = ip 0 (mp (rf 0) (c • one + h - Pb h)) (DD F) by
    --> this : (ip 0 ((mp (rf 0)) (a • one + DD h))) (F - Pb F) = (ip 0 ((mp (rf 0)) (c • one + h - Pb h))) (DD F)
    generalize a • one + DD h = f, c • one + h - Pb h = g at *
    --> f g : V;  this : (ip 0 ((mp (rf 0)) f)) (F - Pb F) = (ip 0 ((mp (rf 0)) g)) (DD F)
    --> ⊢ (ip 0 ((mp (rf 0)) f)) (PP F) - (ip 0 ((mp (rf 0)) f)) F = (ip 0 ((mp (rf 0)) ((mp (tg 0)) f - g))) (DD F)
    rw [PP, LinearMap.add_apply, map_add]; rw [map_sub] at this; simp only [ip_rf] at *
    --> this : (lin fun S => F (rf 0 S)) f - (lin fun S => (Pb F) (rf 0 S)) f = (lin fun S => (DD F) (rf 0 S)) g
    --> ⊢ (lin fun S => (Pb F) (rf 0 S)) f + (lin fun S => ((mp (tg 0) * DD) F) (rf 0 S)) f - (lin fun S => F (rf 0 S)) f = (lin fun S => (DD F) (rf 0 S)) ((mp (tg 0)) f - g)
    simp [lin_mp, rf_tg]; /-> ⊢ (lin fun S => (Pb F) (rf 0 S)) f + (lin fun S => (DD F) (tg 0 (rf 0 S))) f - (lin fun S => F (rf 0 S)) f = (lin fun S => (DD F) (tg 0 (rf 0 S))) f - (lin fun S => (DD F) (rf 0 S)) g -/ linarith
  simp only [ip_rf]; simp [DD, Pb, lin_mp, rf_tr]
  induction h using Finsupp.induction_linear with
  | zero => simp only [map_zero]; /-> ⊢ a * (F ∅ - (4 / 10 * F ∅ + 2 / 10 * F ∅ + 3 / 10 * F ∅ + 10⁻¹ * F ∅)) + (3 / 10 * 0 - 10⁻¹ * 0 - 2 / 10 * 0) = c * (3 / 10 * F ∅ - 10⁻¹ * F ∅ - 2 / 10 * F ∅) + 0 - (4 / 10 * 0 + 2 / 10 * 0 + 3 / 10 * 0 + 10⁻¹ * 0) -/ ring
  --> f g : FS →₀ ℝ  ⊢ (long)
  | add f g p q => simp only [map_add]; linear_combination p + q
  --> S : FS;  x : ℝ  ⊢ (long)
  | single S x => simp only [lin_single]; ring_nf

variable [Prog]

def gz (c : ℕ) (z : Site) : ℝ := gg c (z.1 + 162).toNat (z.2 + 101).toNat
def kz (k c : ℕ) (z : Site) : ℝ := comb k (3 * gz c (z - st 0) - gz c (z - st 1) - 2 * gz c (z - st 2))
  (10 * gz c z - 4 * gz c (z - st 0) - 2 * gz c (z - st 1) - 3 * gz c (z - st 2) - gz c (z - st 3))
abbrev ma (v j : ℕ) := mantw v (src (sadr v + j))
abbrev cl (v j : ℕ) := clsw v (src (sadr v + j))
def KB (z : Site) : Prop := -48 ≤ z.1 ∧ z.1 ≤ 52 ∧ -26 ≤ z.2 ∧ z.2 ≤ 40
def ki (k c : ℕ) (z : Site) : ℕ := kidx k c (z.1 + 160).toNat (z.2 + 100).toNat
irreducible_def win : FS := Icc (-120, -86) (100, 60)
def hT : V := ∑ v ∈ nodes, ∑ y ∈ win, .single (WS v y) (∑ j ∈ range (deg v), 10 * ma v j * gz (cl v j) (ps v j - y))
def phi : V := (2 ^ 54 : ℝ) • one + DD hT
def psi : V := (-cc : ℝ) • one + hT - Pb hT
def res : V := mp (tg 0) phi - psi
def FF (k : ℕ) (S : FS) : ℝ := comb k (phi S) (psi S)

theorem mem_win {y : Site} : y ∈ win ↔ -120 ≤ y.1 ∧ y.1 ≤ 100 ∧ -86 ≤ y.2 ∧ y.2 ≤ 60 := by simp [win_def, Prod.le_def]; /-> ⊢ (-120 ≤ y.1 ∧ -86 ≤ y.2) ∧ y.1 ≤ 100 ∧ y.2 ≤ 60 ↔ -120 ≤ y.1 ∧ y.1 ≤ 100 ∧ -86 ≤ y.2 ∧ y.2 ≤ 60 -/ omega

variable [Eqs] {k c v h : ℕ} {z y : Site} {S : FS}

theorem res_eq (S) : res S = FF 0 S + FF 1 (tg 0 S) := by simp [res, FF, comb_eq]; /-> ⊢ phi (tg 0 S) - psi S = -psi S + phi (tg 0 S) -/ ring
theorem gz_zero (h : ¬ KB z) : gz c z = 0 ∧ ∀ e, gz c (z - st e) = 0 := by
  simp only [gz, gg_eq, KB] at *
  --> h : ¬(-48 ≤ z.1 ∧ z.1 ≤ 52 ∧ -26 ≤ z.2 ∧ z.2 ≤ 40)  ⊢ (long)
  exact ⟨if_neg (by omega), fun e => if_neg (by unfold st; /-> e : ℕ  ⊢ (long) -/ split_ifs <;> site)⟩
theorem kz_zero (h : ¬ KB z) : kz k c z = 0 := by simp [kz, gz_zero h, comb_eq]

theorem kern_spec (a : k < 5) (b : c < 12) (h : ZB z) : kt (ki k c z) = koff c + kz k c z ∧
    (k < 2 → (¬ KB z → lk (ki k c z) = 0) ∧ kz k c z ^ 2 ≤ if lk (ki k c z) = 0 then 0 else bp (lk (ki k c z))) := by
  unfold ZB at h
  --> h : -160 ≤ z.1 ∧ z.1 ≤ 180 ∧ -100 ≤ z.2 ∧ z.2 ≤ 126
  have t := a_kern (z.1 + 160).toNat (by omega) k a c b (z.2 + 100).toNat (by omega)
  --> t : badkern k c (z.1 + 160).toNat (z.2 + 100).toNat = 0
  have e : kern k c (z.1 + 160).toNat (z.2 + 100).toNat = kz k c z := by
    have g (u : Site) (l s : ℕ) (e : l = u.1 + 162 ∧ s = u.2 + 101) : gg c l s = gz c u := by rw [gz]; /-> ⊢ gg c l s = gg c (u.1 + 162).toNat (u.2 + 101).toNat -/ congr 1 <;> omega
    rw [kern_eq, g (z - st 0), g (z - st 1), g (z - st 2), g z, g (z - st 3), kz] <;> dsimp [st] <;> omega
  simp only [badkern_eq, e, ← ki.eq_1] at t
  --> t : (if 112 ≤ (z.1 + 160).toNat ∧ (z.1 + 160).toNat ≤ 212 ∧ 74 ≤ (z.2 + 100).toNat ∧ (z.2 + 100).toNat ≤ 140 then if ↑(kt (ki k c z)) = ↑(koff c) + kz k c z ∧ (2 ≤ k ∨ kz k c z = 0 ∨ lk (ki k c z) ≠ 0 ∧ kz k c z * kz k c z ≤ rp (lk (ki k c z) + 524288)) then 0 else 1 else if kt (ki k c z) = koff c ∧ (2 ≤ k ∨ lk (ki k c z) = 0) then 0 else 1) = 0
  by_cases n : KB z
  --> n : KB z
  · rw [if_pos (by unfold KB at n; omega)] at t
    --> t : (if … then 0 else 1) = 0
    refine ⟨(ite_zero t).1.1, fun l => ⟨by simp [n], ?_⟩⟩
    --> l : k < 2  ⊢ kz k c z ^ 2 ≤ if lk (ki k c z) = 0 then 0 else bp ↑(lk (ki k c z))
    obtain p | p := (ite_zero t).1.2.resolve_left (by omega)
    --> p : kz k c z = 0
    · simp [p]; /-> ⊢ 0 ≤ if lk (ki k c z) = 0 then 0 else bp ↑(lk (ki k c z)) -/ positivity
    --> p : lk (ki k c z) ≠ 0 ∧ kz k c z * kz k c z ≤ rp (lk (ki k c z) + 524288)
    grw [if_neg p.1, sq, p.2, rp_spec]; /-> ⊢ bp (↑(lk (ki k c z) + 524288) - 524288) ≤ bp ↑(lk (ki k c z)) -/ exact bp_le (by omega)
  --> n : ¬KB z
  rw [if_neg (by unfold KB at n; omega)] at t
  --> t : (if kt (ki k c z) = koff c ∧ (2 ≤ k ∨ lk (ki k c z) = 0) then 0 else 1) = 0
  obtain ⟨p, q⟩ := (ite_zero t).1
  --> p : kt (ki k c z) = koff c;  q : 2 ≤ k ∨ lk (ki k c z) = 0
  exact ⟨by simp [p, kz_zero n], fun l => by simp [q.resolve_left (by omega), kz_zero n]⟩

variable [Ok]

theorem kb_win {j} (n : v ∈ nodes) (l : j < deg v) (h : KB (ps v j - y)) : y ∈ win := by
  have := ps_box n l; rw [mem_win]; unfold KB at h; /-> h : -48 ≤ (ps v j - y).1 ∧ (ps v j - y).1 ≤ 52 ∧ -26 ≤ (ps v j - y).2 ∧ (ps v j - y).2 ≤ 40;  this : -60 ≤ (ps v j).1 ∧ (ps v j).1 ≤ 52 ∧ -40 ≤ (ps v j).2 ∧ (ps v j).2 ≤ 34  ⊢ -120 ≤ y.1 ∧ y.1 ≤ 100 ∧ -86 ≤ y.2 ∧ y.2 ≤ 60 -/ site h
theorem win_zb {j} (n : v ∈ nodes) (l : j < deg v) (h : y ∈ win) : ZB (ps v j - y) := by
  have := ps_box n l; rw [mem_win] at h; unfold ZB; /-> h : -120 ≤ y.1 ∧ y.1 ≤ 100 ∧ -86 ≤ y.2 ∧ y.2 ≤ 60;  this : -60 ≤ (ps v j).1 ∧ (ps v j).1 ≤ 52 ∧ -40 ≤ (ps v j).2 ∧ (ps v j).2 ≤ 34  ⊢ -160 ≤ (ps v j - y).1 ∧ (ps v j - y).1 ≤ 180 ∧ -100 ≤ (ps v j - y).2 ∧ (ps v j - y).2 ≤ 126 -/ site
theorem win_bd (h : y ∈ win) : Bd 9000 y := by rw [mem_win] at h; /-> h : -120 ≤ y.1 ∧ y.1 ≤ 100 ∧ -86 ≤ y.2 ∧ y.2 ≤ 60 -/ site
theorem kadr_spec {j} (n : v ∈ nodes) (l : j < deg v) (h : y ∈ win) :
    kadr k (cd y) + kix2 (src (sadr v + j)) = ki k (cl v j) (ps v j - y) := by
  have := (win_bd h).lev; have := (win_bd h).lat; rw [mem_win] at h
  --> h : -120 ≤ y.1 ∧ y.1 ≤ 100 ∧ -86 ≤ y.2 ∧ y.2 ≤ 60;  this✝ : ↑(cd y / 65536) = y.1 + 32768
  --> this : ↑(cd y % 65536) = y.2 + 32768
  have := (nar_eq v j).trans (npw_eq ..)
  --> this : nar v j = kix (src (sadr v + j)) / 12
  have := (ite_zero ((badsrc_eq v j).symm.trans (src_raw n l))).1.1; have := kix_eq (src (sadr v + j))
  --> this✝ : kix2 (src (sadr v + j)) % 2 = 0;  this : kix (src (sadr v + j)) = kix2 (src (sadr v + j)) / 2
  simp only [kadr_eq, cl, clsw_eq, ki, kidx_eq, ps, Prod.fst_sub, Prod.snd_sub]; /-> ⊢ (k / 2 * 84568 + 248 * (32868 - cd y / 65536) + (32828 - cd y % 65536)) * 24 + 2 * 0 + k % 2 + 6 + kix2 (src (sadr v + j)) = (k / 2 * 84568 + 248 * (↑(nar v j / 248) - 60 - y.1 + 160).toNat + (↑(nar v j % 248) - 40 - y.2 + 100).toNat) * 24 + 2 * (kix (src (sadr v + j)) % 12) + k % 2 + 6 -/ omega

theorem hT_node (n : v ∈ nodes) (y) : hT (WS v y) = ∑ j ∈ range (deg v), 10 * ma v j * gz (cl v j) (ps v j - y) := by
  simp only [hT, Finsupp.finset_sum_apply, Finsupp.single_apply]
  --> ⊢ (∑ x ∈ nodes, ∑ x_1 ∈ win, if WS x x_1 = WS v y then ∑ j ∈ range (deg x), 10 * ↑(ma x j) * gz (cl x j) (ps x j - x_1) else 0) = …
  rw [sum_eq_single_of_mem v n fun w m e => sum_eq_zero fun _ _ => if_neg fun p => e (WS_inj m n p).1,
    sum_eq_single y (fun _ _ e => if_neg fun p => e (WS_inj n n p).2), if_pos rfl]
  --> ⊢ y ∉ win → (if WS v y = WS v y then ∑ j ∈ range (deg v), 10 * ↑(ma v j) * gz (cl v j) (ps v j - y) else 0) = 0
  intro h; rw [if_pos rfl]
  --> h : y ∉ win  ⊢ ∑ j ∈ range (deg v), 10 * ↑(ma v j) * gz (cl v j) (ps v j - y) = 0
  exact sum_eq_zero fun j l => by simp [gz_zero (mt (kb_win n (mem_range.1 l)) h)]
theorem hT_zero (n : ¬ Fam S ∨ S = ∅) (x) : hT (tr x S) = 0 := by
  simp only [hT, Finsupp.finset_sum_apply, Finsupp.single_apply]
  --> ⊢ (∑ x_1 ∈ nodes, ∑ x_2 ∈ win, if WS x_1 x_2 = tr x S then ∑ j ∈ range (deg x_1), 10 * ↑(ma x_1 j) * gz (cl x_1 j) (ps x_1 j - x_2) else 0) = 0
  refine sum_eq_zero fun v m => sum_eq_zero fun y _ => if_neg fun e => n.elim (· ?_) fun p => WS_ne m y (by simp [e, p])
  --> v : ℕ;  m : v ∈ nodes;  y : Site;  x✝¹ : y ∈ win;  e : WS v y = tr x S;  x✝ : ¬Fam S  ⊢ Fam S
  simpa using Fam.tr (.inr ⟨v, m, y, e.symm⟩) (-x)

theorem FF_node (n : v ∈ nodes) (k y) : FF k (WS v y) = ∑ j ∈ range (deg v), ma v j * kz k (cl v j) (ps v j - y) := by
  simp [FF, phi, psi, DD, Pb, one_ap, WS_ne n, tr_WS, hT_node n, kz, comb_eq, sub_sub (ps _ _), -mul_ite]
  split_ifs <;> simp only [mul_sum, ← sum_add_distrib, ← sum_sub_distrib] <;> exact sum_congr rfl fun _ _ => by ring
theorem FF_other (n : ¬ Fam S ∨ S = ∅) : FF k S = comb k (2 ^ 54 * one S) (-cc * one S) := by
  simp [FF, phi, psi, DD, Pb, hT_zero n, tr_zero S ▸ hT_zero n 0]
theorem FF_zero (n : ¬ Fam S) : FF k S = 0 := by simp [FF_other (.inl n), one_ap, mt Or.inl n, comb_eq]
theorem FF_far (n : v ∈ nodes) (w : y ∉ win) : FF k (WS v y) = 0 :=
  (FF_node n ..).trans (sum_eq_zero fun j l => by simp [kz_zero (mt (kb_win n (mem_range.1 l)) w)])

theorem fld_spec (r : Rp0 h S) (k) (l : k < 5 := by omega) : Enc (fld k h) (FF k S) := by
  rw [fld_eq]
  --> ⊢ Enc (if h < 4294967296 then if h = 0 then 36028797018963968 else k0 k else let v := h / 4294967296; let y := h % 4294967296; if 32648 ≤ y / 65536 ∧ y / 65536 ≤ 32868 ∧ 32682 ≤ y % 65536 ∧ y % 65536 ≤ 32828 then let b := kadr k y; let s := sadr v; let t := fun w => mantw v w * kt (b + kix2 w); csub (36028797018963968 + ∑ j ∈ range (deg v), t (src (s + j))) (zoff v) else 36028797018963968) (FF k S)
  obtain r | ⟨rfl, r⟩ := r; swap; /-> r : ¬Fam S  ⊢ Enc (if 0 < 4294967296 then if 0 = 0 then 36028797018963968 else k0 k else let v := 0 / 4294967296; let y := 0 % 4294967296; …) (FF k S) -/ · simp [FF_zero r, Enc.zero]
  --> r : Rp h S
  induction r with
  --> p : 0 < h✝;  q : h✝ < 4294967296
  --> ⊢ Enc (if h✝ < 4294967296 then if h✝ = 0 then 36028797018963968 else k0 k else let v := h✝ / 4294967296; let y := h✝ % 4294967296; …) (FF k ∅)
  | nil p q => right; /-> ⊢ ↑… = ↑1 * 36028797018963968 + FF k ∅ -/ norm_num [q, p.ne', a_k0 k l, FF_other, one_ap]
  | @node v y n c =>
    --> v : ℕ;  y : Site;  n : v ∈ nodes;  c : Bd 9000 y  ⊢ (long)
    simp only [unpack n c, if_false]
    --> ⊢ Enc (if 32648 ≤ cd y / 65536 ∧ cd y / 65536 ≤ 32868 ∧ 32682 ≤ cd y % 65536 ∧ cd y % 65536 ≤ 32828 then csub (36028797018963968 + ∑ x ∈ range (deg v), mantw v (src (sadr v + x)) * kt (kadr k (cd y) + kix2 (src (sadr v + x)))) (zoff v) else 36028797018963968) (FF k (WS v y))
    have := c.lev; have := c.lat
    --> this✝ : ↑(cd y / 65536) = y.1 + 32768;  this : ↑(cd y % 65536) = y.2 + 32768
    split_ifs with w; swap; /-> w : ¬(32648 ≤ cd y / 65536 ∧ cd y / 65536 ≤ 32868 ∧ 32682 ≤ cd y % 65536 ∧ cd y % 65536 ≤ 32828)  ⊢ Enc 36028797018963968 (FF k (WS v y)) -/ · rw [FF_far n (by rw [mem_win]; omega)]; /-> ⊢ Enc 36028797018963968 0 -/ exact .zero
    --> w : 32648 ≤ cd y / 65536 ∧ cd y / 65536 ≤ 32868 ∧ 32682 ≤ cd y % 65536 ∧ cd y % 65536 ≤ 32828
    --> ⊢ Enc (csub … (zoff v)) (FF k (WS v y))
    replace w : y ∈ win := by rw [mem_win]; /-> ⊢ -120 ≤ y.1 ∧ y.1 ≤ 100 ∧ -86 ≤ y.2 ∧ y.2 ≤ 60 -/ omega
    refine csub_enc (.inr (.inr ?_))
    --> ⊢ ↑… - ↑(zoff v) = 36028797018963968 + FF k (WS v y)
    rw [(node_ok n).2.2.2.2.2.2.2, FF_node n]; push_cast
    --> ⊢ 36028797018963968 + ∑ x ∈ range (deg v), ↑(mantw v (src (sadr v + x))) * ↑(kt …) - ∑ x ∈ range (deg v), ↑(mantw v (src (sadr v + x))) * ↑(koff (clsw v (src (sadr v + x)))) = 36028797018963968 + ∑ j ∈ range (deg v), ↑(ma v j) * kz k (cl v j) (ps v j - y)
    rw [add_sub_assoc, ← sum_sub_distrib]
    --> ⊢ 36028797018963968 + ∑ x ∈ range (deg v), (… - …) = …
    refine congrArg _ (sum_congr rfl fun j m => ?_)
    --> j : ℕ;  m : j ∈ range (deg v)
    --> ⊢ ↑(mantw v (src (sadr v + j))) * ↑(kt (kadr k (cd y) + kix2 (src (sadr v + j)))) - ↑(mantw v (src (sadr v + j))) * ↑(koff (clsw v (src (sadr v + j)))) = …
    rw [mem_range] at m
    --> m : j < deg v
    rw [kadr_spec n m w, (kern_spec l (src_ok n m).1.1 (win_zb n m w)).1]; /-> ⊢ ↑(mantw v (src (sadr v + j))) * (↑(koff (clsw v (src (sadr v + j)))) + kz k (clsw v (src (sadr v + j))) (ps v j - y)) - … = … -/ ring

/-- The coefficients without and with the walker's own site, combined according to what is known of it. -/
def mix (md : ℕ) (f : FS → ℝ) (S : FS) : ℝ :=
  (if md = 1 then 0 else 1) * f S + (if md = 0 then 0 else if md = 3 then -1 else 1) * f (insert 0 S)

theorem coef_spec {md h2} (r : Rp h S) (z : 0 ∉ S) (s : Rp0 h2 (tg 0 S)) (l : md < 4) : Enc (coef md h h2) (mix md res S) := by
  rw [coef_eq]
  --> ⊢ Enc (csub (fld md h + fld (if md < 2 then 1 - md else 2 * md - 2) h2) 36028797018963968) (mix md (⇑res) S)
  refine ((fld_spec (.inl r) md).plus (fld_spec s _ (by split <;> omega))).cast ?_
  --> ⊢ FF md S + FF (if md < 2 then 1 - md else 2 * md - 2) (tg 0 S) = mix md (⇑res) S
  interval_cases md <;> simp [mix, ← tg_of_not z, res_eq, FF, comb_eq] <;> ring

theorem res_fam (h : res S ≠ 0) : Fam (S.erase 0) := by
  contrapose! h
  --> h : ¬Fam (erase S 0)  ⊢ res S = 0
  rw [res_eq, FF_zero fun f => h (f.sub (erase_subset ..)), FF_zero fun f => h (f.sub fun u => by simp +contextual), add_zero]
theorem res_win (n : v ∈ nodes) (h : res S ≠ 0) (e : S.erase 0 = WS v y) : y ∈ win := by
  contrapose! h
  --> h : y ∉ win  ⊢ res S = 0
  have f : ¬ Fam (tg 0 (WS v y)) := by rw [fam_tg n]; rintro ⟨j, l, rfl⟩; /-> j : ℕ;  l : j < deg v;  e : erase S 0 = WS v (ps v j);  h : ps v j ∉ win  ⊢ False -/ exact h (kb_win n l (by simp [KB]))
  obtain rfl | rfl : S = WS v y ∨ S = tg 0 (WS v y) := by by_cases z : 0 ∈ S <;> simp [← e, tg_of_not, z]
  --> ⊢ res (WS v y) = 0
  all_goals simp [res_eq, FF_zero f, FF_far n h]
theorem res_dp (h : res S ≠ 0) : dp S ≤ 160 := by
  rw [← dp_erase]
  --> ⊢ dp (erase S 0) ≤ 160
  obtain e | ⟨v, n, y, e⟩ := res_fam h; /-> e : erase S 0 = ∅ -/ simp [e]
  --> v : ℕ;  n : v ∈ nodes;  y : Site;  e : erase S 0 = WS v y
  have := mem_win.1 (res_win n h e); have := low_box n; rw [e, dp_WS n]; /-> this✝ : -120 ≤ y.1 ∧ y.1 ≤ 100 ∧ -86 ≤ y.2 ∧ y.2 ≤ 60;  this : 32708 ≤ low v ∧ low v ≤ 32828  ⊢ (y.1 + 32768 - ↑(low v)).toNat ≤ 160 -/ omega

end W
end
end

section -- W.Jobs

/-! The connected sum, split into the jobs that the program samples. -/
noncomputable section
namespace W
open Finset Function Prog Eqs
open scoped Classical

/-- A depth class and a part. -/
abbrev Ix := ℕ × ℕ
def own (job : ℕ) : Ix := (job / 64, job / 4 % 2)
def jb (a b : Ix) (l : ℕ) : ℕ := 64 * a.1 + 8 * b.1 + 2 * b.2 + l + 4 * a.2
def II (c d : ℕ) : Finset Ix := Ico c d ×ˢ range 2
theorem mem_II {c d a} : a ∈ II c d ↔ (c ≤ a.1 ∧ a.1 < d) ∧ a.2 < 2 := by simp [II]
def pj (tb : ℕ) (u : Site) : Site := (u.1, if tb = 1 then u.2 else 0)

variable [Prog]

theorem ex_lg (A : ℝ) : ∃ n : ℤ, (0 < A → bp (n - 3) ≤ A ∧ A ≤ bp n) ∧ (bp (lg ⌊A⌋₊ - 3) ≤ A ∧ A ≤ bp (lg ⌊A⌋₊) → n = lg ⌊A⌋₊) := by
  by_cases h : 0 < A → bp (lg ⌊A⌋₊ - 3) ≤ A ∧ A ≤ bp (lg ⌊A⌋₊); /-> h : 0 < A → bp (↑(lg ⌊A⌋₊) - 3) ≤ A ∧ A ≤ bp ↑(lg ⌊A⌋₊) -/ exact ⟨_, h, fun _ => rfl⟩
  --> h : ¬(0 < A → bp (↑(lg ⌊A⌋₊) - 3) ≤ A ∧ A ≤ bp ↑(lg ⌊A⌋₊))
  obtain ⟨n, a, b⟩ := exists_mem_Ioc_zpow (of_not_imp h) base_gt
  --> n : ℤ;  a : Real.exp (Real.log 2 / 256) ^ n < A;  b : A ≤ Real.exp (Real.log 2 / 256) ^ (n + 1)
  rw [← bp] at a b
  --> a : bp n < A;  b : A ≤ bp (n + 1)
  exact ⟨_, fun _ => ⟨(bp_le (by omega)).trans a.le, b⟩, by tauto⟩
def lgP (A : ℝ) : ℤ := (ex_lg A).choose
def lgR (A : ℝ) : ℤ := lgP |A|
def vth (d : ℤ) : ℝ := th (min (d + 2048).toNat 4096) / 256
def payR (A B : ℝ) (g : ℤ) : ℝ := vth (lgR B - lgR A + g) * (B / A)

def pt (job : ℕ) (x : Site) : Site := if kind job = 2 then 0 else pj (job % 2) x
def prt (S : FS) : ℕ := if 0 ∈ S ∧ ¬ Fam S then 0 else 1
theorem prt_lt (S) : prt S < 2 := by rw [prt]; /-> ⊢ (if 0 ∈ S ∧ ¬Fam S then 0 else 1) < 2 -/ split <;> omega
def Sel (a : Ix) (S : FS) : Prop := (cmin a.1 ≤ dp S ∧ dp S ≤ cmax a.1) ∧ prt S = a.2
def RR (a : Ix) : V := res.filter (Sel a)
abbrev rr (job : ℕ) : V := RR (own job)
def AA (job : ℕ) (T : FS) (s : St) : ℝ := amp (s.η ∘ ph job s.x) (rr job) T
def Pay (job : ℕ) (T : FS) (s : St) : ℝ :=
  payR (AA job T s) (AA (twin job) (rf (-s.x) T) s) (wgt (twin job) (dp (rf (-s.x) T)) - wgt job (dp T))
def Ind (job : ℕ) (T : FS) (s : St) : Prop := if T = ∅ then 8 ≤ job ∧ s.x.1 - span2 job 1 < s.c else job < 8
def endF (job : ℕ) (y : Site) (G : FS → St → ℝ) (T : FS) (s : St) : ℝ := if y = pt job s.x ∧ Ind job T s then G T s else 0
def vl (F : V) (K job : ℕ) (S : FS) (G : FS → St → ℝ) (y : Site) : St → ℝ := Wk (born F job y S) K (along job y (endF job y G) S)
def vy (F : V) (a : ℝ) (K job : ℕ) (S : FS) (G : FS → St → ℝ) (y : Site) : ℝ := dl a (span2 job 0) (vl F K job S G y)
def vj (a : ℝ) (K job : ℕ) (S : FS) (G : FS → St → ℝ) : ℝ := ∑' y, vy (rr job) a K job S G y
def vp (K : ℕ) (S : FS) (job : ℕ) : ℝ := vj (-1) K job S (Pay job)
def ZZ (job : ℕ) (G : FS → St → ℝ) (s : St) : ℝ := BB (rr job) job s.x (fun T s => if Ind job T s then G T s else 0) s
def vdir (S : FS) : ℝ := if Fam (insert 0 S) then 0 else payR (res S) (res (tg 0 (rf 0 S))) (177 * dp (rf 0 S) - 177 * dp S)
def vjob (K : ℕ) (S : FS) (i : ℕ) : ℝ := if i = 32 then vdir S else vp K S (jobof (prt S) (dp S) i)
/-- The value of a root. -/
def VR (K : ℕ) (S : FS) : ℝ := ∑ i ∈ range 33, vjob K S i
def QQ (G : FS → ℝ) : ℝ := lin (fun S => res S * G S) res

theorem QQ_add (F G) : QQ (fun S => F S + G S) = QQ F + QQ G := by simp [QQ, mul_add, lin_add]
theorem QQ_sum (I) (F : Ix → FS → ℝ) : QQ (fun S => ∑ a ∈ I, F a S) = ∑ a ∈ I, QQ (F a) := by simp only [QQ, lin_def, mul_sum]; /-> ⊢ ∑ x ∈ res.support, ∑ i ∈ I, res x * (res x * F i x) = ∑ a ∈ I, ∑ S ∈ res.support, res S * (res S * F a S) -/ exact sum_comm
theorem hasSum_lin (f : V) (H) : HasSum (fun S => f S * H S) (lin H f) := by simpa using hasSum_amp 0 f H
theorem rr_ap (a S) : RR a S = if Sel a S then res S else 0 := rfl
theorem rr_above (a : Ix) : Above (cmax a.1) (RR a) := fun S h => dp_le.1 (ite_ne_right_iff.1 h).1.1.2
theorem rr_below (a : Ix) : Below (cmax a.1) (mp (rf 0) (RR a)) := fun S h u m => by
  --> ⊢ u.1 ≤ ↑(cmax a.1)
  simpa using rr_above a (rf 0 S) (by simpa using h) (-u) (by simpa)

theorem vy_summable (F : V) (a K job S G) : Summable (vy F a K job S G) := by
  refine summable_of_ne_finset_zero (s := .image (pt job) (Icc (-9 * K - 9 : ℤ) (9 * K + 9) ×ˢ Icc (-9 * K - 9 : ℤ) (9 * K + 9))) fun y h => ?_
  --> y : Site;  h : y ∉ image (pt job) (Icc (-9 * ↑K - 9) (9 * ↑K + 9) ×ˢ Icc (-9 * ↑K - 9) (9 * ↑K + 9))
  --> ⊢ vy F a K job S G y = 0
  have (e R : ℕ) : vl F K job S G y ((start R).mv e) = 0 := Wk_far _ _ fun t m => if_neg fun ⟨a, _⟩ => h <| a ▸ mem_image_of_mem _ (by
    --> e R : ℕ;  t : St
    --> m : t.x ∈ Icc (((start R).mv e).x.1 - 9 * ↑K) (((start R).mv e).x.1 + 9 * ↑K) ×ˢ Icc (((start R).mv e).x.2 - 9 * ↑K) (((start R).mv e).x.2 + 9 * ↑K)
    --> x✝ : y = pt job t.x ∧ Ind job (cls (t.η ∘ ph job y) S) t;  a : y = pt job t.x
    --> right✝ : Ind job (cls (t.η ∘ ph job y) S) t
    --> ⊢ t.x ∈ Icc (-9 * ↑K - 9) (9 * ↑K + 9) ×ˢ Icc (-9 * ↑K - 9) (9 * ↑K + 9)
    have b := jd_bd e; simp only [mem_product, mem_Icc, start, St.mv_x] at m ⊢; /-> b : Bd 9 (jd e);  m : ((0 + jd e).1 - 9 * ↑K ≤ t.x.1 ∧ t.x.1 ≤ (0 + jd e).1 + 9 * ↑K) ∧ (0 + jd e).2 - 9 * ↑K ≤ t.x.2 ∧ t.x.2 ≤ (0 + jd e).2 + 9 * ↑K  ⊢ (-9 * ↑K - 9 ≤ t.x.1 ∧ t.x.1 ≤ 9 * ↑K + 9) ∧ -9 * ↑K - 9 ≤ t.x.2 ∧ t.x.2 ≤ 9 * ↑K + 9 -/ site m b)
  simp [vy, dl_def, this]
theorem vy_zero {F : V} {a K job S G y} (h : ∀ x, y ≠ pt job x) : vy F a K job S G y = 0 := by
  simp [vy, vl, show along job y (endF job y G) S = 0 from funext fun _ => if_neg (h _ ·.1)]

variable [Eqs]

theorem ph_pt (job x) : ph job (pt job x) = ph job x := by ext1; /-> ⊢ ph job (pt job x) x✝ = ph job x x✝ -/ obtain h | h := job.mod_two_eq_zero_or_one <;> simp [ph, pt, kind_eq, pj, h]

theorem born_job (a K job G) : QQ (fun S => if Sel (own job) S then vj a K job S G else 0) = dl a (span2 job 0) (Wk fair K (ZZ job G)) := by
  have := hasSum_Wk (F := fun y => BB (rr job) job y (endF job y G)) (G := ZZ job G)
    (fun s => (hasSum_ite_eq (pt job s.x) _).congr_fun fun y => by
      --> s : St;  y : Site  ⊢ BB (rr job) job y (endF job y G) s = if y = pt job s.x then ZZ job G s else 0
      split_ifs with h; simp [BB, ZZ, endF, h, ph_pt]; simp [BB, endF, h, XX]) fair K a (span2 job 0)
  --> this : HasSum (fun y => (dl a (span2 job 0)) ((Wk fair K) (BB (rr job) job y (endF job y G)))) ((dl a (span2 job 0)) ((Wk fair K) (ZZ job G)))
  trans lin (fun S => rr job S * vj a K job S G) (rr job)
  --> ⊢ … = (lin fun S => (rr job) S * vj a K job S G) (rr job)
  · simp +contextual [QQ, lin_def, rr, RR, sum_filter]
  --> ⊢ (lin fun S => (rr job) S * vj a K job S G) (rr job) = (dl a (span2 job 0)) ((Wk fair K) (ZZ job G))
  exact (hasSum_sum fun S _ => (((vy_summable (rr job) a K job S G).hasSum.mul_left (rr job S)).mul_left (rr job S))).unique
    (this.congr_fun fun y => (born_walk ..).symm)

theorem payR_sum (A B : ℝ) (g h) : A * (A * payR A B (g - h)) + B * (B * payR B A (h - g)) = A * B := by
  by_cases a : A = 0; /-> a : A = 0 -/ simp [payR, a]
  --> a : ¬A = 0
  by_cases b : B = 0; /-> b : B = 0 -/ simp [payR, b]
  --> b : ¬B = 0
  have := (a_th.2 (min (lgR B - lgR A + (g - h) + 2048).toNat 4096) (by omega)).1
  --> this : th (min (lgR B - lgR A + (g - h) + 2048).toNat 4096) + th (4096 - min (lgR B - lgR A + (g - h) + 2048).toNat 4096) = 256
  rw [show 4096 - min _ 4096 = min (lgR A - lgR B + (h - g) + 2048).toNat 4096 by omega] at this
  --> this : … + th (min (lgR A - lgR B + (h - g) + 2048).toNat 4096) = 256
  simp only [payR, vth]; field_simp; /-> ⊢ ↑(th (min (lgR B - lgR A + (g - h) + 2048).toNat 4096)) + ↑(th (min (lgR A - lgR B + (h - g) + 2048).toNat 4096)) = 256 -/ exact mod_cast this

theorem payR_le {A B g k} (h : -248 - g ≤ k) : |payR A B g| ≤ bp k := by
  by_cases a : A = 0; simp [payR, a]; /-> a : A = 0  ⊢ 0 ≤ bp k -/ positivity
  --> a : ¬A = 0
  by_cases b : B = 0; simp [payR, b]; /-> b : B = 0  ⊢ 0 ≤ bp k -/ positivity
  --> b : ¬B = 0
  have (d : ℤ) : |vth d| ≤ bp (-251 - d) := by
    rw [vth]; obtain c | c := le_total 4096 (d + 2048).toNat; rw [min_eq_right c]; simp [a_th.1]; /-> c : 4096 ≤ (d + 2048).toNat  ⊢ 0 ≤ bp (-251 - d) -/ positivity
    --> c : (d + 2048).toNat ≤ 4096  ⊢ |↑(th (min (d + 2048).toNat 4096)) / 256| ≤ bp (-251 - d)
    have := (a_th.2 (d + 2048).toNat (by omega)).2
    --> this : ↑(th (d + 2048).toNat) * rp ((d + 2048).toNat + 522491) ≤ 256
    rw [rp_spec, ← le_div_iff₀ (bp_pos _)] at this
    --> this : ↑(th (d + 2048).toNat) ≤ 256 / bp (↑((d + 2048).toNat + 522491) - 524288)
    grw [min_eq_left c, abs_of_nonneg (by positivity), this, div_div_cancel_left' (by norm_num), ← one_div, ← bp_zero, ← bp_sub]; /-> ⊢ bp (0 - (↑((d + 2048).toNat + 522491) - 524288)) ≤ bp (-251 - d) -/ exact bp_le (by omega)
  obtain ⟨a, -⟩ : bp (lgR A - 3) ≤ _ ∧ _ := (ex_lg |A|).choose_spec.1 (by simpa)
  --> a : bp (lgR A - 3) ≤ |A|
  obtain ⟨-, b : _ ≤ bp (lgR B)⟩ := (ex_lg |B|).choose_spec.1 (by simpa)
  --> b : |B| ≤ bp (lgR B)
  grw [payR, abs_mul, abs_div, this, ← a, b, ← bp_sub, ← bp_add]; /-> ⊢ bp (-251 - (lgR B - lgR A + g) + (lgR B - (lgR A - 3))) ≤ bp k -/ exact bp_le (by omega)

theorem span_le {job} (h : job < 512) (l) : span2 job l ≤ 160 := span2_eq .. ▸ a_cmax.2.2 _ (by split <;> omega)

def EE (f g : V) (s : St) : ℝ := amp (s.η ∘ ph 0 s.x) f ∅ * amp (s.η ∘ ph 1 s.x) g ∅
def NE (f g : V) : St → ℝ := obs (mp (rf 0) f) g - EE f g

theorem jb_spec {a b} (ha : a ∈ II 0 8) (hb : b ∈ II 0 8) (l) (h : l < 2 := by omega) : own (jb a b l) = a ∧ twin (jb a b l) = jb b a (1 - l) ∧
    jb a b l % 2 = l ∧ jb a b l / 64 = a.1 ∧ jb a b l / 8 % 8 = b.1 ∧ (jb a b l < 8 ↔ a.1 + b.1 = 0) := by
  rw [mem_II] at ha hb
  --> ha : (0 ≤ a.1 ∧ a.1 < 8) ∧ a.2 < 2;  hb : (0 ≤ b.1 ∧ b.1 < 8) ∧ b.2 < 2
  have : jb a b l % 2 = l ∧ jb a b l / 64 = a.1 ∧ jb a b l / 8 % 8 = b.1 ∧ jb a b l / 4 % 2 = a.2 ∧ jb a b l / 2 % 2 = b.2 := by rw [jb]; /-> ⊢ (64 * a.1 + 8 * b.1 + 2 * b.2 + l + 4 * a.2) % 2 = l ∧ (64 * a.1 + 8 * b.1 + 2 * b.2 + l + 4 * a.2) / 64 = a.1 ∧ (64 * a.1 + 8 * b.1 + 2 * b.2 + l + 4 * a.2) / 8 % 8 = b.1 ∧ (64 * a.1 + 8 * b.1 + 2 * b.2 + l + 4 * a.2) / 4 % 2 = a.2 ∧ (64 * a.1 + 8 * b.1 + 2 * b.2 + l + 4 * a.2) / 2 % 2 = b.2 -/ and_intros <;> omega
  simp only [own, twin_eq, this, true_and]; simp only [jb]; clear this; /-> ⊢ b.1 * 64 + a.1 * 8 + b.2 * 4 + a.2 * 2 + 1 - l = 64 * b.1 + 8 * a.1 + 2 * a.2 + (1 - l) + 4 * b.2 ∧ (64 * a.1 + 8 * b.1 + 2 * b.2 + l + 4 * a.2 < 8 ↔ a.1 + b.1 = 0) -/ omega

def VJ (K : ℕ) (a b : Ix) (l : ℕ) (S : FS) : ℝ := if Sel a S then vp K S (jb a b l) else 0

theorem born_pair (K) {a b} (ha : a ∈ II 0 8) (hb : b ∈ II 0 8) : QQ (VJ K a b 0) + QQ (VJ K b a 1) =
    dl (-1) (cmax a.1) (Wk fair K (if a.1 + b.1 = 0 then NE (RR a) (RR b) else conn (cmax b.1) * EE (RR a) (RR b))) := by
  have A := jb_spec ha hb 0; have B := jb_spec hb ha 1
  --> A : own (jb a b 0) = a ∧ twin (jb a b 0) = jb b a (1 - 0) ∧ jb a b 0 % 2 = 0 ∧ jb a b 0 / 64 = a.1 ∧ jb a b 0 / 8 % 8 = b.1 ∧ (jb a b 0 < 8 ↔ a.1 + b.1 = 0)
  --> B : own (jb b a 1) = b ∧ twin (jb b a 1) = jb a b (1 - 1) ∧ jb b a 1 % 2 = 1 ∧ jb b a 1 / 64 = b.1 ∧ jb b a 1 / 8 % 8 = a.1 ∧ (jb b a 1 < 8 ↔ b.1 + a.1 = 0)
  rw [add_comm] at B
  --> B : own (jb b a 1) = b ∧ twin (jb b a 1) = jb a b (1 - 1) ∧ jb b a 1 % 2 = 1 ∧ jb b a 1 / 64 = b.1 ∧ jb b a 1 / 8 % 8 = a.1 ∧ (jb b a 1 < 8 ↔ a.1 + b.1 = 0)
  have C := fun j => born_job (-1) K j (Pay j)
  --> C : ∀ (j : ℕ), (QQ fun S => if Sel (own j) S then vj (-1) K j S (Pay j) else 0) = (dl (-1) (span2 j 0)) ((Wk fair K) (ZZ j (Pay j)))
  have D := And.intro (C (jb a b 0)) (C (jb b a 1))
  --> D : (QQ fun S => if Sel (own (jb a b 0)) S then vj (-1) K (jb a b 0) S (Pay (jb a b 0)) else 0) = (dl (-1) (span2 (jb a b 0) 0)) ((Wk fair K) (ZZ (jb a b 0) (Pay (jb a b 0)))) ∧ (QQ fun S => if Sel (own (jb b a 1)) S then vj (-1) K (jb b a 1) S (Pay (jb b a 1)) else 0) = (dl (-1) (span2 (jb b a 1) 0)) ((Wk fair K) (ZZ (jb b a 1) (Pay (jb b a 1))))
  unfold VJ vp; generalize jb a b 0 = i, jb b a 1 = j, a.1 + b.1 = n at *
  --> i j n : ℕ;  A : own i = a ∧ twin i = j ∧ i % 2 = 0 ∧ i / 64 = a.1 ∧ i / 8 % 8 = b.1 ∧ (i < 8 ↔ n = 0)
  --> B : own j = b ∧ twin j = i ∧ j % 2 = 1 ∧ j / 64 = b.1 ∧ j / 8 % 8 = a.1 ∧ (j < 8 ↔ n = 0)
  --> D : (QQ fun S => if Sel (own i) S then vj (-1) K i S (Pay i) else 0) = (dl (-1) (span2 i 0)) ((Wk fair K) (ZZ i (Pay i))) ∧ (QQ fun S => if Sel (own j) S then vj (-1) K j S (Pay j) else 0) = (dl (-1) (span2 j 0)) ((Wk fair K) (ZZ j (Pay j)))
  --> ⊢ ((QQ fun S => if Sel a S then vj (-1) K i S (Pay i) else 0) + QQ fun S => if Sel b S then vj (-1) K j S (Pay j) else 0) = (dl (-1) (cmax a.1)) ((Wk fair K) (if n = 0 then NE (RR a) (RR b) else conn (cmax b.1) * EE (RR a) (RR b)))
  simp only [A, B, span2_eq, one_ne_zero, if_true, if_false] at D
  --> D : (QQ fun S => if Sel a S then vj (-1) K i S (Pay i) else 0) = (dl (-1) (cmax a.1)) ((Wk fair K) (ZZ i (Pay i))) ∧ (QQ fun S => if Sel b S then vj (-1) K j S (Pay j) else 0) = (dl (-1) (cmax a.1)) ((Wk fair K) (ZZ j (Pay j)))
  rw [D.1, D.2, ← map_add, ← map_add]
  --> ⊢ (dl (-1) (cmax a.1)) ((Wk fair K) (ZZ i (Pay i) + ZZ j (Pay j))) = …
  congr 2; ext s
  --> s : St
  --> ⊢ (ZZ i (Pay i) + ZZ j (Pay j)) s = (if n = 0 then NE (RR a) (RR b) else conn (cmax b.1) * EE (RR a) (RR b)) s
  have : HasSum (fun T => if Ind i T s then AA i T s * AA j (rf (-s.x) T) s else 0) ((ZZ i (Pay i) + ZZ j (Pay j)) s) := by
    dsimp only [Pi.add_apply, ZZ, BB]
    --> ⊢ HasSum … ((XX (s.η ∘ ph i s.x) (rr i) fun T => amp (s.η ∘ ph i s.x) (rr i) T * if Ind i T s then Pay i T s else 0) + XX (s.η ∘ ph j s.x) (rr j) fun T => amp (s.η ∘ ph j s.x) (rr j) T * if Ind j T s then Pay j T s else 0)
    refine ((hasSum_amp ..).add ((Involutive.toPerm _ (rf_rf (-s.x))).hasSum_iff.2 (hasSum_amp ..))).congr_fun fun T => ?_
    --> T : FS
    --> ⊢ (if Ind i T s then AA i T s * AA j (rf (-s.x) T) s else 0) = amp (s.η ∘ ph i s.x) (rr i) T * (amp (s.η ∘ ph i s.x) (rr i) T * if Ind i T s then Pay i T s else 0) + ((fun T => amp (s.η ∘ ph j s.x) (rr j) T * (amp (s.η ∘ ph j s.x) (rr j) T * if Ind j T s then Pay j T s else 0)) ∘ ⇑(Involutive.toPerm (rf (-s.x)) ⋯)) T
    have : Ind j (rf (-s.x) T) s ↔ Ind i T s := by simp only [Ind, ← not_lt, span2_eq, A, B]; /-> ⊢ (if rf (-s.x) T = ∅ then ¬n = 0 ∧ s.x.1 - ↑(cmax (if True then b.1 else a.1)) < s.c else n = 0) ↔ if T = ∅ then ¬n = 0 ∧ s.x.1 - ↑(cmax (if 0 = 1 then a.1 else b.1)) < s.c else n = 0 -/ simp
    simp only [Function.comp, Involutive.toPerm, Equiv.coe_fn_mk, this, Pay, A.2.1, B.2.1, rf_rf]
    --> ⊢ … = amp (s.η ∘ ph i s.x) (rr i) T * (amp (s.η ∘ ph i s.x) (rr i) T * if Ind i T s then payR (AA i T s) (AA j (rf (-s.x) T) s) (↑(wgt j (dp (rf (-s.x) T))) - ↑(wgt i (dp T))) else 0) + amp (s.η ∘ ph j s.x) (rr j) (rf (-s.x) T) * (amp (s.η ∘ ph j s.x) (rr j) (rf (-s.x) T) * if Ind i T s then payR (AA j (rf (-s.x) T) s) (AA i T s) (↑(wgt i (dp T)) - ↑(wgt j (dp (rf (-s.x) T)))) else 0)
    split; exact (payR_sum ..).symm; /-> h✝ : ¬Ind i T s  ⊢ 0 = amp (s.η ∘ ph i s.x) (rr i) T * (amp (s.η ∘ ph i s.x) (rr i) T * 0) + … * (… * 0) -/ simp
  have p : ph i = ph 0 ∧ ph j = ph 1 := by unfold ph; /-> ⊢ ((fun y u => if i % 2 = 0 then -u else u + y) = fun y u => if 0 % 2 = 0 then -u else u + y) ∧ (fun y u => if j % 2 = 0 then -u else u + y) = fun y u => if 1 % 2 = 0 then -u else u + y -/ simp [A, B]
  simp only [Ind, ← not_lt, span2_eq, A, B, AA, rr, p, zero_ne_one, if_false] at this
  --> this : HasSum (fun T => if if T = ∅ then ¬n = 0 ∧ s.x.1 - ↑(cmax b.1) < s.c else n = 0 then amp (s.η ∘ ph 0 s.x) (RR a) T * amp (s.η ∘ ph 1 s.x) (RR b) (rf (-s.x) T) else 0) ((ZZ i (Pay i) + ZZ j (Pay j)) s)
  apply this.unique; split_ifs with z
  --> z : n = 0
  --> ⊢ HasSum (fun T => if if T = ∅ then ¬n = 0 ∧ s.x.1 - ↑(cmax b.1) < s.c else n = 0 then amp (s.η ∘ ph 0 s.x) (RR a) T * amp (s.η ∘ ph 1 s.x) (RR b) (rf (-s.x) T) else 0) (NE (RR a) (RR b) s)
  · refine ((hasSum_obs ..).sub (hasSum_ite_eq ∅ _)).congr_fun fun T => ?_
    --> T : FS
    --> ⊢ (if … then … else 0) = amp (s.η ∘ ph 0 s.x) (RR a) T * amp (s.η ∘ ph 1 s.x) (RR b) (rf (-s.x) T) - if T = ∅ then EE (RR a) (RR b) s else 0
    by_cases t : T = ∅ <;> simp [t, z, EE]
  --> z : ¬n = 0
  --> ⊢ HasSum (fun T => if if T = ∅ then ¬n = 0 ∧ s.x.1 - ↑(cmax b.1) < s.c else n = 0 then amp (s.η ∘ ph 0 s.x) (RR a) T * amp (s.η ∘ ph 1 s.x) (RR b) (rf (-s.x) T) else 0) ((conn (cmax b.1) * EE (RR a) (RR b)) s)
  · refine (hasSum_ite_eq ∅ _).congr_fun fun T => ?_
    --> T : FS  ⊢ (if … then … else 0) = if T = ∅ then … s else 0
    by_cases t : T = ∅ <;> simp [t, z, EE, conn]

theorem CC_split (i j K) : CC (mp (rf 0) (RR j)) (RR i) (cmax j.1) (cmax i.1) K = dl (-1) (cmax j.1) (Wk fair K (conn (cmax i.1) * EE (RR j) (RR i))) +
    dl (-1) 160 (Wk fair K (NE (RR j) (RR i))) := by
  rw [← Wk_blind (fun _ _ _ _ => rfl) K _ (cmax j.1), ← map_add, ← map_add, CC, dl_def, dl_def]
  --> ⊢ (av (1 / 2) (-1 / 2) fun e => (Wk fair K) (conn (cmax i.1) * obs ((mp (rf 0)) (RR j)) (RR i)) ((start (cmax j.1)).mv e)) = av (1 / 2) (-1 / 2) fun e => (Wk fair K) (conn (cmax i.1) * EE (RR j) (RR i) + NE (RR j) (RR i)) ((start (cmax j.1)).mv e)
  refine congrArg _ (funext fun e => Wk_congr (fun s hs => ?_) K ((start_inv _).mv e))
  --> e : ℕ;  s : St;  hs : St.Inv (cmax j.1) s
  --> ⊢ (conn (cmax i.1) * obs ((mp (rf 0)) (RR j)) (RR i)) s = (conn (cmax i.1) * EE (RR j) (RR i) + NE (RR j) (RR i)) s
  dsimp [conn, NE]; split_ifs with c; /-> c : s.x.1 - ↑(cmax i.1) < s.c  ⊢ 1 * obs ((mp (rf 0)) (RR j)) (RR i) s = 1 * EE (RR j) (RR i) s + (obs ((mp (rf 0)) (RR j)) (RR i) s - EE (RR j) (RR i) s) -/ ring
  --> c : ¬s.x.1 - ↑(cmax i.1) < s.c
  --> ⊢ 0 * obs ((mp (rf 0)) (RR j)) (RR i) s = 0 * EE (RR j) (RR i) s + (obs ((mp (rf 0)) (RR j)) (RR i) s - EE (RR j) (RR i) s)
  rw [(hasSum_obs ..).unique (hasSum_single ∅ fun T t => ?_)]; /-> ⊢ 0 * (amp (s.η ∘ ph 0 s.x) (RR j) ∅ * amp (s.η ∘ ph 1 s.x) (RR i) (rf (-s.x) ∅)) = 0 * EE (RR j) (RR i) s + (amp (s.η ∘ ph 0 s.x) (RR j) ∅ * amp (s.η ∘ ph 1 s.x) (RR i) (rf (-s.x) ∅) - EE (RR j) (RR i) s) -/ simp [EE]
  --> T : FS;  t : T ≠ ∅  ⊢ amp (s.η ∘ ph 0 s.x) (RR j) T * amp (s.η ∘ ph 1 s.x) (RR i) (rf (-s.x) T) = 0
  contrapose! c
  --> c : amp (s.η ∘ ph 0 s.x) (RR j) T * amp (s.η ∘ ph 1 s.x) (RR i) (rf (-s.x) T) ≠ 0
  --> ⊢ s.x.1 - ↑(cmax i.1) < s.c
  obtain ⟨u, m⟩ := nonempty_of_ne_empty t
  --> u : Site;  m : u ∈ T
  obtain ⟨A, a, p⟩ := amp_ne (left_ne_zero_of_mul c)
  --> A : FS;  a : (RR j) A ≠ 0;  p : T ⊆ A
  obtain ⟨B, b, q⟩ := amp_ne (right_ne_zero_of_mul c)
  --> B : FS;  b : (RR i) B ≠ 0;  q : rf (-s.x) T ⊆ B
  have := hs.a; have := rr_above j A a u (p m); have h := rr_above i B b (-s.x - u) (q (by simpa)); /-> this✝ : ↑(cmax j.1) ≤ s.m ∧ ↑(cmax j.1) < s.c ∧ s.x.1 ≤ s.m ∧ (s.x.1 < s.c → s.c = s.m + 1);  this : -u.1 ≤ ↑(cmax j.1);  h : -(-s.x - u).1 ≤ ↑(cmax i.1) -/ site h

theorem clas_spec {p} (h : p ≤ 160) : 0 < clas p ∧ clas p < 8 := (a_cls p (by omega) 0 (by omega)).imp id (·.1)

theorem sel_sum {S} (h : dp S ≤ 160) (F : Ix → ℝ) : ∑ a ∈ II 0 1, (if Sel a S then F a else 0) = F (0, prt S) ∧
    ∑ a ∈ II 1 8, (if Sel a S then F a else 0) = F (clas (dp S), prt S) := by
  have k {I b} (m : b ∈ I) (e : ∀ a ∈ I, Sel a S ↔ b = a) : ∑ a ∈ I, (if Sel a S then F a else 0) = F b := by simp +contextual [e, m]
  have := prt_lt S; have := clas_spec h
  --> this✝ : prt S < 2;  this : 0 < clas (dp S) ∧ clas (dp S) < 8
  constructor <;> refine k (mem_II.2 (by dsimp only; omega)) fun a m => ?_ <;> rw [mem_II] at m <;> rw [Sel, Prod.ext_iff]
  --> a : Ix;  m : (0 ≤ a.1 ∧ a.1 < 1) ∧ a.2 < 2
  --> ⊢ (cmin a.1 ≤ dp S ∧ dp S ≤ cmax a.1) ∧ prt S = a.2 ↔ (0, prt S).1 = a.1 ∧ (0, prt S).2 = a.2
  · simp [show a.1 = 0 by omega, a_cmax.1, a_cmax.2.1, h]
  --> a : Ix;  m : (1 ≤ a.1 ∧ a.1 < 8) ∧ a.2 < 2
  --> ⊢ (cmin a.1 ≤ dp S ∧ dp S ≤ cmax a.1) ∧ prt S = a.2 ↔ (clas (dp S), prt S).1 = a.1 ∧ (clas (dp S), prt S).2 = a.2
  have := (a_cls (dp S) (by omega) (a.1 - 1) (by omega)).2.2
  --> this : (if cmin (a.1 - 1 + 1) ≤ dp S ∧ dp S ≤ cmax (a.1 - 1 + 1) then 1 else 0) = if clas (dp S) = a.1 - 1 + 1 then 1 else 0
  rw [Nat.sub_add_cancel m.1.1] at this; /-> this : (if cmin a.1 ≤ dp S ∧ dp S ≤ cmax a.1 then 1 else 0) = if clas (dp S) = a.1 then 1 else 0 -/ split_ifs at this <;> omega

variable [Ok]

theorem rr_all : ∑ a ∈ II 0 1, RR a = res ∧ ∑ a ∈ II 1 8, RR a = res := by
  simp only [Finsupp.ext_iff, ← forall_and, Finsupp.finset_sum_apply, rr_ap]
  --> ⊢ ∀ (x : FS), (∑ i ∈ II 0 1, if Sel i x then res x else 0) = res x ∧ (∑ i ∈ II 1 8, if Sel i x then res x else 0) = res x
  intro S; by_cases h : res S = 0; simp [h]; /-> S : FS;  h : ¬res S = 0  ⊢ (∑ i ∈ II 0 1, if Sel i S then res S else 0) = res S ∧ (∑ i ∈ II 1 8, if Sel i S then res S else 0) = res S -/ exact sel_sum (res_dp h) _

theorem QQ_dir : QQ vdir = lin (fun S => if Fam (insert 0 S) then 0 else phi (rf 0 S)) res := by
  let e := Involutive.toPerm (fun S => tg 0 (rf 0 S)) fun S => by simp [rf_tg]
  have two (H) := (hasSum_lin res H).add (e.hasSum_iff.2 (hasSum_lin res H))
  --> two : ∀ (H : FS → ℝ), HasSum (fun b => res b * H b + ((fun S => res S * H S) ∘ ⇑e) b) ((lin H) res + (lin H) res)
  refine (mul_right_inj' two_ne_zero).1 ?_
  --> ⊢ 2 * QQ vdir = 2 * (lin fun S => if Fam (insert 0 S) then 0 else phi (rf 0 S)) res
  rw [two_mul, two_mul]
  --> ⊢ QQ vdir + QQ vdir = … + (lin fun S => if Fam (insert 0 S) then 0 else phi (rf 0 S)) res
  refine (two _).unique ((two _).congr_fun fun S => ?_)
  --> S : FS
  --> ⊢ res S * (res S * vdir S) + ((fun S => res S * (res S * vdir S)) ∘ ⇑e) S = (res S * …) + ((fun S => res S * …) ∘ ⇑e) S
  have a : insert 0 (tg 0 (rf 0 S)) = rf 0 (insert 0 S) := by ext; simp; /-> a✝ : Site  ⊢ a✝ = 0 ∨ (-a✝ ∈ S ↔ ¬a✝ = 0) ↔ a✝ = 0 ∨ -a✝ ∈ S -/ tauto
  have b : Fam (rf 0 (insert 0 S)) ↔ Fam (insert 0 S) := ⟨fun f => by simpa using f.rf, Fam.rf⟩
  have c (S) : insert 0 (tg 0 S) = insert 0 S := by ext; simp; /-> a✝ : Site  ⊢ a✝ = 0 ∨ (a✝ ∈ S ↔ ¬a✝ = 0) ↔ a✝ = 0 ∨ a✝ ∈ S -/ tauto
  have d (S) : dp (tg 0 S) = dp S := by rw [← dp_insert, c, dp_insert]
  simp only [Function.comp, e, Involutive.toPerm, Equiv.coe_fn_mk, vdir, a, b, rf_tg, rf_rf, tg_tg, d]
  --> ⊢ res S * (res S * if Fam (insert 0 S) then 0 else payR (res S) (res (tg 0 (rf 0 S))) (177 * ↑(dp (rf 0 S)) - 177 * ↑(dp S))) + res (tg 0 (rf 0 S)) * (res (tg 0 (rf 0 S)) * if Fam (insert 0 S) then 0 else payR (res (tg 0 (rf 0 S))) (res S) (177 * ↑(dp S) - 177 * ↑(dp (rf 0 S)))) = … + res (tg 0 (rf 0 S)) * if Fam (insert 0 S) then 0 else phi (tg 0 S)
  split_ifs with f; /-> f : Fam (insert 0 S)  ⊢ res S * (res S * 0) + res (tg 0 (rf 0 S)) * (res (tg 0 (rf 0 S)) * 0) = res S * 0 + res (tg 0 (rf 0 S)) * 0 -/ simp
  --> f : ¬Fam (insert 0 S)
  --> ⊢ res S * (res S * …) + res (tg 0 (rf 0 S)) * (res (tg 0 (rf 0 S)) * …) = res S * phi (rf 0 S) + res (tg 0 (rf 0 S)) * phi (tg 0 S)
  rw [payR_sum]
  --> ⊢ res S * res (tg 0 (rf 0 S)) = res S * phi (rf 0 S) + res (tg 0 (rf 0 S)) * phi (tg 0 S)
  have p := fun k => FF_zero (k := k) f
  --> p : ∀ (k : ℕ), FF k (insert 0 S) = 0
  have q := fun k => FF_zero (k := k) (mt b.1 f)
  --> q : ∀ (k : ℕ), FF k (rf 0 (insert 0 S)) = 0
  have g (S) : phi S = FF 1 S := by simp [FF, comb_eq]
  by_cases z : 0 ∈ S
  --> z : 0 ∈ S
  · rw [insert_eq_of_mem z] at p q; /-> p : ∀ (k : ℕ), FF k S = 0;  q : ∀ (k : ℕ), FF k (rf 0 S) = 0 -/ simp [res_eq, g, p, q, mul_comm]
  --> z : 0 ∉ S
  · rw [← tg_of_not z] at p q; rw [rf_tg] at q; /-> p : ∀ (k : ℕ), FF k (tg 0 S) = 0;  q : ∀ (k : ℕ), FF k (tg 0 (rf 0 S)) = 0 -/ simp [res_eq, g, p, q]

theorem QQ_VR (K) : QQ (VR K) = QQ vdir + ∑ j ∈ II 1 8, ∑ i ∈ II 1 8, CC (mp (rf 0) (RR j)) (RR i) (cmax j.1) (cmax i.1) K := by
  let F (I S) := ∑ b ∈ I, (∑ a ∈ I, VJ K a b 0 S + ∑ a ∈ I, VJ K a b 1 S)
  have l {I} (h : ∑ a ∈ I, RR a = res) : ∑ a ∈ I, ∑ b ∈ I, dl (-1) 160 (Wk fair K (NE (RR a) (RR b))) = dl (-1) 160 (Wk fair K (NE res res)) := by
    simp only [← map_sum]; rw [← h]; congr 2; ext
    --> x✝ : St  ⊢ (∑ x ∈ I, ∑ x_1 ∈ I, NE (RR x) (RR x_1)) x✝ = NE (∑ a ∈ I, RR a) (∑ a ∈ I, RR a) x✝
    have this (η) (f g : V) : ip η f g = ip η g f := by simp only [ip, symmDiff_comm]; rw [lin_comm]; /-> ⊢ (lin fun T => (lin fun x => chi η (symmDiff x T)) g) f = (lin fun S => (lin fun T => chi η (symmDiff S T)) g) f -/ simp only [symmDiff_comm]
    simp [NE, obs, EE, amp, XX, sum_mul_sum]; rw [sum_comm]; /-> ⊢ ∑ y ∈ I, ∑ x ∈ I, (ip x✝.η ((mp (rf 0)) (RR x))) ((mp (tr x✝.x)) (RR y)) = ∑ x ∈ I, (ip x✝.η (∑ x ∈ I, (mp (rf 0)) (RR x))) ((mp (tr x✝.x)) (RR x)) -/ simp only [this _ _ (mp (tr _) _), map_sum]
  have p (I) : QQ (F I) = ∑ a ∈ I, ∑ b ∈ I, (QQ (VJ K a b 0) + QQ (VJ K b a 1)) := by
    simp only [F, QQ_sum, QQ_add, sum_add_distrib]; /-> ⊢ ∑ x ∈ I, ∑ a ∈ I, QQ (VJ K a x 0) + ∑ x ∈ I, ∑ a ∈ I, QQ (VJ K a x 1) = ∑ x ∈ I, ∑ x_1 ∈ I, QQ (VJ K x x_1 0) + ∑ x ∈ I, ∑ a ∈ I, QQ (VJ K a x 1) -/ rw [sum_comm]
  trans QQ fun S => vdir S + (F (II 1 8) S + F (II 0 1) S)
  --> ⊢ QQ (VR K) = QQ fun S => vdir S + (F (II 1 8) S + F (II 0 1) S)
  · refine lin_congr fun S h => congrArg _ ?_
    --> S : FS;  h : res S ≠ 0  ⊢ VR K S = (fun S => vdir S + (F (II 1 8) S + F (II 0 1) S)) S
    simp only [F, VJ, sel_sum (res_dp h)]
    --> ⊢ VR K S = vdir S + (∑ x ∈ II 1 8, (vp K S (jb (clas (dp S), prt S) x 0) + vp K S (jb (clas (dp S), prt S) x 1)) + ∑ x ∈ II 0 1, (vp K S (jb (0, prt S) x 0) + vp K S (jb (0, prt S) x 1)))
    simp [VR, II, sum_product, sum_Ico_eq_sum_range, sum_range_succ, vjob, jobof_eq, jb, add_assoc]; ring_nf
  --> ⊢ (QQ fun S => vdir S + (F (II 1 8) S + F (II 0 1) S)) = …
  simp only [QQ_add, p, CC_split, sum_add_distrib (f := fun _ => dl _ _ _)]
  --> ⊢ QQ vdir + (∑ a ∈ II 1 8, ∑ b ∈ II 1 8, (QQ (VJ K a b 0) + QQ (VJ K b a 1)) + ∑ a ∈ II 0 1, ∑ b ∈ II 0 1, (QQ (VJ K a b 0) + QQ (VJ K b a 1))) = QQ vdir + ∑ x ∈ II 1 8, (∑ x_1 ∈ II 1 8, (dl (-1) (cmax x.1)) ((Wk fair K) (conn (cmax x_1.1) * EE (RR x) (RR x_1))) + ∑ x_1 ∈ II 1 8, (dl (-1) 160) ((Wk fair K) (NE (RR x) (RR x_1))))
  rw [sum_add_distrib, l rr_all.2, ← l rr_all.1]
  --> ⊢ … = QQ vdir + (∑ x ∈ II 1 8, … + ∑ a ∈ II 0 1, ∑ b ∈ II 0 1, (dl (-1) 160) ((Wk fair K) (NE (RR a) (RR b))))
  congr 2 <;> refine sum_congr rfl fun a m => sum_congr rfl fun b n => ?_ <;> rw [mem_II] at m n <;>
    rw [born_pair K (mem_II.2 (by omega)) (mem_II.2 (by omega))]
  --> a : Ix;  m : (1 ≤ a.1 ∧ a.1 < 8) ∧ a.2 < 2;  b : Ix;  n : (1 ≤ b.1 ∧ b.1 < 8) ∧ b.2 < 2
  --> ⊢ (dl (-1) (cmax a.1)) ((Wk fair K) (if a.1 + b.1 = 0 then NE (RR a) (RR b) else conn (cmax b.1) * EE (RR a) (RR b))) = (dl (-1) (cmax a.1)) ((Wk fair K) (conn (cmax b.1) * EE (RR a) (RR b)))
  · rw [if_neg (by omega)]
  --> a : Ix;  m : (0 ≤ a.1 ∧ a.1 < 1) ∧ a.2 < 2;  b : Ix;  n : (0 ≤ b.1 ∧ b.1 < 1) ∧ b.2 < 2
  --> ⊢ (dl (-1) (cmax a.1)) ((Wk fair K) (if a.1 + b.1 = 0 then NE (RR a) (RR b) else conn (cmax b.1) * EE (RR a) (RR b))) = …
  rw [if_pos (by omega), show a.1 = 0 by omega, a_cmax.2.1]

end W
end
end

section -- W.Prob

/-! Upper bounds on the mean cash that a random program leaves; rounding, coins and systematic sampling. -/
noncomputable section
namespace W
open Finset MeasureTheory ProbabilityTheory Chance

def Past (k : ℕ) : Set (List ℕ × ℕ) := {i | i.1 = [] → i.2 < k}

/-- `X` uses only the numbers in `S`, and has mean at most `max y 0`. -/
structure Mean (S : Set (List ℕ × ℕ)) (X : Draw → ℕ) (y : ℝ) : Prop where
  meas : Measurable[cylinderEvents S] X
  le : ∫⁻ d, X d ∂law ≤ .ofReal y
abbrev Good (k : ℕ) := Mean (Past k)

section
variable {S T U : Set (List ℕ × ℕ)} {j k N : ℕ} {X Y : Draw → ℕ} {x y : ℝ}
theorem Mean.meas' (h : Mean S X x) : Measurable X := h.1.mono cylinderEvents_le_pi le_rfl
theorem Mean.mono (h : Mean S X x) (e : x ≤ y) : Mean S X y := ⟨h.1, by grw [h.2, e]⟩
theorem Mean.more (h : Good j X x) (e : j ≤ k := by omega) : Good k X x :=
  ⟨h.1.mono (cylinderEvents_mono fun _ a b => (a b).trans_le e) le_rfl, h.2⟩
theorem Mean.zero : Mean S (fun _ => 0) x := ⟨measurable_const, by simp⟩
theorem Mean.const (e : k ≤ x) : Mean S (fun _ => k) x := .mono ⟨measurable_const, by simp⟩ e
theorem Mean.ite {p : Prop} [Decidable p] (a : p → Mean S X x) (b : ¬ p → Mean S Y x) :
    Mean S (fun d => if p then X d else Y d) x := by split; exact a ‹_›; /-> h✝ : ¬p  ⊢ Mean S (fun d => Y d) x -/ exact b ‹_›
theorem Mean.part (h : Mean S X x) (i) (s : ∀ l j, (i :: l, j) ∈ T := by simp [Past]) : Mean T (fun d => X (part d i)) x :=
  ⟨h.meas'.comp (@measurable_pi_lambda _ _ _ (_) _ _ fun _ => measurable_cylinderEvent_apply (X := fun _ => _) (s ..)),
    ((law_part i).lintegral_comp (measurable_from_nat.comp h.meas')).trans_le h.2⟩

theorem Mean.seq (X : ℕ → Draw → ℕ) (x : ℕ → ℝ) (m : Measurable[cylinderEvents S] Y) (h : ∀ d, Mean T (X (Y d)) (x (Y d)))
    (e : ∫⁻ d, .ofReal (x (Y d)) ∂law ≤ .ofReal y) (s : ∀ i, (i ∈ S → i ∉ T ∧ i ∈ U) ∧ (i ∈ T → i ∈ U)) : Mean U (fun d => X (Y d) d) y := by
  replace h (u : Set.range Y) : Mean T (X u) (x u) := u.2.elim fun d e => e ▸ h d
  let I (u : Set.range Y) (d) : ENNReal := if Y d = u then 1 else 0
  have mI (u) : Measurable[cylinderEvents S] (I u) := (measurable_from_nat (f := fun n => if n = u.1 then 1 else 0)).comp m
  have mI' (u) := (mI u).mono cylinderEvents_le_pi le_rfl
  --> mI' : ∀ (u : ↑(Set.range Y)), Measurable (I u)
  have E (F : ℕ → ENNReal) (d) : F (Y d) = ∑' u, I u d * F u := by rw [tsum_eq_single ⟨_, d, rfl⟩ fun u n => by simp [I, show Y d ≠ u from fun e => n (Subtype.ext e.symm)]]; /-> ⊢ F (Y d) = I ⟨Y d, ⋯⟩ d * F ↑⟨Y d, ⋯⟩ -/ simp [I]
  have i := indep_iSup_of_disjoint (fun i => (measurable_pi_apply i).comap_le)
    (iIndepFun_infinitePi (P := … (left out)
    (Set.disjoint_left.2 fun i a => ((s i).1 a).1)
  refine ⟨?_, le_trans ?_ e⟩
  --> ⊢ Measurable fun d => X (Y d) d
  · let _ : MeasurableSpace Draw := cylinderEvents U
    exact (measurable_from_prod_countable_left (f := fun p : Draw × Set.range Y => X p.2 p.1) fun u => (h u).1.mono (cylinderEvents_mono fun i => (s i).2) le_rfl).comp
      (measurable_id.prodMk (m.mono (cylinderEvents_mono fun i a => ((s i).1 a).2) le_rfl).rangeFactorization)
  --> ⊢ ∫⁻ (d : Draw), ↑(X (Y d) d) ∂law ≤ ∫⁻ (d : Draw), ENNReal.ofReal (x (Y d)) ∂law
  rw [funext fun d => E (X · d) d, funext (E fun u => .ofReal (x u)), lintegral_tsum fun u => by have := (h u).meas'; fun_prop, lintegral_tsum (by fun_prop)]
  --> ⊢ ∑' (i : ↑(Set.range Y)), ∫⁻ (a : Draw), I i a * ↑(X (↑i) a) ∂law ≤ ∑' (i : ↑(Set.range Y)), ∫⁻ (a : Draw), I i a * ENNReal.ofReal (x ↑i) ∂law
  refine ENNReal.tsum_le_tsum fun u => ?_
  --> u : ↑(Set.range Y)
  --> ⊢ ∫⁻ (a : Draw), I u a * ↑(X (↑u) a) ∂law ≤ ∫⁻ (a : Draw), I u a * ENNReal.ofReal (x ↑u) ∂law
  grw [lintegral_mul_const _ (mI' u), ← (h u).2]
  exact (lintegral_mul_eq_lintegral_mul_lintegral_of_independent_measurableSpace cylinderEvents_le_pi cylinderEvents_le_pi i (mI u) (measurable_from_nat.comp (h u).1)).le

theorem int_nat (m : Measurable Y) (l : ∀ d, Y d < N) (x : ℕ → ℝ) : Integrable (fun d => x (Y d)) law :=
  .of_bound (measurable_from_nat.comp m).aestronglyMeasurable _ (.of_forall fun d => single_le_sum (fun i _ => norm_nonneg (x i)) (mem_range.2 (l d)))

theorem Mean.unif (X : ℕ → Draw → ℕ) (x : ℕ → ℝ) (m : Measurable Y) (o : Y = fun d => Y fun _ => d ([], k)) (l : ∀ d, Y d < N)
    (h : ∀ u < N, Good k (X u) (x u) ∧ 0 ≤ x u) (e : ∫ d, x (Y d) ∂law ≤ y) : Good (k + 1) (fun d => X (Y d) d) y := by
  refine .seq (S := {([], k)}) X x ?_ (fun d => (h _ (l d)).1) ?_ (by clear * -; simp [Past]; /-> ⊢ ∀ (a : List ℕ) (b : ℕ), (a = [] → b = k → (a = [] ∧ k ≤ b) ∧ (a = [] → b ≤ k)) ∧ ((a = [] → b < k) → a = [] → b ≤ k) -/ grind)
  --> ⊢ Measurable Y
  · rw [o]; /-> ⊢ Measurable fun d => Y fun x => d ([], k) -/ exact m.comp (@measurable_pi_lambda _ _ _ (_) _ _ fun _ => measurable_cylinderEvent_apply (X := fun _ => _) rfl)
  --> ⊢ ∫⁻ (d : Draw), ENNReal.ofReal (x (Y d)) ∂law ≤ ENNReal.ofReal y
  grw [← e, ofReal_integral_eq_lintegral_ofReal (int_nat m l x) (.of_forall fun d => (h _ (l d)).2)]

theorem Mean.bind {X : ℕ → Draw → ℕ} {R : ℝ} (x : ℕ → ℝ) (hN : 0 < N) (h : ∀ u < N, Good k (X u) (R - x u) ∧ x u ≤ R)
    (e : N * y ≤ ∑ u ∈ range N, x u) : Good (k + 1) (fun d => X (randint d k N) d) (R - y) := by
  have m := measurable_randint k N
  --> m : Measurable fun x => randint x k N
  refine .unif X (R - x ·) m rfl (randint_lt · k hN) (by simpa using h) ?_
  --> ⊢ ∫ (d : Draw), R - x (randint d k N) ∂law ≤ R - y
  have E (d) : R - x (randint d k N) = ∑ u ∈ range N, {d | randint d k N = u}.indicator (fun _ => R - x u) d := by simp [Set.indicator_apply, randint_lt, hN]
  --> E : ∀ (d : Draw), R - x (randint d k N) = ∑ u ∈ range N, {d | randint d k N = u}.indicator (fun x_1 => R - x u) d
  have s (u) : MeasurableSet {d | randint d k N = u} := m (.singleton u)
  rw [funext E, integral_finset_sum _ fun u _ => (integrable_const _).indicator (s u),
    sum_congr rfl fun u l => by rw [integral_indicator_const _ (s u), law_randint k (mem_range.1 l)]]
  --> ⊢ ∑ u ∈ range N, (1 / ↑N) • (R - x u) ≤ R - y
  simp [← mul_sum]; field_simp; /-> ⊢ ↑N * R - ∑ x_1 ∈ range N, x x_1 ≤ ↑N * (R - y) -/ linarith

theorem Mean.pair {X : ℕ → Draw → ℕ} (a : Mean S Y y) (b : ∀ u : ℕ, Mean T (X u) (u + x)) (p : 0 ≤ x) (q : 0 ≤ y) :
    Good 0 (fun d => X (Y (Chance.part d 0)) (Chance.part d 1)) (y + x) := by
  refine .seq (S := {i | i.1.head? = some 0}) (T := {i | i.1.head? = some 1}) (U := Past 0) (fun u d => X u (Chance.part d 1)) (· + x) (a.part 0 fun _ _ => rfl).1 (fun _ => (b _).part 1 fun _ _ => rfl) ?_
    (by rintro ⟨_ | _, _⟩ <;> simp +contextual [Past])
  --> ⊢ ∫⁻ (d : Draw), ENNReal.ofReal (↑(Y (Chance.part d 0)) + x) ∂law ≤ ENNReal.ofReal (y + x)
  grw [ENNReal.ofReal_add q p, ← (a.part (T := Past 0) 0).2]; /-> ⊢ … ≤ ∫⁻ (d : Draw), ↑(Y (Chance.part d 0)) ∂law + ENNReal.ofReal x -/ simp [ENNReal.ofReal_add, p, lintegral_add_right]
end

open Lean Elab Tactic Meta in
/-- Applies `Mean.bind` at the `randint` in the goal. -/
elab "draw " x:term : tactic => withMainContext do
  let Y := ((← instantiateMVars (← getMainTarget)).cleanupAnnotations.getAppArgs.find? (·.isLambda)).get!
  let r := (Y.find? (·.isAppOfArity ``randint 3)).get!
  let X ← withLocalDeclD `u (mkConst ``Nat) fun u => mkLambdaFVars #[u] (Y.replace fun e => if e.isAppOfArity ``randint 3 then u else none)
  evalTactic (← `(tactic| refine Mean.bind (k := $(← Term.exprToSyntax (r.getArg! 1))) (N := $(← Term.exprToSyntax r.appArg!))
    (X := $(← Term.exprToSyntax X)) $x (by omega) ?_ ?_))

notation "εε" => (2049 / 2048 : ℝ)
/-- With the weight `wt k b` and enough cash, `X` spends at least the weight times `x` on average. -/
def Est (X : Draw → ℕ → ℕ → ℕ → ℕ) (x B : ℝ) : Prop := ∀ k b R : ℕ, wt k b * (εε * (εε * (εε * B))) ≤ R → Good 3 (X · k b R) (R - wt k b * x)

theorem mul_bd {a b x r : ℝ} (h : b * x ≤ r) (l : a ≤ b) (p : 0 ≤ a := by positivity) (q : 0 ≤ r := by positivity) : a * x ≤ r := by
  obtain c | c := le_total x 0 <;> nlinarith

theorem sum_blocks (f : ℕ → ℝ) (m n) : ∑ i ∈ range (n * m), f i = ∑ i ∈ range n, ∑ j ∈ range m, f (i * m + j) := by
  induction n with
  --> ⊢ ∑ i ∈ range (0 * m), f i = ∑ i ∈ range 0, ∑ j ∈ range m, f (i * m + j)
  | zero => simp
  --> ih : ∑ i ∈ range (n * m), f i = ∑ i ∈ range n, ∑ j ∈ range m, f (i * m + j)
  --> ⊢ ∑ i ∈ range ((n + 1) * m), f i = ∑ i ∈ range (n + 1), ∑ j ∈ range m, f (i * m + j)
  | succ n ih => rw [Nat.succ_mul, sum_range_add, ih, sum_range_succ]

theorem segments {cm : ℕ → ℕ} {n c} (f : ℕ → ℕ → ℝ) (h : ∀ i < n, cm i ≤ cm (i + 1)) (c0 : 0 ≤ c)
    (hf : ∀ i < n, cm i < cm (i + 1) → ∀ u, f i u ≤ c) : ∃ g : ℕ → ℝ,
    (∀ i < n, cm (i + 1) ≤ cm n ∧ ∀ u, cm i ≤ u → u < cm (i + 1) → g u = f i u) ∧ (∀ u, cm n ≤ u → g u = 0) ∧
    (∀ u, g u ≤ c) ∧ ∀ N, cm n ≤ N → ∑ u ∈ range N, g u = ∑ i ∈ range n, ∑ u ∈ Ico (cm i) (cm (i + 1)), f i u := by
  induction n with
  --> h : ∀ i < 0, cm i ≤ cm (i + 1);  hf : ∀ i < 0, cm i < cm (i + 1) → ∀ (u : ℕ), f i u ≤ c
  --> ⊢ ∃ g, (∀ i < 0, cm (i + 1) ≤ cm 0 ∧ …) ∧ (∀ (u : ℕ), cm 0 ≤ u → g u = 0) ∧ (∀ (u : ℕ), g u ≤ c) ∧ ∀ (N : ℕ), cm 0 ≤ N → ∑ u ∈ range N, g u = ∑ i ∈ range 0, …
  | zero => exact ⟨0, by simpa⟩
  | succ n ih =>
    --> ih : (∀ i < n, cm i ≤ cm (i + 1)) → (∀ i < n, cm i < cm (i + 1) → ∀ (u : ℕ), f i u ≤ c) → ∃ g, (∀ i < n, cm (i + 1) ≤ cm n ∧ ∀ (u : ℕ), cm i ≤ u → u < cm (i + 1) → g u = f i u) ∧ (∀ (u : ℕ), cm n ≤ u → g u = 0) ∧ (∀ (u : ℕ), g u ≤ c) ∧ ∀ (N : ℕ), cm n ≤ N → ∑ u ∈ range N, g u = ∑ i ∈ range n, ∑ u ∈ Ico (cm i) (cm (i + 1)), f i u
    --> h : ∀ i < n + 1, cm i ≤ cm (i + 1);  hf : ∀ i < n + 1, cm i < cm (i + 1) → ∀ (u : ℕ), f i u ≤ c
    --> ⊢ ∃ g, (∀ i < n + 1, cm (i + 1) ≤ cm (n + 1) ∧ …) ∧ (∀ (u : ℕ), cm (n + 1) ≤ u → g u = 0) ∧ (∀ (u : ℕ), g u ≤ c) ∧ ∀ (N : ℕ), cm (n + 1) ≤ N → ∑ u ∈ range N, g u = ∑ i ∈ range (n + 1), …
    rw [Nat.forall_lt_succ_right] at h hf
    --> h : (∀ m < n, cm m ≤ cm (m + 1)) ∧ cm n ≤ cm (n + 1)
    --> hf : (∀ m < n, cm m < cm (m + 1) → ∀ (u : ℕ), f m u ≤ c) ∧ (cm n < cm (n + 1) → ∀ (u : ℕ), f n u ≤ c)
    obtain ⟨g, a, b, c, d⟩ := ih h.1 hf.1
    --> c0 : 0 ≤ c✝
    --> ih : (∀ i < n, cm i ≤ cm (i + 1)) → (∀ i < n, cm i < cm (i + 1) → ∀ (u : ℕ), f i u ≤ c✝) → ∃ g, … ∧ (∀ (u : ℕ), cm n ≤ u → g u = 0) ∧ (∀ (u : ℕ), g u ≤ c✝) ∧ …
    --> hf : (∀ m < n, cm m < cm (m + 1) → ∀ (u : ℕ), f m u ≤ c✝) ∧ (cm n < cm (n + 1) → ∀ (u : ℕ), f n u ≤ c✝)
    --> g : ℕ → ℝ;  a : ∀ i < n, cm (i + 1) ≤ cm n ∧ ∀ (u : ℕ), cm i ≤ u → u < cm (i + 1) → g u = f i u
    --> b : ∀ (u : ℕ), cm n ≤ u → g u = 0;  c : ∀ (u : ℕ), g u ≤ c✝
    --> d : ∀ (N : ℕ), cm n ≤ N → ∑ u ∈ range N, g u = ∑ i ∈ range n, ∑ u ∈ Ico (cm i) (cm (i + 1)), f i u
    --> ⊢ ∃ g, … ∧ … ∧ (∀ (u : ℕ), g u ≤ c✝) ∧ …
    replace h := h.2; replace hf := hf.2; clear ih
    --> h : cm n ≤ cm (n + 1);  hf : cm n < cm (n + 1) → ∀ (u : ℕ), f n u ≤ c✝
    refine ⟨fun u => g u + if u ∈ Ico (cm n) (cm (n + 1)) then f n u else 0, fun i hi => ?_, by grind, by grind, fun N hN => ?_⟩
    --> i : ℕ;  hi : i < n + 1
    --> ⊢ cm (i + 1) ≤ cm (n + 1) ∧ ∀ (u : ℕ), cm i ≤ u → u < cm (i + 1) → (fun u => g u + if u ∈ Ico (cm n) (cm (n + 1)) then f n u else 0) u = f i u
    · have := a i; /-> this : i < n → cm (i + 1) ≤ cm n ∧ ∀ (u : ℕ), cm i ≤ u → u < cm (i + 1) → g u = f i u -/ grind
    --> N : ℕ;  hN : cm (n + 1) ≤ N
    --> ⊢ ∑ u ∈ range N, (fun u => g u + if u ∈ Ico (cm n) (cm (n + 1)) then f n u else 0) u = …
    rw [sum_add_distrib, d N (by omega), sum_range_succ, sum_ite_mem, inter_eq_right.2 (by grind)]

theorem sum_wt {r l : ℕ} (h : r ≤ l) (a b) : ∑ i ∈ range l, wt (a + if i < r then 1 else 0) b = wt (a * l + r) b := by
  simp [wt, ← sum_mul, sum_add_distrib, show (range l).filter (· < r) = range r by grind, mul_comm (l : ℝ)]

theorem weights (lo hi x b s : ℕ) (h : s ≤ b / 256) : ∃ w : ℕ → ℝ, lo < hi → ∑ u ∈ Ico lo hi, w u = wt x b ∧ ∀ u, 0 ≤ w u ∧
    w u * (hi - lo : ℕ) ≤ εε * wt x b ∧ (2048 ≤ x * 2 ^ s / (hi - lo) →
    w u = wt (x * 2 ^ s / (hi - lo) + if u < lo + x * 2 ^ s % (hi - lo) then 1 else 0) (b - 256 * s)) := by
  rw [show wt x b = wt (x * 2 ^ s) (b - 256 * s) by unfold wt; push_cast; rw [bp_two, mul_assoc, ← bp_add]; congr 2; /-> ⊢ ↑b - 524288 = ↑(256 * s) + (↑(b - 256 * s) - 524288) -/ omega]
  --> ⊢ ∃ w, lo < hi → ∑ u ∈ Ico lo hi, w u = wt (x * 2 ^ s) (b - 256 * s) ∧ ∀ (u : ℕ), 0 ≤ w u ∧ w u * ↑(hi - lo) ≤ 2049 / 2048 * wt (x * 2 ^ s) (b - 256 * s) ∧ …
  simp only [sum_Ico_eq_sum_range, ← tsub_pos_iff_lt (a := hi)]
  --> ⊢ ∃ w, 0 < hi - lo → ∑ k ∈ range (hi - lo), w (lo + k) = wt (x * 2 ^ s) (b - 256 * s) ∧ …
  generalize x * 2 ^ s = p, hi - lo = l, b - 256 * s = b
  --> h : s ≤ b✝ / 256;  p l : ℕ
  --> ⊢ ∃ w, 0 < l → ∑ k ∈ range l, w (lo + k) = wt p b ∧ ∀ (u : ℕ), 0 ≤ w u ∧ w u * ↑l ≤ 2049 / 2048 * wt p b ∧ (2048 ≤ p / l → w u = wt (p / l + if u < lo + p % l then 1 else 0) b)
  by_cases c : 2048 ≤ p / l
  --> c : 2048 ≤ p / l
  · refine ⟨_, fun z => ⟨?_, fun u => ⟨?_, ?_, fun _ => rfl⟩⟩⟩
    --> z : 0 < l  ⊢ ∑ k ∈ range l, wt (p / l + if lo + k < lo + p % l then 1 else 0) b = wt p b
    · simp only [add_lt_add_iff_left, sum_wt (p.mod_lt z).le, Nat.div_add_mod']
    --> z : 0 < l;  u : ℕ  ⊢ 0 ≤ wt (p / l + if u < lo + p % l then 1 else 0) b
    · positivity
    --> z : 0 < l;  u : ℕ  ⊢ wt (p / l + if u < lo + p % l then 1 else 0) b * ↑l ≤ 2049 / 2048 * wt p b
    rw [wt, wt, mul_right_comm, ← mul_assoc]; gcongr ?_ * _
    --> ⊢ ↑(p / l + if u < lo + p % l then 1 else 0) * ↑l ≤ 2049 / 2048 * ↑p
    have := p.div_mul_le_self l; generalize p / l = a at *; rify at c this; /-> a : ℕ;  c : 2048 ≤ ↑a;  this : ↑a * ↑l ≤ ↑p  ⊢ ↑(a + if u < lo + p % l then 1 else 0) * ↑l ≤ 2049 / 2048 * ↑p -/ split <;> push_cast <;> nlinarith [l.cast_nonneg (α := ℝ)]
  --> c : ¬2048 ≤ p / l
  exact ⟨fun _ => wt p b / l, fun z => ⟨by simp; field_simp, fun _ => ⟨by positivity, by field_simp; linarith [wt_nonneg p b], by omega⟩⟩⟩

theorem sq_frac {p q x y : ℝ} (z : 0 < p ^ 2 + q ^ 2) (h : (p - x) ^ 2 + (q - y) ^ 2 ≤ (p ^ 2 + q ^ 2) / 2 ^ 34) :
    |x * x * 16777216 / (x * x + y * y) - 16777216 * (p ^ 2 / (p ^ 2 + q ^ 2))| ≤ 128 := by
  have w : 0 < x ^ 2 + y ^ 2 := by linarith [sq_nonneg (p - 4 * x), sq_nonneg (q - 4 * y)]
  have a : (p * y - q * x) ^ 2 ≤ ((p - x) ^ 2 + (q - y) ^ 2) * (x ^ 2 + y ^ 2) := by linarith [sq_nonneg ((p - x) * x + (q - y) * y)]
  have b : (p * y + q * x) ^ 2 ≤ (p ^ 2 + q ^ 2) * (x ^ 2 + y ^ 2) := by linarith [sq_nonneg (p * x - q * y)]
  grw [h] at a
  --> a : (p * y - q * x) ^ 2 ≤ (p ^ 2 + q ^ 2) / 2 ^ 34 * (x ^ 2 + y ^ 2)
  have := mul_le_mul a b (sq_nonneg _) (by positivity)
  --> this : (p * y - q * x) ^ 2 * (p * y + q * x) ^ 2 ≤ (p ^ 2 + q ^ 2) / 2 ^ 34 * (x ^ 2 + y ^ 2) * ((p ^ 2 + q ^ 2) * (x ^ 2 + y ^ 2))
  refine abs_le_of_sq_le_sq ?_ (by norm_num); field_simp; /-> ⊢ 16777216 ^ 2 * (x ^ 2 * (p ^ 2 + q ^ 2) - (x ^ 2 + y ^ 2) * p ^ 2) ^ 2 ≤ (x ^ 2 + y ^ 2) ^ 2 * (p ^ 2 + q ^ 2) ^ 2 * 128 ^ 2 -/ linarith only [this]

theorem mean_floor {z : ℝ} (h : 0 ≤ z) : ∫ u in Set.Ico 0 1, (⌊z + u⌋₊ : ℝ) = z := by
  have a := Nat.floor_le h; have b := Nat.lt_floor_add_one z
  --> a : ↑⌊z⌋₊ ≤ z;  b : z < ↑⌊z⌋₊ + 1
  generalize ⌊z⌋₊ = n at *
  --> n : ℕ;  a : ↑n ≤ z;  b : z < ↑n + 1
  refine (setIntegral_congr_fun (g := fun u => n + (Set.Ico (n + 1 - z) 1).indicator (fun _ => (1 : ℝ)) u) measurableSet_Ico fun u ⟨p, q⟩ => ?_).trans ?_
  --> ⊢ ∫ (x : ℝ) in Set.Ico 0 1, ↑n + (Set.Ico (↑n + 1 - z) 1).indicator (fun x => 1) x ∂ℙ = z
  · rw [integral_add (by simp) (.indicator (by simp) measurableSet_Ico)]; simp [Set.Ico_inter_Ico, b.le]; /-> ⊢ ↑n + max (1 - (↑n + 1 - z)) 0 = z -/ rw [max_eq_left] <;> linarith
  --> u : ℝ;  x✝ : u ∈ Set.Ico 0 1;  p : 0 ≤ u;  q : u < 1
  --> ⊢ ↑⌊z + u⌋₊ = (fun u => ↑n + (Set.Ico (↑n + 1 - z) 1).indicator (fun x => 1) u) u
  simp only [Set.indicator_apply, Set.mem_Ico, q, and_true]; /-> ⊢ ↑⌊z + u⌋₊ = ↑n + if ↑n + 1 - z ≤ u then 1 else 0 -/ split <;> norm_cast <;> rw [Nat.floor_eq_iff (by positivity)] <;> push_cast <;> constructor <;> linarith

open Prog Eqs
variable [Prog]

inductive Rest (n m b tot : ℕ) (cm sf q : ℕ → ℕ) (x B : ℕ → ℝ) : (Draw → ℕ → ℕ → ℕ) → Prop
  | zero : Rest n m b tot cm sf q x B fun _ _ _ => 0
  | next {rest kid} {J : ℕ → ℕ} : Rest n m b tot cm sf q x B rest → (∀ j < n, q j ≠ 0 ∧ cm j < cm (j + 1) → Est (kid · j) (x j) (B j)) →
    Rest n m b tot cm sf q x B fun d t R => nextF d n m b tot t R (J t) cm sf q rest kid

theorem Rest.fuel {n m b tot cm sf q x B f} {F : Draw → ℕ → ℕ → ℕ} (h : f - 1 < f → Rest n m b tot cm sf q x B F) :
    Rest n m b tot cm sf q x B fun d t R => if f = 0 then 0 else F d t R := by split; exact .zero; /-> h✝ : ¬f = 0  ⊢ Rest n m b tot cm sf q x B fun d t R => F d t R -/ exact h (by omega)

variable [Eqs]

theorem coin_spec (p q : ℕ) {X : ℕ → Draw → ℕ} {a b : ℝ} (h : ∀ u < 257, Good 1 (X u) (a + u * b) ∧ 0 ≤ a + u * b) :
    Good 2 (fun d => X (coin d p q) d) (a + 256 * (if p = q then 1 / 2 else p ^ 2 / (p ^ 2 + q ^ 2) : ℝ) * b) := by
  by_cases e : p = q
  --> e : p = q
  · simp only [coin_eq, e, if_true]; /-> ⊢ Good 2 (fun d => X 128 d) (a + 256 * (1 / 2) * b) -/ exact (h 128 (by omega)).1.more.mono (by norm_num)
  --> e : ¬p = q
  have l (d) : coin d p q < 257 := by simp [coin_eq, e]
  have m : Measurable (coin · p q) := by
    simp only [coin_eq, e, if_false]; exact .min (.ite (measurableSet_setOf.2 (by fun_prop)) (by fun_prop) (by fun_prop)) (by simp)
  refine .unif X (a + · * b) m (by simp only [coin_eq]; rfl) l h ?_
  --> ⊢ ∫ (d : Draw), a + ↑(coin d p q) * b ∂law ≤ a + (256 * if p = q then 1 / 2 else ↑p ^ 2 / (↑p ^ 2 + ↑q ^ 2)) * b
  have z : (0 : ℝ) < p ^ 2 + q ^ 2 := by obtain _ | _ : 0 < p ∨ 0 < q := (by omega) <;> positivity
  have F (d) (u : uniform d 1 < 1) : coin d p q = ⌊256 * (p ^ 2 / (p ^ 2 + q ^ 2)) + uniform d 1⌋₊ := by
    rw [coin_eq, if_neg e]; extract_lets s x y t
    --> s x y t : ℕ
    --> ⊢ min (if 512 ≤ t % 65536 ∨ ↑(t / 65536) ≤ … then t / 65536 else t / 65536 - 1) 256 = ⌊256 * (↑p ^ 2 / (↑p ^ 2 + ↑q ^ 2)) + uniform d 1⌋₊
    have k (n : ℕ) : (n - s * (n / s : ℕ) : ℝ) ^ 2 ≤ (p ^ 2 + q ^ 2) / 2 ^ 38 := by
      have : (n % s * 524288) ^ 2 ≤ p ^ 2 + q ^ 2 := by
        grw [show n % s * 524288 ≤ max p q by have := n.mod_lt (y := s) (by omega); omega, max_def]; /-> ⊢ (if p ≤ q then q else p) ^ 2 ≤ p ^ 2 + q ^ 2 -/ split <;> simp
      nth_rw 1 [← n.div_add_mod s]; generalize n % s = r at *; rify at this; push_cast; /-> r : ℕ;  this : (↑r * 524288) ^ 2 ≤ ↑p ^ 2 + ↑q ^ 2  ⊢ (↑s * ↑(n / s) + ↑r - ↑s * ↑(n / s)) ^ 2 ≤ (↑p ^ 2 + ↑q ^ 2) / 2 ^ 38 -/ linarith only [this]
    have A := sq_frac (x := s * x) (y := s * y) z (by linarith only [k p, k q, z])
    --> A : |↑s * ↑x * (↑s * ↑x) * 16777216 / (↑s * ↑x * (↑s * ↑x) + ↑s * ↑y * (↑s * ↑y)) - 16777216 * (↑p ^ 2 / (↑p ^ 2 + ↑q ^ 2))| ≤ 128
    rw [show (s * x * (s * x) * 16777216 / (s * x * (s * x) + s * y * (s * y)) : ℝ) = (x * x * 16777216 : ℕ) / (x * x + y * y : ℕ) by
      have : 0 < s := by omega
      push_cast; field_simp, abs_le] at A
    --> A : -128 ≤ ↑(x * x * 16777216) / ↑(x * x + y * y) - … ∧ ↑(x * x * 16777216) / ↑(x * x + y * y) - 16777216 * (↑p ^ 2 / (↑p ^ 2 + ↑q ^ 2)) ≤ 128
    have B := div_up (x * x * 16777216) (x * x + y * y)
    --> B : ↑(x * x * 16777216) / ↑(x * x + y * y) < ↑(x * x * 16777216 / (x * x + y * y)) + 1
    have C := Nat.cast_div_le (α := ℝ) (m := x * x * 16777216) (n := x * x + y * y)
    --> C : ↑(x * x * 16777216 / (x * x + y * y)) ≤ ↑(x * x * 16777216) / ↑(x * x + y * y)
    have u0 := (uniform_mem d 1).1
    --> u0 : 0 ≤ uniform d 1
    have D := … (left out)
    --> D : ↑(randint d 1 65536) ≤ ↑65536 * uniform d 1 ∧ ↑65536 * uniform d 1 < ↑(randint d 1 65536) + 1
    have E := (div_le_one z).2 (le_add_of_nonneg_right (sq_nonneg _))
    --> E : ↑p ^ 2 / (↑p ^ 2 + ↑q ^ 2) ≤ 1
    have T : P16 * (t / P16) + t % P16 = _ + _ + 256 := t.div_add_mod _
    --> T : 65536 * (t / 65536) + t % 65536 = x * x * 16777216 / (x * x + y * y) + randint d 1 65536 + 256
    have M : t % P16 < P16 := by omega
    generalize hr : 256 * _ + uniform d 1 = r
    --> r : ℝ;  hr : 256 * (↑p ^ 2 / (↑p ^ 2 + ↑q ^ 2)) + uniform d 1 = r
    --> ⊢ min (if 512 ≤ t % 65536 ∨ ↑(t / 65536) ≤ r then t / 65536 else t / 65536 - 1) 256 = ⌊r⌋₊
    have G := (Nat.floor_eq_iff (a := r) (by rw [← hr]; positivity)).1 rfl
    --> G : ↑⌊r⌋₊ ≤ r ∧ r < ↑⌊r⌋₊ + 1
    simp only [← Nat.le_floor_iff ((Nat.cast_nonneg _).trans G.1)]
    --> ⊢ min (if 512 ≤ t % 65536 ∨ t / 65536 ≤ ⌊r⌋₊ then t / 65536 else t / 65536 - 1) 256 = ⌊r⌋₊
    generalize t / P16 = i, t % P16 = j, x * x * 16777216 / _ = v at *
    --> i j v : ℕ;  B : ↑(x * x * 16777216) / ↑(x * x + y * y) < ↑v + 1
    --> C : ↑v ≤ ↑(x * x * 16777216) / ↑(x * x + y * y);  T : 65536 * i + j = v + randint d 1 65536 + 256
    --> M : j < 65536  ⊢ min (if 512 ≤ j ∨ i ≤ ⌊r⌋₊ then i else i - 1) 256 = ⌊r⌋₊
    have : P16 * ⌊r⌋₊ ≤ P16 * i + j ∧ P16 * i + j < P16 * ⌊r⌋₊ + P16 + 512 ∧ ⌊r⌋₊ < 257 := by
      rify at T D ⊢; /-> D : ↑(randint d 1 65536) ≤ 65536 * uniform d 1 ∧ 65536 * uniform d 1 < ↑(randint d 1 65536) + 1;  T : 65536 * ↑i + ↑j = ↑v + ↑(randint d 1 65536) + 256  ⊢ 65536 * ↑⌊r⌋₊ ≤ 65536 * ↑i + ↑j ∧ 65536 * ↑i + ↑j < 65536 * ↑⌊r⌋₊ + 65536 + 512 ∧ ↑⌊r⌋₊ < 257 -/ refine ⟨?_, ?_, ?_⟩ <;> linarith only [A, B, C, D, E, T, G, hr, u]
    split <;> omega
  have U := law_uniform 1
  --> U : MeasurePreserving (fun x => uniform x 1) law (ℙ.restrict (Set.Icc 0 1))
  rw [← restrict_Ico_eq_restrict_Icc] at U
  --> U : MeasurePreserving (fun x => uniform x 1) law (ℙ.restrict (Set.Ico 0 1))
  rw [integral_add (by simp) (int_nat m l (· * b)), integral_mul_const, if_neg e, ← mean_floor (z := 256 * _) (by positivity), ← U.map_eq,
    integral_map U.aemeasurable (Measurable.aestronglyMeasurable (by fun_prop)),
    integral_congr_ae ((U.quasiMeasurePreserving.ae (ae_restrict_mem measurableSet_Ico)).mono fun d u => congrArg Nat.cast (F d u.2))]
  --> ⊢ ∫ (a_1 : Draw), a ∂law + (∫ (a : Draw), ↑⌊256 * (↑p ^ 2 / (↑p ^ 2 + ↑q ^ 2)) + uniform a 1⌋₊ ∂law) * b ≤ a + (∫ (x : Draw), ↑⌊256 * (↑p ^ 2 / (↑p ^ 2 + ↑q ^ 2)) + uniform x 1⌋₊ ∂law) * b
  simp

theorem muldiv_spec (k p u) {q} (h : 0 < q) : muldiv k p u q = (k * p + u) / q := by
  rw [muldiv_eq, ← Nat.mul_add_div h]; congr 1; /-> ⊢ q * (k / 64 * p / q * 64) + (k / 64 * p % q * 64 + k % 64 * p + u) = k * p + u -/ linear_combination 64 * (k / 64 * p).div_add_mod q + p * k.div_add_mod 64

theorem scale_spec {i k x y b R : ℕ} {v B} {go : Draw → ℕ → ℕ → ℕ} (hy : 0 < y) (l : wt (k * x) b / y * (εε * B) ≤ R)
    (h : ∀ k b, wt k b * B ≤ R → Good i (go · k b) (R - wt k b * v) ∧ wt k b * v ≤ R) : Good (i + 1) (fun d => scale d i k x y b (go d)) (R - wt (k * x) b / y * v) := by
  unfold scale; extract_lets s p q
  --> s p q : ℕ
  --> ⊢ Good (i + 1) (fun d => if muldiv k p 0 q < 2048 then 0 else go d (muldiv k p (randint d i q) q) (b + 16384 - 256 * s)) (↑R - wt (k * x) b / ↑y * v)
  have z : 0 < q := by simp [q, p2_eq, hy]
  have e : wt (k * x) b / y = (k * p : ℕ) / q * bp ((b + 16384 - 256 * s : ℕ) - B₀) := by
    simp only [p, q, p2_eq, ← mul_assoc]; generalize k * x = x; push_cast
    --> l : wt (k * x✝) b / ↑y * (2049 / 2048 * B) ≤ ↑R
    --> ⊢ wt x b / ↑y = ↑x * 2 ^ (s - 64) / (↑y * 2 ^ (64 - s)) * bp (↑(b + 16384 - 256 * s) - 524288)
    rw [mul_div_mul_comm, bp_two, bp_two, ← bp_sub, mul_assoc, ← bp_add, wt, mul_div_right_comm]; congr 2; /-> ⊢ ↑b - 524288 = ↑(256 * (s - 64)) - ↑(256 * (64 - s)) + (↑(b + 16384 - 256 * s) - 524288) -/ omega
  rw [e] at l ⊢; clear e; clear_value p q; simp only [muldiv_spec _ _ _ z, Nat.div_lt_iff_lt_mul z]; generalize k * p = p, b + 16384 - 256 * s = b at *
  --> l : ↑p / ↑q * bp (↑b - 524288) * (2049 / 2048 * B) ≤ ↑R
  --> ⊢ Good (i + 1) (fun d => if p + 0 < 2048 * q then 0 else go d ((p + randint d i q) / q) b) (↑R - ↑p / ↑q * bp (↑b - 524288) * v)
  refine .ite (fun _ => .zero) fun c => ?_
  --> c : ¬p + 0 < 2048 * q
  --> ⊢ Mean (Past (i + 1)) (fun d => go d ((p + randint d i q) / q) b) (↑R - ↑p / ↑q * bp (↑b - 524288) * v)
  draw fun u => wt ((p + u) / q) b * v
  --> ⊢ ∀ u < q, Good i (fun d => go d ((p + u) / q) b) (↑R - wt ((p + u) / q) b * v) ∧ wt ((p + u) / q) b * v ≤ ↑R
  · refine fun u m => h _ _ (mul_bd ((mul_assoc ..).trans_le l) ?_)
    --> u : ℕ;  m : u < q  ⊢ wt ((p + u) / q) b ≤ ↑p / ↑q * bp (↑b - 524288) * (2049 / 2048)
    grw [wt, Nat.cast_div_le]; field_simp; norm_cast; /-> ⊢ (p + u) * 2048 ≤ p * 2049 -/ omega
  --> ⊢ ↑q * (↑p / ↑q * bp (↑b - 524288) * v) ≤ ∑ u ∈ range q, wt ((p + u) / q) b * v
  have this (n) : ∑ u ∈ range q, (n + u) / q = n := by
    induction n with
    --> ⊢ ∑ u ∈ range q, (0 + u) / q = 0
    | zero => simp +contextual
    --> l : ↑p✝ / ↑q * bp (↑b - 524288) * (2049 / 2048 * B) ≤ ↑R;  c : ¬p✝ + 0 < 2048 * q
    --> ih : ∑ u ∈ range q, (p + u) / q = p  ⊢ ∑ u ∈ range q, (p + 1 + u) / q = p + 1
    | succ p ih => have := sum_range_succ' (fun u => (p + u) / q) q; simp [sum_range_succ, ih, z] at this; simp only [add_assoc, add_comm 1]; /-> this : p + (p / q + 1) = ∑ k ∈ range q, (p + (k + 1)) / q + p / q  ⊢ ∑ x ∈ range q, (p + (x + 1)) / q = p + 1 -/ omega
  simp only [wt, ← sum_mul, ← Nat.cast_sum, this]; field_simp; /-> ⊢ ↑p * v ≤ ↑p * v -/ rfl

theorem lt_pts {m} (h : m ≠ 0) (i t y) : i < pts t y m ↔ t + i * (m * P40) < y := by
  rw [pts_eq, Nat.lt_div_iff_mul_lt (by omega)]; /-> ⊢ i * (m * 1099511627776) < y + m * 1099511627776 - (t + 1) - (m * 1099511627776 - 1) ↔ t + i * (m * 1099511627776) < y -/ omega

theorem spread_spec {n m b tot R : ℕ} {cm sf q x B F} (r : Rest n m b tot cm sf q x B F) (e : cm n = tot)
    (H : ∀ j < n, cm j + sf j ≤ cm (j + 1) ∧ x j ≤ B j ∧ wt (q j) b * B j ≤ 2 ^ 22 * sf j) :
    Good 1 (fun d => spread d tot m R (F d · R)) (R - ∑ j ∈ range n, wt (q j) b / 2 ^ 40 * x j) := by
  refine .ite (fun _ => .zero) fun c => ?_
  --> c : ¬(m = 0 ∨ R < pts 0 tot m * m * 4202504)
  --> ⊢ Mean (Past 1) (fun d => have t := randint d 0 (m * 1099511627776); if tot ≤ t then R else (fun x => F d x R) t) …
  obtain ⟨z, c⟩ := not_or.1 c
  --> z : ¬m = 0;  c : ¬R < pts 0 tot m * m * 4202504
  have P := lt_pts z
  --> P : ∀ (i t y : ℕ), i < pts t y m ↔ t + i * (m * 1099511627776) < y
  choose w W using fun j => weights (cm j) (cm (j + 1)) (q j * m) b _ (min_le_right (shift2 (q j * m) (cm (j + 1) - cm j)) _)
  --> w : ℕ → ℕ → ℝ
  let ρ (j) := (sf j * m + (cm (j + 1) - cm j) - 1) / (cm (j + 1) - cm j)
  have A (j) (a : j < n) (l : cm j < cm (j + 1)) : ρ j ≤ m ∧ ∀ u, w j u * (εε * (εε * (εε * B j))) ≤ ρ j * UNIT ∧ w j u * x j ≤ ρ j * UNIT := by
    obtain ⟨h1, h2, h3⟩ := H j a
    --> h1 : cm j + sf j ≤ cm (j + 1);  h2 : x j ≤ B j;  h3 : wt (q j) b * B j ≤ 2 ^ 22 * ↑(sf j)
    have L := Nat.sub_pos_of_lt l
    --> L : 0 < cm (j + 1) - cm j
    have C (c) : ρ j ≤ c ↔ _ := ceilDiv_le_iff_le_mul (b := sf j * m) L
    --> C : ∀ (c : ℕ), ρ j ≤ c ↔ sf j * m ≤ (cm (j + 1) - cm j) * c
    refine ⟨(C m).2 (by gcongr; omega), fun u => ?_⟩
    --> u : ℕ
    obtain ⟨w0, w1, -⟩ := (W j l).2 u
    --> w0 : 0 ≤ w j u;  w1 : w j u * ↑(cm (j + 1) - cm j) ≤ 2049 / 2048 * wt (q j * m) b
    refine (and_iff_left_of_imp fun h => by grw [h2]; linarith only [h, (ρ j).cast_nonneg (α := ℝ)]).2 ?_
    --> ⊢ w j u * (2049 / 2048 * (2049 / 2048 * (2049 / 2048 * B j))) ≤ ↑(ρ j) * 4202504
    replace C := (C _).1 le_rfl
    --> C : sf j * m ≤ (cm (j + 1) - cm j) * ρ j
    generalize cm (j + 1) - cm j = l at L C w1
    --> l : ℕ;  L : 0 < l;  C : sf j * m ≤ l * ρ j;  w1 : w j u * ↑l ≤ 2049 / 2048 * wt (q j * m) b
    rw [← le_div_iff₀ (by positivity)] at w1
    --> w1 : w j u ≤ 2049 / 2048 * wt (q j * m) b / ↑l
    refine mul_bd ?_ w1
    --> ⊢ 2049 / 2048 * wt (q j * m) b / ↑l * (2049 / 2048 * (2049 / 2048 * (2049 / 2048 * B j))) ≤ ↑(ρ j) * 4202504
    rify at C; simp only [wt, Nat.cast_mul] at h3 ⊢; field_simp
    --> h3 : ↑(q j) * bp (↑b - 524288) * B j ≤ 2 ^ 22 * ↑(sf j);  C : ↑(sf j) * ↑m ≤ ↑l * ↑(ρ j)
    --> ⊢ 2049 ^ 4 * ↑(q j) * ↑m * bp (↑b - 524288) * B j ≤ 2048 ^ 4 * ↑l * ↑(ρ j) * 4202504
    linarith only [C, mul_le_mul_of_nonneg_left h3 m.cast_nonneg, show (0 : ℝ) ≤ l * ρ j by positivity]
  obtain ⟨g, g1, g2, g3, g4⟩ := segments (cm := cm) (c := m * UNIT) (fun j u => w j u * x j) (fun j l => le_of_add_le_left (H j l).1) (by positivity)
    fun j a l u => by grw [((A j a l).2 u).2, (A j a l).1]
  --> g : ℕ → ℝ;  g1 : ∀ i < n, cm (i + 1) ≤ cm n ∧ ∀ (u : ℕ), cm i ≤ u → u < cm (i + 1) → g u = w i u * x i
  --> g2 : ∀ (u : ℕ), cm n ≤ u → g u = 0;  g3 : ∀ (u : ℕ), g u ≤ ↑m * 4202504
  --> g4 : ∀ (N : ℕ), cm n ≤ N → ∑ u ∈ range N, g u = ∑ i ∈ range n, ∑ u ∈ Ico (cm i) (cm (i + 1)), w i u * x i
  rw [e] at g1 g2 g4
  --> g1 : ∀ i < n, cm (i + 1) ≤ tot ∧ ∀ (u : ℕ), cm i ≤ u → u < cm (i + 1) → g u = w i u * x i
  --> g2 : ∀ (u : ℕ), tot ≤ u → g u = 0
  --> g4 : ∀ (N : ℕ), tot ≤ N → ∑ u ∈ range N, g u = ∑ i ∈ range n, ∑ u ∈ Ico (cm i) (cm (i + 1)), w i u * x i
  let G (t) := ∑ i ∈ range (pts t tot m), g (t + i * (m * P40))
  have GB {t R} (h : pts t tot m * m * UNIT ≤ R) : G t ≤ R := by
    grw [← h]; /-> ⊢ G t ≤ ↑(pts t tot m * m * 4202504) -/ exact (sum_le_sum fun _ _ => g3 _).trans (by simp [mul_assoc])
  have K (t R) (c : pts t tot m * m * UNIT ≤ R) : Good 0 (F · t R) (R - G t) := by
    induction r generalizing t R with
    --> ⊢ Good 0 (fun x => (fun x x_1 x_2 => 0) x t R) (↑R - G t)
    | zero => exact .zero
    | @next rest kid J _ E ih =>
    --> rest : Draw → ℕ → ℕ → ℕ;  kid : Draw → ℕ → ℕ → ℕ → ℕ → ℕ;  J : ℕ → ℕ
    --> a✝ : Rest n m b tot cm sf q x B rest
    --> E : ∀ j < n, q j ≠ 0 ∧ cm j < cm (j + 1) → Est (fun x => kid x j) (x j) (B j)
    --> ih : ∀ (t R : ℕ), pts t tot m * m * 4202504 ≤ R → Good 0 (fun x => rest x t R) (↑R - G t)
    --> ⊢ Good 0 (fun x => (fun d t R => nextF d n m b tot t R (J t) cm sf q rest kid) x t R) (↑R - G t)
    dsimp only; generalize J t = j; unfold nextF; simp -zeta only [p2_eq]; extract_lets lo hi l y s p h r
    --> j lo hi l y s p h r : ℕ
    --> ⊢ Good 0 (fun x => if j < n ∧ lo ≤ t ∧ t < hi ∧ 2048 ≤ p / l then have more := rest (part x 0) (t + h * (m * 1099511627776)) (R - r) + r; have left := if tot ≤ t + h * (m * 1099511627776) then R else more; kid (part x 1) j (p / l * h + pts t (lo + p % l) m) (b - 256 * s) left else 0) (↑R - G t)
    refine .ite (fun ⟨a, t1, t2, o⟩ => ?_) fun _ => .zero
    --> x✝ : j < n ∧ lo ≤ t ∧ t < hi ∧ 2048 ≤ p / l;  a : j < n;  t1 : lo ≤ t;  t2 : t < hi;  o : 2048 ≤ p / l
    --> ⊢ Mean (Past 0) (fun x => …) (↑R - G t)
    replace E := E j a ⟨fun e => by simp [p, y, e] at o, t1.trans_lt t2⟩ (p / l * h + pts t (lo + p % l) m) (b - 256 * s)
    --> E : ∀ (R : ℕ), wt (p / l * h + pts t (lo + p % l) m) (b - 256 * s) * (2049 / 2048 * (2049 / 2048 * (2049 / 2048 * B j))) ≤ ↑R → Good 3 (fun x => (fun x => kid x j) x (p / l * h + pts t (lo + p % l) m) (b - 256 * s) R) (↑R - wt (p / l * h + pts t (lo + p % l) m) (b - 256 * s) * x j)
    obtain ⟨a1, a2⟩ := A j a (t1.trans_lt t2)
    --> a1 : ρ j ≤ m
    --> a2 : ∀ (u : ℕ), w j u * (2049 / 2048 * (2049 / 2048 * (2049 / 2048 * B j))) ≤ ↑(ρ j) * 4202504 ∧ w j u * x j ≤ ↑(ρ j) * 4202504
    obtain ⟨g0, g1⟩ := g1 j a
    --> g0 : cm (j + 1) ≤ tot;  g1 : ∀ (u : ℕ), cm j ≤ u → u < cm (j + 1) → g u = w j u * x j
    have S : wt (p / l * h + pts t (lo + p % l) m) (b - 256 * s) = ∑ i ∈ range h, w j (t + i * (m * P40)) := by
      rw [← sum_wt (le_of_forall_lt fun i => by have := p.mod_lt (y := l) (by omega); simp only [h, P]; /-> i : ℕ;  this : p % l < l  ⊢ t + i * (m * 1099511627776) < lo + p % l → t + i * (m * 1099511627776) < hi -/ omega)]
      --> ⊢ ∑ i ∈ range h, wt (p / l + if i < pts t (lo + p % l) m then 1 else 0) (b - 256 * s) = …
      simp only [P, fun u => ((W j (t1.trans_lt t2)).2 u).2.2 o]; rfl
    have T : pts t tot m = h + pts (t + h * (m * P40)) tot m := by
      have : h ≤ pts t tot m := le_of_forall_lt fun i => by simp only [h, P]; /-> i : ℕ  ⊢ t + i * (m * 1099511627776) < hi → t + i * (m * 1099511627776) < tot -/ omega
      have : pts t tot m - h = pts (t + h * (m * P40)) tot m := eq_of_forall_lt_iff fun i => by rw [lt_tsub_iff_left, P, P, add_mul, add_assoc]
      omega
    generalize p / l * h + _ = k, b - 256 * s = b2 at *
    --> k b2 : ℕ
    --> E : ∀ (R : ℕ), wt k b2 * … ≤ ↑R → Good 3 (fun x => (fun x => kid x j) x k b2 R) (↑R - wt k b2 * x j)
    --> S : wt k b2 = ∑ i ∈ range h, w j (t + i * (m * 1099511627776))
    --> ⊢ Mean (Past 0) (fun x => have more := …; have left := …; kid (part x 1) j k b2 left) (↑R - G t)
    have D : G t = wt k b2 * x j + G (t + h * (m * P40)) := by
      simp only [G, T, sum_range_add, S, sum_mul, add_mul, add_assoc]
      --> ⊢ ∑ x ∈ range h, g (t + x * (m * 1099511627776)) + ∑ x ∈ range (pts (t + h * (m * 1099511627776)) tot m), g (t + (h * (m * 1099511627776) + x * (m * 1099511627776))) = ∑ i ∈ range h, w j (t + i * (m * 1099511627776)) * x j + ∑ x ∈ range (pts (t + h * (m * 1099511627776)) tot m), g (t + (h * (m * 1099511627776) + x * (m * 1099511627776)))
      exact congrArg (· + _) (sum_congr rfl fun i l => g1 _ (by omega) ((P ..).1 (mem_range.1 l)))
    have U {v} (l : ∀ u, w j u * v ≤ ρ j * UNIT) : wt k b2 * v ≤ r := by
      grw [S, sum_mul, sum_le_sum fun _ _ => l _, show r = h * (ρ j * UNIT) from mul_assoc ..]; /-> ⊢ ∑ i ∈ range h, ↑(ρ j) * 4202504 ≤ ↑(h * (ρ j * 4202504)) -/ simp
    replace E (R) (l : r ≤ R) := E R (by grw [U fun u => (a2 u).1, l])
    --> E : ∀ (R : ℕ), r ≤ R → Good 3 (fun x => (fun x => kid x j) x k b2 R) (↑R - wt k b2 * x j)
    replace c : r + pts (t + h * (m * P40)) tot m * m * UNIT ≤ R := by grw [← c, T, add_mul, add_mul]; unfold r; /-> ⊢ h * ((sf j * m + l - 1) / l) * 4202504 + … ≤ h * m * 4202504 + pts (t + h * (m * 1099511627776)) tot m * m * 4202504 -/ gcongr
    clear_value r; dsimp only; split
    --> h✝ : tot ≤ t + h * (m * 1099511627776)  ⊢ Mean (Past 0) (fun x => kid (part x 1) j k b2 R) (↑R - G t)
    · refine ((E R (by omega)).part 1).mono ?_
      --> ⊢ ↑R - wt k b2 * x j ≤ ↑R - G t
      rw [D]; /-> ⊢ ↑R - wt k b2 * x j ≤ ↑R - (wt k b2 * x j + G (t + h * (m * 1099511627776))) -/ simp [G, Nat.eq_zero_of_not_pos ((P 0 (t + h * (m * P40)) tot).not.2 (by omega))]
    --> h✝ : ¬tot ≤ t + h * (m * 1099511627776)
    --> ⊢ Mean (Past 0) (fun x => kid (part x 1) j k b2 (… + r)) (↑R - G t)
    refine (Mean.pair (X := fun u d => kid d j k b2 (u + r)) (ih _ _ (le_tsub_of_add_le_left c)) (fun u => (E _ le_add_self).mono ?_)
      (sub_nonneg.2 (U fun u => (a2 u).2)) (sub_nonneg.2 (GB (by omega)))).mono ?_
    --> u : ℕ  ⊢ ↑(u + r) - wt k b2 * x j ≤ ↑u + (↑r - wt k b2 * x j)
    · push_cast; /-> ⊢ ↑u + ↑r - wt k b2 * x j ≤ ↑u + (↑r - wt k b2 * x j) -/ linarith only
    --> ⊢ ↑(R - r) - G (t + h * (m * 1099511627776)) + (↑r - wt k b2 * x j) ≤ ↑R - G t
    rw [D, Nat.cast_sub (by omega)]; /-> ⊢ ↑R - ↑r - G (t + h * (m * 1099511627776)) + (↑r - wt k b2 * x j) ≤ ↑R - (wt k b2 * x j + G (t + h * (m * 1099511627776))) -/ linarith only
  dsimp only; draw G
  --> ⊢ ∀ u < m * 1099511627776, Good 0 (fun d => if tot ≤ u then R else F d u R) (↑R - G u) ∧ G u ≤ ↑R
  · intro t _
    --> t : ℕ;  a✝ : t < m * 1099511627776
    --> ⊢ Good 0 (fun d => if tot ≤ t then R else F d t R) (↑R - G t) ∧ G t ≤ ↑R
    replace c : pts t tot m * m * UNIT ≤ R := by grw [← not_lt.1 c]; gcongr; /-> ⊢ pts t tot m ≤ pts 0 tot m -/ exact le_of_forall_lt fun i => by simp only [P]; /-> i : ℕ  ⊢ t + i * (m * 1099511627776) < tot → 0 + i * (m * 1099511627776) < tot -/ omega
    exact ⟨.ite (fun l => .const (by simp [G, g2, le_add_right l])) fun _ => K t R c, GB c⟩
  --> ⊢ ↑(m * 1099511627776) * ∑ j ∈ range n, wt (q j) b / 2 ^ 40 * x j ≤ ∑ u ∈ range (m * 1099511627776), G u
  have L (i) : i ≤ i * (m * P40) := Nat.le_mul_of_pos_right _ (by omega)
  rw [sum_congr rfl fun t _ => show G t = _ from sum_subset (s₂ := range tot) (fun i => by simp only [mem_range, P]; have := L i; /-> t : ℕ;  x✝ : t ∈ range (m * 1099511627776);  i : ℕ;  this : i ≤ i * (m * 1099511627776)  ⊢ t + i * (m * 1099511627776) < tot → i < tot -/ omega)
    fun i _ l => g2 _ (by simpa [P] using l), sum_comm]
  --> ⊢ … ≤ ∑ y ∈ range tot, ∑ x ∈ range (m * 1099511627776), g (x + y * (m * 1099511627776))
  simp only [add_comm _ (_ * _), ← sum_blocks g, g4 _ (L _), mul_sum, ← sum_mul]
  --> ⊢ ∑ i ∈ range n, ↑(m * 1099511627776) * (wt (q i) b / 2 ^ 40 * x i) ≤ ∑ x_1 ∈ range n, (∑ i ∈ Ico (cm x_1) (cm (x_1 + 1)), w x_1 i) * x x_1
  refine sum_le_sum fun j a => ?_
  --> j : ℕ;  a : j ∈ range n
  --> ⊢ ↑(m * 1099511627776) * (wt (q j) b / 2 ^ 40 * x j) ≤ (∑ i ∈ Ico (cm j) (cm (j + 1)), w j i) * x j
  by_cases l : cm j < cm (j + 1)
  --> l : cm j < cm (j + 1)
  · simp only [W j l, wt, Nat.cast_mul]; /-> ⊢ ↑m * ↑1099511627776 * (↑(q j) * bp (↑b - 524288) / 2 ^ 40 * x j) ≤ ↑(q j) * ↑m * bp (↑b - 524288) * x j -/ linarith only
  --> l : ¬cm j < cm (j + 1)
  obtain ⟨h1, h2, h3⟩ := H j (mem_range.1 a)
  --> h1 : cm j + sf j ≤ cm (j + 1);  h2 : x j ≤ B j;  h3 : wt (q j) b * B j ≤ 2 ^ 22 * ↑(sf j)
  grw [← h2, show sf j = 0 by omega] at h3
  --> h3 : wt (q j) b * x j ≤ 2 ^ 22 * ↑0
  rw [Ico_eq_empty l, sum_empty]; push_cast at h3 ⊢; /-> h3 : wt (q j) b * x j ≤ 2 ^ 22 * 0  ⊢ ↑m * 1099511627776 * (wt (q j) b / 2 ^ 40 * x j) ≤ 0 * x j -/ linear_combination (m : ℝ) * h3

variable {n k b r r2 R mid : ℕ} {x : ℕ → ℝ}

theorem wt_add (k b n : ℕ) : wt k (b + 256 * n) = 2 ^ n * wt k b := by rw [wt, wt, bp_eq _ (256 * n : ℕ) (b - B₀) (by omega), bp_two]; /-> ⊢ ↑k * (bp ↑(256 * n) * bp (↑b - 524288)) = bp ↑(256 * n) * (↑k * bp (↑b - 524288)) -/ ring

theorem spread_same {m tot cm sf B F} (r : Rest n m (b + 10240) tot cm sf (fun _ => k) x B F) (e : cm n = tot)
    (H : ∀ j < n, cm j + sf j ≤ cm (j + 1) ∧ x j ≤ B j ∧ wt k b * B j * 2 ^ 18 ≤ sf j) :
    Good 1 (fun d => spread d tot m R (F d · R)) (R - wt k b * ∑ j ∈ range n, x j) := by
  simpa [wt_add k b 40, mul_sum] using spread_spec r e fun j l => ⟨(H j l).1, (H j l).2.1, by rw [wt_add k b 40]; /-> j : ℕ;  l : j < n  ⊢ 2 ^ 40 * wt k b * B j ≤ 2 ^ 22 * ↑(sf j) -/ linarith [H j l]⟩

theorem pick_spec {kid} (H : ∀ j < n, x j ≤ rv r j ∧ Est (kid · j) (x j) (x j)) :
    Good 1 (pick · r n mid k b R kid) (R - wt k b * ∑ j ∈ range n, x j) :=
  spread_same (.next .zero fun j l _ => (H j l).2) rfl fun j l => ⟨(mass_succ ..).ge, le_rfl, by grw [(H j l).1, comp_spec]⟩

theorem open_spec {kid pol} {F : ℕ → ℕ → ℕ → ℕ → Draw → ℕ → ℕ → ℕ}
    (e : ∀ f w w2 g d t R, F f w w2 g d t R = mixF d n mid k b w w2 g t R (fun d t R => if f = 0 then 0 else F (f - 1) w w2 g d t R) kid)
    (H : ∀ j < n, x j ≤ rv r j + rv r2 j ∧ Est (kid · j) (x j) (x j)) :
    Good 1 (fun d => openF d n r r2 k b R pol (F 99 · · · d · R)) (R - wt k b * ∑ j ∈ range n, x j) := by
  have a (f w w2 g) : Rest n (g % 2048) (b + 10240) (mass3 w w2 g n) (mass3 w w2 g) (fun j => bit w j + bit w2 j) (fun _ => k) x x (F f w w2 g) := by
    induction f using Nat.strong_induction_on with | _ f ih
    --> ih : ∀ m < f, Rest n (g % 2048) (b + 10240) (mass3 w w2 g n) (mass3 w w2 g) (fun j => bit w j + bit w2 j) (fun x => k) x x (F m w w2 g)
    rw [funext₃ (e f w w2 g)]; /-> ⊢ Rest n (g % 2048) (b + 10240) (mass3 w w2 g n) (mass3 w w2 g) (fun j => bit w j + bit w2 j) (fun x => k) x x fun a b_1 c => mixF a n mid k b w w2 g b_1 c (fun d t R => if f = 0 then 0 else F (f - 1) w w2 g d t R) kid -/ exact .next (.fuel (ih _)) fun j l _ => (H j l).2
  --> a : ∀ (f w w2 g : ℕ), Rest n (g % 2048) (b + 10240) (mass3 w w2 g n) (mass3 w w2 g) (fun j => bit w j + bit w2 j) (fun x => k) x x (F f w w2 g)
  exact spread_same (a ..) rfl fun j l => ⟨by simp only [mass3_eq, mass_succ]; omega, le_rfl, by grw [(H j l).1, mul_add, add_mul, comp_spec, comp_spec, Nat.cast_add]⟩

theorem fork_spec {g s s2 : ℕ} {go stop v v2 B} (e : Est go v B) (e2 : s2 ≠ 0 → Est stop v2 v2) (l : v ≤ B) (h : wt k b * B * 2 ^ 18 ≤ s)
    (h2 : wt k b * v2 * 2 ^ 18 ≤ s2) : Good 1 (fork · g s s2 k b R go stop) (R - wt k b * (v + v2)) := by
  rw [show v + v2 = ∑ j ∈ range 2, if j = 0 then v else v2 by simp [sum_range_succ]]
  --> ⊢ Good 1 (fun x => fork x g s s2 k b R go stop) (↑R - wt k b * ∑ j ∈ range 2, if j = 0 then v else v2)
  unfold fork; extract_lets l tot cm sf q none last rest kid
  --> l tot : ℕ;  cm sf q : ℕ → ℕ;  none : Draw → ℕ → ℕ → ℕ;  last : Draw → ℕ → ℕ → ℕ → ℕ → ℕ
  --> rest : Draw → ℕ → ℕ → ℕ;  kid : Draw → ℕ → ℕ → ℕ → ℕ → ℕ
  --> ⊢ Good 1 (fun x => have go := fun t => nextF x 2 (g % 2048) (b + 10240) tot t R (if t < l then 0 else 1) cm sf q rest kid; spread x tot (g % 2048) R go) …
  refine spread_same (n := 2) (cm := cm) (sf := sf) (B := fun j => if j = 0 then B else v2)
    (.next (kid := kid) (rest := rest) (.next (kid := last) (J := fun _ => 1) .zero fun j _ c => ?_) fun j _ c => ?_) (by simp [cm]) fun j _ => ?_
  --> j : ℕ;  x✝ : j < 2;  c : k ≠ 0 ∧ cm j < cm (j + 1)
  --> ⊢ Est (fun x => last x j) (if j = 0 then v else v2) (if j = 0 then B else v2)
  all_goals interval_cases j
  --> x✝ : 0 < 2;  c : k ≠ 0 ∧ cm 0 < cm (0 + 1)
  --> ⊢ Est (fun x => last x 0) (if 0 = 0 then v else v2) (if 0 = 0 then B else v2)
  exacts [fun _ _ _ _ => .zero, e2 fun z => by simp [cm, tot, z] at c, e, e2 fun z => by simp [cm, tot, z] at c, ⟨by simp [cm, sf, l], ‹_›, h⟩, ⟨by by_cases z : s2 = 0 <;> simp [cm, sf, tot, z], le_rfl, h2⟩]

end W
end
end

section -- W.Oracle


/-! The depth-first search computes amplitudes; coins and payoffs are right. -/
noncomputable section
namespace W
open Finset Function Prog Eqs

def sc (σ : SignType) : ℕ := if σ = 0 then 0 else if σ = 1 then 2 else 3
theorem sc_lt (σ) : sc σ < 4 ∧ sc σ ≠ 1 := by cases σ <;> decide

def XB (x : Site) : Prop := -256 ≤ x.1 ∧ x.1 < 256 ∧ -256 ≤ x.2 ∧ x.2 < 256
theorem XB.bd {x} (h : XB x) : Bd 4200 x := by unfold XB at h; /-> h : -256 ≤ x.1 ∧ x.1 < 256 ∧ -256 ≤ x.2 ∧ x.2 < 256 -/ site
theorem fr_bd {x y} (job) (a : Bd 4200 y) (b : Bd 4200 x) : Bd 8400 (fr job y x) := by unfold fr; /-> ⊢ Bd 8400 (if job % 2 = 0 then -x else x - y) -/ split <;> site a b

variable [Prog]

inductive Hist (H : ℕ → ℕ) : ℕ → Kn → Prop
  | nil : Hist H 0 0
  | cons {n η x σ} : Hist H n η → η x = 0 → σ ≠ 0 → Bd 4200 x → place (ent n (H (n / 3))) = cd x ∧ ent n (H (n / 3)) % 4 = sc σ →
    Hist H (n + 1) (update η x σ)

structure Cur (η : Kn) (h md : ℕ) (T : FS) : Prop where
  rp : Rp h (T.erase 0)
  un : ∀ u ∈ T, η u = 0
  md : md = if 0 ∈ T then 1 else sc (η 0)

structure Orc (et : ℕ → ℕ) (am : ℕ → ℕ → ℕ → ℕ → ℕ) (η : Kn) : Prop where
  et : ∀ {x}, Bd 4200 x → et (cd x) = sc (η x)
  am : ∀ {job y h md T}, Bd 4200 y → Cur (η ∘ ph job y) h md T → Enc (am job (cd y) h md) (amp (η ∘ ph job y) (rr job) T)

variable [Eqs] {job h md n : ℕ} {x y : Site} {η : Kn} {T : FS} {H : ℕ → ℕ}

theorem Hist.push {m} (h : Hist H n η) (e) (l : n ≤ m) : Hist (push (m / 3) (put m (H (m / 3)) e) H) n η := by
  induction h with
  --> l : 0 ≤ m  ⊢ Hist (W.push (m / 3) (put m (H (m / 3)) e) H) 0 0
  | nil => exact .nil
  | @cons n _ _ _ _ p q b k ih =>
    --> x✝ : Site;  σ✝ : SignType;  a✝ : Hist H n η✝;  p : η✝ x✝ = 0;  q : σ✝ ≠ 0;  b : Bd 4200 x✝
    --> k : place (ent n (H (n / 3))) = cd x✝ ∧ ent n (H (n / 3)) % 4 = sc σ✝
    --> ih : n ≤ m → Hist (W.push (m / 3) (put m (H (m / 3)) e) H) n η✝;  l : n + 1 ≤ m
    --> ⊢ Hist (W.push (m / 3) (put m (H (m / 3)) e) H) (n + 1) (update η✝ x✝ σ✝)
    refine (ih (by omega)).cons p q b ?_
    --> ⊢ place (ent n (W.push (m / 3) (put m (H (m / 3)) e) H (n / 3))) = cd x✝ ∧ ent n (W.push (m / 3) (put m (H (m / 3)) e) H (n / 3)) % 4 = sc σ✝
    rwa [show ent n (W.push _ _ H (n / 3)) = ent n (H (n / 3)) from ?_]
    --> ⊢ ent n (W.push (m / 3) (put m (H (m / 3)) e) H (n / 3)) = ent n (H (n / 3))
    clear * - l; rw [W.push]; split_ifs with c; swap; /-> c : ¬m / 3 = n / 3  ⊢ ent n (H (n / 3)) = ent n (H (n / 3)) -/ rfl
    --> c : m / 3 = n / 3  ⊢ ent n (put m (H (m / 3)) e) = ent n (H (n / 3))
    rw [c, put_eq, ent_eq, ent_eq]; split_ifs <;> omega
theorem Hist.see {σ} (h : Hist H n η) (z : η x = 0) (s : σ ≠ 0) (b : XB x) :
    Hist (W.push (n / 3) (put n (H (n / 3)) (pack (cd x) (sc σ))) H) (n + 1) (update η x σ) := by
  refine (h.push _ le_rfl).cons z s b.bd ?_
  --> ⊢ place (ent n (W.push (n / 3) … H (n / 3))) = cd x ∧ ent n (W.push (n / 3) (put n (H (n / 3)) (pack (cd x) (sc σ))) H (n / 3)) % 4 = sc σ
  have k (w e) (l : e < P20) : ent n (put n w e) = e := by rw [put_eq, ent_eq]; split_ifs <;> omega
  have := b.bd.lev; have := b.bd.lat; have := (sc_lt σ).1; unfold XB at b
  --> b : -256 ≤ x.1 ∧ x.1 < 256 ∧ -256 ≤ x.2 ∧ x.2 < 256;  this✝¹ : ↑(cd x / 65536) = x.1 + 32768
  --> this✝ : ↑(cd x % 65536) = x.2 + 32768;  this : sc σ < 4
  rw [W.push, if_pos rfl, pack_eq, k _ _ (by omega), place_eq]; /-> ⊢ ((cd x / 65536 - 32512) * 2048 + (cd x % 65536 - 32512) * 4 + sc σ) / 2048 * 65536 + ((cd x / 65536 - 32512) * 2048 + (cd x % 65536 - 32512) * 4 + sc σ) / 4 % 512 + 2130738944 = cd x ∧ ((cd x / 65536 - 32512) * 2048 + (cd x % 65536 - 32512) * 4 + sc σ) % 4 = sc σ -/ omega

theorem frame_spec (a : Bd 4200 y) (b : Bd 4200 x) : frame job (cd y) (cd x) = cd (fr job y x) := by
  rw [frame_eq, fr]; split; exact b.cneg; /-> h✝ : ¬job % 2 = 0  ⊢ cd x + 2147516416 - cd y = cd (x - y) -/ exact b.csub a

theorem eta_spec (h : Hist H n η) (a : Bd 4200 x) : etaF (cd x) n H = sc (η x) := by
  induction h with
  --> ⊢ etaF (cd x) 0 H = sc (0 x)
  | nil => rfl
  | @cons n η y σ _ p _ b e ih =>
    --> y : Site;  σ : SignType;  p : η y = 0;  a✝ : σ ≠ 0;  b : Bd 4200 y
    --> e : place (ent n (H (n / 3))) = cd y ∧ ent n (H (n / 3)) % 4 = sc σ;  ih : etaF (cd x) n H = sc (η x)
    --> ⊢ etaF (cd x) (n + 1) H = sc (update η y σ x)
    simp only [etaF] at ih
    --> ih : (∑ x_1 ∈ range n, if place (ent x_1 (H (x_1 / 3))) = cd x then ent x_1 (H (x_1 / 3)) % 4 else 0) = sc (η x)
    simp only [etaF, sum_range_succ, ih, e, b.inj a]
    --> ⊢ (sc (η x) + if y = x then sc σ else 0) = sc (update η y σ x)
    split_ifs with c; simp [← c, p, sc]; /-> c : ¬y = x  ⊢ sc (η x) + 0 = sc (update η y σ x) -/ simp [Ne.symm c]

theorem pay_spec {a a2 ga gb k b R sg : ℕ} {A B} (p : A = (a : ℝ) - OFF) (q : Enc a2 B) (l : wt k b * (εε * ((-1) ^ sg * payR A B (gb - ga))) ≤ R) :
    Good 1 (pay · a a2 ga gb sg k b R) (R - wt k b * ((-1) ^ sg * payR A B (gb - ga))) := by
  simp only [pay_eq]
  refine .ite (fun c => .const ?_) fun c => .ite (fun _ => .zero) fun e => ?_
  --> c : a = 36028797018963968 ∨ a2 = 36028797018963968
  --> ⊢ ↑R ≤ ↑R - wt k b * ((-1) ^ sg * payR A B (↑gb - ↑ga))
  · obtain rfl | rfl := c; simp [payR, p]; /-> q : Enc 36028797018963968 B -/ simp [payR, q.eq]
  --> c : ¬(a = 36028797018963968 ∨ a2 = 36028797018963968)
  --> e : ¬(18446744073709551615 < a2 ∨ mag a < pwu (lg (mag a) + 253) ∨ mag a2 < pwu (lg (mag a2) + 253))
  --> ⊢ Mean (Past 1) (fun x => if th (min (lg (mag a2) + gb + 2048 - (lg (mag a) + ga)) 4096) = 0 then R else scale x 0 k (mag a2) (mag a) b fun k2 b2 => if odd a a2 sg = 0 then R - upr (k2 * th (min (lg (mag a2) + gb + 2048 - (lg (mag a) + ga)) 4096)) (b2 - 2048) else R + k2 * th (min (lg (mag a2) + gb + 2048 - (lg (mag a) + ga)) 4096) * pw (min (b2 - 519936) 15999) / 16777216) …
  have z : 0 < mag a := by rw [mag_eq]; /-> ⊢ 0 < max a 36028797018963968 - min a 36028797018963968 -/ omega
  have L {a} (h : pwu (lg (mag a) + 253) ≤ mag a) : lgR (a - OFF) = lg (mag a) := by
    rw [lgR, show |(a : ℝ) - OFF| = mag a by rw [mag_spec]; /-> ⊢ |((-1) ^ if a < 36028797018963968 then 1 else 0) * ↑(mag a)| = ↑(mag a) -/ split <;> simp]
    --> ⊢ lgP ↑(mag a) = ↑(lg (mag a))
    have := (ex_lg (mag a)).choose_spec.2; rw [← lgP, Nat.floor_natCast] at this
    --> this : bp (↑(lg (mag a)) - 3) ≤ ↑(mag a) ∧ ↑(mag a) ≤ bp ↑(lg (mag a)) → lgP ↑(mag a) = ↑(lg (mag a))
    exact this ⟨((bp_le (by omega)).trans (pwu_ge _)).trans (Nat.cast_le.2 h), lg_ge _⟩
  generalize hw : th _ = w
  --> w : ℕ;  hw : th (min (lg (mag a2) + gb + 2048 - (lg (mag a) + ga)) 4096) = w
  --> ⊢ Mean (Past 1) (fun x => if w = 0 then R else scale x 0 k (mag a2) (mag a) b fun k2 b2 => if odd a a2 sg = 0 then R - upr (k2 * w) (b2 - 2048) else R + k2 * w * pw (min (b2 - 519936) 15999) / 16777216) …
  have E : (-1) ^ sg * payR A B (gb - ga) = mag a2 / mag a * ((if odd a a2 sg = 0 then 1 else -1) * w / 256) := by
    rw [p, q.eq (by omega), payR, L (by omega), L (by omega), vth, show th _ = w from hw ▸ congrArg th (by omega),
      ← mul_div_mul_left (c := (a : ℝ) - OFF) _ (a - OFF) (sub_ne_zero.2 (mod_cast (not_or.1 c).1)), ← sq, mag_sq, mul_left_comm, ← mul_div_assoc, odd_spec]
    --> ⊢ ↑w / 256 * ((if odd a a2 sg = 0 then 1 else -1) * (↑(mag a) * ↑(mag a2)) / ↑(mag a) ^ 2) = …
    field_simp
  have W (v) : wt k b * (mag a2 / mag a * v) = wt (k * mag a2) b / mag a * v := by simp [wt]; /-> ⊢ ↑k * bp (↑b - 524288) * (↑(mag a2) / ↑(mag a) * v) = ↑k * ↑(mag a2) * bp (↑b - 524288) / ↑(mag a) * v -/ ring
  rw [E] at l ⊢; rw [mul_left_comm εε] at l; rw [W] at l ⊢
  --> l : wt (k * mag a2) b / ↑(mag a) * (2049 / 2048 * ((if odd a a2 sg = 0 then 1 else -1) * ↑w / 256)) ≤ ↑R
  --> ⊢ Mean (Past 1) … (↑R - wt (k * mag a2) b / ↑(mag a) * ((if odd a a2 sg = 0 then 1 else -1) * ↑w / 256))
  refine .ite (fun c => .const (by simp [c])) fun _ => scale_spec z l fun k b l => ⟨?_, l⟩
  --> l✝ : wt (k✝ * mag a2) b✝ / ↑(mag a) * (2049 / 2048 * ((if odd a a2 sg = 0 then 1 else -1) * ↑w / 256)) ≤ ↑R
  --> W : ∀ (v : ℝ), wt k✝ b✝ * (↑(mag a2) / ↑(mag a) * v) = wt (k✝ * mag a2) b✝ / ↑(mag a) * v
  --> x✝ : ¬w = 0;  l : wt k b * ((if odd a a2 sg = 0 then 1 else -1) * ↑w / 256) ≤ ↑R
  --> ⊢ Good 0 (fun x => if odd a a2 sg = 0 then R - upr (k * w) (b - 2048) else R + k * w * pw (min (b - 519936) 15999) / 16777216) (↑R - wt k b * …)
  clear * - l; split
  --> h✝ : odd a a2 sg = 0  ⊢ Good 0 (fun x => R - upr (k * w) (b - 2048)) (↑R - wt k b * (1 * ↑w / 256))
  · have := upr_ge (k * w) (b - 2048) (b - B₀ - (256 * 8 : ℕ))
    --> this : ↑(k * w) * bp (↑b - 524288 - ↑(256 * 8)) * 2 ^ 0 ≤ ↑(upr (k * w) (b - 2048))
    rw [bp_sub, ← bp_two] at this
    --> this : ↑(k * w) * (bp (↑b - 524288) / 2 ^ 8) * 2 ^ 0 ≤ ↑(upr (k * w) (b - 2048))
    obtain c | c := le_total R (upr (k * w) (b - 2048)); simp only [Nat.sub_eq_zero_of_le c]; /-> c : R ≤ upr (k * w) (b - 2048)  ⊢ Good 0 (fun x => 0) (↑R - wt k b * (1 * ↑w / 256)) -/ exact .zero
    --> c : upr (k * w) (b - 2048) ≤ R
    apply Mean.const; push_cast [c, wt] at this ⊢; /-> this : ↑k * ↑w * (bp (↑b - 524288) / 2 ^ 8) * 2 ^ 0 ≤ ↑(upr (k * w) (b - 2048))  ⊢ ↑R - ↑(upr (k * w) (b - 2048)) ≤ ↑R - ↑k * bp (↑b - 524288) * (1 * ↑w / 256) -/ linarith only [this]
  --> h✝ : ¬odd a a2 sg = 0
  --> ⊢ Good 0 (fun x => R + k * w * pw (min (b - 519936) 15999) / 16777216) (↑R - wt k b * (-1 * ↑w / 256))
  apply Mean.const
  --> ⊢ ↑(R + k * w * pw (min (b - 519936) 15999) / 16777216) ≤ ↑R - wt k b * (-1 * ↑w / 256)
  grw [Nat.cast_add, Nat.cast_div_le, Nat.cast_mul, pw_le (i := min (b - 519936) 15999) (b - B₀ + (256 * 16 : ℕ)), bp_add, ← bp_two, wt]; push_cast; /-> ⊢ ↑R + ↑k * ↑w * (bp (↑b - 524288) * 2 ^ 16) / 16777216 ≤ ↑R - ↑k * bp (↑b - 524288) * (-1 * ↑w / 256) -/ linarith only

variable [Ok]

theorem amp_vanish (n : ¬ Fam (T.erase 0) ∨ dhi job < dp T) : amp η (rr job) T = 0 := by
  rw [dhi_eq] at n
  --> n : ¬Fam (erase T 0) ∨ cmax (job / 64) < dp T
  contrapose! n
  --> n : amp η (rr job) T ≠ 0  ⊢ Fam (erase T 0) ∧ dp T ≤ cmax (job / 64)
  obtain ⟨S, a, b⟩ := amp_ne n
  --> S : FS;  a : (rr job) S ≠ 0;  b : T ⊆ S
  exact ⟨(res_fam fun e => a (by simp [rr_ap, e])).sub (erase_subset_erase 0 b), (dp_mono b).trans (dp_le.2 (rr_above _ _ a))⟩

theorem piece_spec {e} (r : Rp h T) (z : 0 ∉ T) (m : md < 4) (l : e < 2) :
    Enc (piece e md h (tog h OO)) (mix md (fun S => if prt S = e then res S else 0) T) := by
  have t := r.tog0
  --> t : Rp0 (tog h 2147516416) (tg 0 T)
  rw [piece_eq]; split <;> rename_i c
  --> c : tog h 2147516416 ≠ 0 ∨ md = 0
  --> ⊢ Enc (if e = 0 then 36028797018963968 else coef md h (tog h 2147516416)) …
  · have C := coef_spec r z t m
    --> C : Enc (coef md h (tog h 2147516416)) (mix md (⇑res) T)
    rw [tg_of_not z] at t
    --> t : Rp0 (tog h 2147516416) (insert 0 T)
    obtain c | c := c.imp_left (t.of_ne · |>.fam) <;> interval_cases e <;> simp_all [mix, prt, Enc.zero]
  --> c : ¬(tog h 2147516416 ≠ 0 ∨ md = 0)
  --> ⊢ Enc (have a := fld (1 - e) h; if e = 0 then if md = 3 then neg a else a else if md = 1 then 36028797018963968 else a) …
  replace t := t.not (by omega)
  --> t : ¬Fam (tg 0 T)
  have A := fld_spec (.inl r) (1 - e); have B := A.neg
  --> A : Enc (fld (1 - e) h) (FF (1 - e) T);  B : Enc (neg (fld (1 - e) h)) (-FF (1 - e) T)
  simp only [mix, prt, res_eq, ← tg_of_not z, FF_zero t, t]
  --> ⊢ Enc (if e = 0 then if md = 3 then neg (fld (1 - e) h) else fld (1 - e) h else if md = 1 then 36028797018963968 else fld (1 - e) h) (((if md = 1 then 0 else 1) * if (if 0 ∈ T ∧ ¬Fam T then 0 else 1) = e then FF 0 T + 0 else 0) + (if md = 0 then 0 else if md = 3 then -1 else 1) * if (if 0 ∈ tg 0 T ∧ ¬False then 0 else 1) = e then 0 + FF 1 (tg 0 (tg 0 T)) else 0)
  interval_cases md <;> interval_cases e <;> simp_all [Enc.zero]

def Dead (job : ℕ) (y : Site) (H : ℕ → ℕ) (T : FS) (i : ℕ) : Prop := ∀ x, Bd 8400 x →
  frame job (cd y) (place (ent i (H (i / 3)))) = cd x → x ≠ 0 → x ∉ T → ¬ Fam (insert x T) ∨ dhi job < -x.1
def Mask (job y H T) (m n : ℕ) := ∀ i < min n 63, m / 2 ^ i % 2 = 0 → Dead job y H T i

theorem kid_dead {m i} (r : Rp h T) (M : Mask job y H T m n) (l : i < n) (e : kidF job (cd y) h m i H = 0) : Dead job y H T i := by
  rw [kidF, p2_eq] at e; split at e; /-> h✝ : i < 63 ∧ m / 2 ^ i % 2 = 0;  e : 0 = 0 -/ exact M i (by omega) (by omega)
  --> h✝ : ¬(i < 63 ∧ m / 2 ^ i % 2 = 0)
  --> e : (have x := frame job (cd y) (place (ent i (H (i / 3)))); if x / 65536 + dhi job < 32768 then 0 else if x = 2147516416 then 0 else grow h x) = 0
  intro x b p o z
  --> x : Site;  b : Bd 8400 x;  p : frame job (cd y) (place (ent i (H (i / 3)))) = cd x;  o : x ≠ 0
  --> z : x ∉ T  ⊢ ¬Fam (insert x T) ∨ ↑(dhi job) < -x.1
  simp only [p, b.inj0, o, if_false, r.grow b z] at e
  --> e : (if cd x / 65536 + dhi job < 32768 then 0 else tog h (cd x)) = 0
  split at e; have := b.lev; right; /-> h✝ : cd x / 65536 + dhi job < 32768;  e : 0 = 0;  this : ↑(cd x / 65536) = x.1 + 32768  ⊢ ↑(dhi job) < -x.1 -/ omega
  --> h✝ : ¬cd x / 65536 + dhi job < 32768;  e : tog h (cd x) = 0
  exact .inl (tg_of_not z ▸ (r.tog b).not e)

theorem mask_spec {f i} (l : i < min n 63) (e : maskF n f / 2 ^ i % 2 = 0) : f i = 0 := by
  have (a b : ℕ) : min a 1 * b = if a = 0 then 0 else b := by cases a <;> simp
  simp only [maskF, p2_eq, this] at e
  --> e : (∑ x ∈ range (min n 63), if f x + peek (f x) = 0 then 0 else 2 ^ x) / 2 ^ i % 2 = 0
  have B (p : ℕ → ℕ) (n i) : (∑ j ∈ range n, if p j = 0 then 0 else 2 ^ j).testBit i ↔ i < n ∧ p i ≠ 0 := by
    clear * -
    induction n generalizing i with
    --> ⊢ (∑ j ∈ range 0, if p j = 0 then 0 else 2 ^ j).testBit i = true ↔ i < 0 ∧ p i ≠ 0
    | zero => simp
    | succ n ih =>
      --> ih : ∀ (i : ℕ), (∑ j ∈ range n, if p j = 0 then 0 else 2 ^ j).testBit i = true ↔ i < n ∧ p i ≠ 0
      --> ⊢ (∑ j ∈ range (n + 1), if p j = 0 then 0 else 2 ^ j).testBit i = true ↔ i < n + 1 ∧ p i ≠ 0
      rw [sum_range_succ_comm]; split; rw [zero_add, ih]; /-> h✝ : p n = 0  ⊢ i < n ∧ p i ≠ 0 ↔ i < n + 1 ∧ p i ≠ 0 -/ grind
      --> h✝ : ¬p n = 0
      --> ⊢ (2 ^ n + ∑ x ∈ range n, if p x = 0 then 0 else 2 ^ x).testBit i = true ↔ i < n + 1 ∧ p i ≠ 0
      rw [← mul_one (2 ^ n), Nat.two_pow_add_eq_or_of_lt (Nat.lt_pow_two_of_testBit _ (by grind))]; simp [ih, Nat.testBit_two_pow]; /-> ⊢ n = i ∨ i < n ∧ ¬p i = 0 ↔ i ≤ n ∧ ¬p i = 0 -/ grind
  by_contra c
  --> c : ¬f i = 0  ⊢ False
  simpa only [Nat.testBit_eq_decide_div_mod_eq, e, zero_ne_one, decide_eq_true_eq] using
    (B (fun j => f j + peek (f j)) _ i).2 ⟨l, by omega⟩

theorem dfs_spec {mk} (b : Bd 4200 y) (m : md < 4) (k) (p : Hist H n η) (r : Rp h T) (z : 0 ∉ T) (u : ∀ u ∈ T, η (ph job y u) = 0) (M : Mask job y H T mk n) :
    Enc (dfs H job (cd y) md k h mk n) (mix md (amp (update (η ∘ ph job y) 0 0) (rr job)) T) := by
  induction k using Nat.strong_induction_on generalizing n η h T mk with | _ k ih
  --> ih : ∀ m < k, ∀ {h n : ℕ} {η : Kn} {T : FS} {mk : ℕ}, Hist H n η → Rp h T → 0 ∉ T → (∀ u ∈ T, η (ph job y u) = 0) → Mask job y H T mk n → Enc (dfs H job (cd y) md m h mk n) (mix md (amp (update (η ∘ ph job y) 0 0) (rr job)) T)
  have V {η T} (z : 0 ∉ T) (n : ¬ Fam T ∨ dhi job < dp T) : mix md (amp η (rr job)) T = 0 := by
    rw [mix, amp_vanish, amp_vanish] <;> simp [z, n]
  rw [dfs]; unfold dfsF; extract_lets a kid m2 t
  --> a : ℕ;  kid : ℕ → ℕ;  m2 : ℕ;  t : ℕ → ℕ
  --> ⊢ Enc (if a = 0 then 36028797018963968 else if n = 0 ∨ mk = 0 ∧ n < 64 then csub (a - 1 + n * 36028797018963968) (n * 36028797018963968) else if m2 = 0 ∧ n < 64 then csub (a - 1 + n * 36028797018963968) (n * 36028797018963968) else csub (a - 1 + ∑ i ∈ range n, t i) (n * 36028797018963968)) …
  have Z {i} : i < min n 63 → m2 / 2 ^ i % 2 = 0 → kid i = 0 := mask_spec
  clear_value m2
  have A : a = _ := leaf_eq job h md
  --> A : a = let p := dep h; if dhi job < p then 0 else 1 + if p < dlo job then 36028797018963968 else piece (job / 4 % 2) md h (grow h 2147516416)
  simp only [r.dep, cd_zero ▸ r.grow .zero z] at A; split at A
  --> h✝ : dhi job < dp T;  A : a = 0
  · rw [if_pos A, V z (.inr ‹_›)]; exact .zero
  --> h✝ : ¬dhi job < dp T
  --> A : a = 1 + if dp T < dlo job then 36028797018963968 else piece (job / 4 % 2) md h (tog h 2147516416)
  suffices s : Enc (a - 1 + ∑ i ∈ range n, t i) (mix md (amp (update (η ∘ ph job y) 0 0) (rr job)) T) (n + 1) by
    --> s : Enc (a - 1 + ∑ i ∈ range n, t i) (mix md (amp (update (η ∘ ph job y) 0 0) (rr job)) T) (n + 1)
    rw [if_neg (by omega)]
    --> ⊢ Enc (if n = 0 ∨ mk = 0 ∧ n < 64 then … else …) …
    have z (h : ∀ i < n, kid i = 0) : Enc (csub (a - 1 + n * OFF) (n * OFF)) (mix md (amp (update (η ∘ ph job y) 0 0) (rr job)) T) := by
      rw [sum_const_nat (m := OFF) fun i l => if_pos (h i (mem_range.1 l)), card_range] at s
      --> s : Enc (a - 1 + n * 36028797018963968) (mix md (amp (update (η ∘ ph job y) 0 0) (rr job)) T) (n + 1)
      exact csub_enc (s.imp id fun s => .inr (by rw [s]; push_cast; /-> s : ↑(a - 1 + n * 36028797018963968) = ↑(n + 1) * 36028797018963968 + mix md … T  ⊢ (↑n + 1) * 36028797018963968 + mix md … T - ↑n * 36028797018963968 = 36028797018963968 + mix md (amp (update (η ∘ ph job y) 0 0) (rr job)) T -/ ring))
    split; /-> h✝ : n = 0 ∨ mk = 0 ∧ n < 64  ⊢ Enc (csub (a - 1 + n * 36028797018963968) (n * 36028797018963968)) … -/ exact z fun i l => if_pos ⟨by omega, by simp [show mk = 0 by omega]⟩
    --> h✝ : ¬(n = 0 ∨ mk = 0 ∧ n < 64)  ⊢ Enc (if m2 = 0 ∧ n < 64 then … else …) …
    split; /-> h✝ : m2 = 0 ∧ n < 64  ⊢ Enc (csub (a - 1 + n * 36028797018963968) (n * 36028797018963968)) … -/ exact z fun i l => Z (by omega) (by simp [show m2 = 0 by omega])
    --> h✝ : ¬(m2 = 0 ∧ n < 64)  ⊢ Enc (csub (a - 1 + ∑ i ∈ range n, t i) (n * 36028797018963968)) …
    exact csub_enc (s.imp id fun s => .inr (by rw [s]; push_cast; /-> s : ↑(a - 1 + ∑ i ∈ range n, t i) = ↑(n + 1) * 36028797018963968 + mix md … T  ⊢ (↑n + 1) * 36028797018963968 + mix md … T - ↑n * 36028797018963968 = 36028797018963968 + mix md (amp (update (η ∘ ph job y) 0 0) (rr job)) T -/ ring))
  induction p with
  | nil =>
    --> u : ∀ u ∈ T, 0 (ph job y u) = 0;  M : Mask job y H T mk 0
    --> Z : ∀ {i : ℕ}, i < min 0 63 → m2 / 2 ^ i % 2 = 0 → kid i = 0
    --> ⊢ Enc (a - 1 + ∑ i ∈ range 0, t i) (mix md (amp (update (0 ∘ ph job y) 0 0) (rr job)) T) (0 + 1)
    simp only [A, Nat.add_sub_cancel_left, range_zero, sum_empty, add_zero]
    --> ⊢ Enc (if dp T < dlo job then 36028797018963968 else piece (job / 4 % 2) md h (tog h 2147516416)) … (0 + 1)
    rename_i c; rw [not_lt] at c
    --> c : dp T ≤ dhi job
    rw [dhi_eq] at c; rw [dlo_eq]; split_ifs with d
    --> c : dp T ≤ cmax (job / 64);  d : dp T < cmin (job / 64)
    --> ⊢ Enc 36028797018963968 (mix md (amp (update (0 ∘ ph job y) 0 0) (rr job)) T) (0 + 1)
    · simp [mix, rr_ap, Sel, own, d.not_ge, Enc.zero]
    --> c : dp T ≤ cmax (job / 64);  d : ¬dp T < cmin (job / 64)
    --> ⊢ Enc (piece (job / 4 % 2) md h (tog h 2147516416)) … (0 + 1)
    · exact (piece_spec r z m (by omega)).cast (by simp [mix, rr_ap, Sel, own, c, not_lt.1 d])
  | @cons n η x σ p q s c e ih2 =>
    --> x : Site;  σ : SignType;  q : η x = 0;  s : σ ≠ 0;  c : Bd 4200 x
    --> e : place (ent n (H (n / 3))) = cd x ∧ ent n (H (n / 3)) % 4 = sc σ
    --> ih2 : (∀ u ∈ T, η (ph job y u) = 0) → Mask job y H T mk n → (∀ {i : ℕ}, i < min n 63 → m2 / 2 ^ i % 2 = 0 → kid i = 0) → Enc (a - 1 + ∑ i ∈ range n, t i) (mix md (amp (update (η ∘ ph job y) 0 0) (rr job)) T) (n + 1)
    --> u : ∀ u ∈ T, update η x σ (ph job y u) = 0;  M : Mask job y H T mk (n + 1)
    --> Z : ∀ {i : ℕ}, i < min (n + 1) 63 → m2 / 2 ^ i % 2 = 0 → kid i = 0
    --> ⊢ Enc (a - 1 + ∑ i ∈ range (n + 1), t i) (mix md (amp (update (update η x σ ∘ ph job y) 0 0) (rr job)) T) (n + 1 + 1)
    have w : fr job y x ∉ T := fun m => s (by simpa [ph_eq.2 rfl] using u _ m)
    replace u (v) (m : v ∈ T) : η (ph job y v) = 0 := by simpa [ph_eq, ne_of_mem_of_not_mem m w] using u v m
    rw [sum_range_succ, ← add_assoc]
    --> ⊢ Enc (a - 1 + ∑ x ∈ range n, t x + t n) … (n + 1 + 1)
    refine ((ih2 u (fun i l => M i (by omega)) fun l => Z (by omega)).add (?_ : Enc _ _)).cast (add_sub_cancel ..)
    --> ⊢ Enc (t n) (mix md … T - mix md (amp (update (η ∘ ph job y) 0 0) (rr job)) T)
    have D := fun a => kid_dead r M n.lt_succ_self a _ (fr_bd job b c) (by rw [e.1, frame_spec b c])
    --> D : kidF job (cd y) h mk n H = 0 → fr job y x ≠ 0 → fr job y x ∉ T → ¬Fam (insert (fr job y x) T) ∨ ↑(dhi job) < -(fr job y x).1
    have G := (by rw [kidF]; split; simp; apply ite_eq_or_eq : kidF job (cd y) h mk n H = 0 ∨ kidF job (cd y) h mk n H =
      let x := frame job (cd y) (place (ent n (H (n / 3)))); if x = OO then 0 else grow h x)
    --> G : kidF job (cd y) h mk n H = 0 ∨ kidF job (cd y) h mk n H = let x := frame job (cd y) (place (ent n (H (n / 3)))); if x = 2147516416 then 0 else grow h x
    simp only [t, e, kid, frame_spec b c, (fr_bd job b c).inj0, update_ph, r.grow (fr_bd job b c) w] at G ⊢
    --> G : kidF job (cd y) h mk n H = 0 ∨ kidF job (cd y) h mk n H = if fr job y x = 0 then 0 else tog h (cd (fr job y x))
    --> ⊢ (long)
    by_cases o : fr job y x = 0; simp [o] at G; /-> o : fr job y x = 0;  G : kidF job (cd y) h mk n H = 0  ⊢ (long) -/ simp [o, G, Enc.zero]
    --> o : ¬fr job y x = 0  ⊢ (long)
    have R := r.tog (fr_bd job b c)
    --> R : Rp0 (tog h (cd (fr job y x))) (tg (fr job y x) T)  ⊢ (long)
    rw [tg_of_not w] at R
    --> R : Rp0 (tog h (cd (fr job y x))) (insert (fr job y x) T)  ⊢ (long)
    have z' : 0 ∉ insert (fr job y x) T := by simp [z, Ne.symm o]
    refine Enc.cast (x := σ * mix md (amp (update (η ∘ ph job y) 0 0) (rr job)) (insert (fr job y x) T)) ?_ ?_; swap
    --> ⊢ ↑σ * mix md … (insert (fr job y x) T) = mix md (amp (update (update (η ∘ ph job y) (fr job y x) σ) 0 0) (rr job)) T - mix md (amp (update (η ∘ ph job y) 0 0) (rr job)) T
    · rw [update_comm o, mix, mix, mix, amp_update _ s w, amp_update _ s, insert_comm]; ring
      --> ⊢ fr job y x ∉ insert 0 T
      all_goals simp [o, w, ph_eq.2 rfl, q]
    --> ⊢ Enc (if kidF job (cd y) h mk n H = 0 then 36028797018963968 else if sc σ = 2 then if k = 0 then 18446744073709551615 + max n 1 else dfs H job (cd y) md (k - 1) (kidF job (cd y) h mk n H) (m2 % p2 (min n 63)) n else neg (if k = 0 then 18446744073709551615 + max n 1 else dfs H job (cd y) md (k - 1) (kidF job (cd y) h mk n H) (m2 % p2 (min n 63)) n)) (↑σ * mix md … (insert (fr job y x) T))
    split
    --> h✝ : kidF job (cd y) h mk n H = 0
    --> ⊢ Enc 36028797018963968 (↑σ * mix md (amp (update (η ∘ ph job y) 0 0) (rr job)) (insert (fr job y x) T))
    · rw [V z' ((D ‹_› o w).imp_right fun l => Nat.cast_lt.1 (l.trans_le (dp_le.1 le_rfl _ (mem_insert_self ..)))), mul_zero]; exact .zero
    --> h✝ : ¬kidF job (cd y) h mk n H = 0  ⊢ Enc (if sc σ = 2 then … else …) …
    rename_i N; replace G := G.resolve_left N; rw [G, if_neg o] at N ⊢
    --> N : ¬tog h (cd (fr job y x)) = 0
    --> G : kidF job (cd y) h mk n H = if fr job y x = 0 then 0 else tog h (cd (fr job y x))
    --> ⊢ Enc (if sc σ = 2 then if k = 0 then 18446744073709551615 + max n 1 else dfs H job (cd y) md (k - 1) (tog h (cd (fr job y x))) (m2 % p2 (min n 63)) n else neg (if k = 0 then 18446744073709551615 + max n 1 else dfs H job (cd y) md (k - 1) (tog h (cd (fr job y x))) (m2 % p2 (min n 63)) n)) …
    have E : Enc (if k = 0 then MAXN + max n 1 else dfs H job (cd y) md (k - 1) (tog h (cd (fr job y x))) (m2 % p2 (min n 63)) n)
        (mix md (amp (update (η ∘ ph job y) 0 0) (rr job)) (insert (fr job y x) T)) := by
      split; left; /-> h✝ : k = 0  ⊢ 18446744073709551615 < 18446744073709551615 + max n 1 -/ omega
      --> h✝ : ¬k = 0  ⊢ Enc (dfs H job (cd y) md (k - 1) (tog h (cd (fr job y x))) (m2 % p2 (min n 63)) n) …
      exact ih _ (by omega) p (R.of_ne ‹_›) z' (forall_mem_insert .. |>.2 ⟨by rwa [ph_eq.2 rfl], u⟩) fun i l e v b c d f =>
        (kid_dead r M (by omega) (Z (i := i) (by omega) (by simpa only [p2_eq, Nat.mod_two_eq_zero_iff_testBit_zero, Nat.testBit_div_two_pow, zero_add, Nat.testBit_mod_two_pow, l, decide_true, Bool.true_and] using e))
          v b c d (mt mem_insert_of_mem f)).imp_left (mt (·.sub (by gcongr; /-> i : ℕ;  l : i < min n 63;  e : m2 % p2 (min n 63) / 2 ^ i % 2 = 0;  v : Site;  b : Bd 8400 v;  c : frame job (cd y) (place (ent i (H (i / 3)))) = cd v;  d : v ≠ 0;  f : v ∉ insert (fr job y x) T;  x✝ : Fam (insert v (insert (fr job y x) T))  ⊢ T ⊆ insert (fr job y x) T -/ simp)))
    cases σ; exact (s rfl).elim; simpa [sc] using E.neg; /-> s : SignType.pos ≠ 0;  e : place (ent n (H (n / 3))) = cd x ∧ ent n (H (n / 3)) % 4 = sc SignType.pos  ⊢ Enc (if sc SignType.pos = 2 then … else …) (↑SignType.pos * …) -/ simpa [sc] using E

theorem Hist.orc (p : Hist H n η) : Orc (fun x => etaF x n H) (fun job y h md => dfs H job y md 64 h 9223372036854775807 n) η := by
  refine ⟨eta_spec p, fun {job y h md T} b ⟨r, u, m⟩ =>
    (dfs_spec b (by rw [m]; split <;> simp [sc_lt]) _ p r (by simp) (fun v m => u v (mem_of_mem_erase m)) fun i l e =>
      absurd e ((by decide +kernel : ∀ i < 63, 9223372036854775807 / 2 ^ i % 2 ≠ 0) i (by omega))).cast ?_⟩
  --> job : ℕ;  y : Site;  h md : ℕ;  T : FS;  b : Bd 4200 y;  x✝ : Cur (η ∘ ph job y) h md T
  --> r : Rp h (erase T 0);  u : ∀ u ∈ T, (η ∘ ph job y) u = 0
  --> m : md = if 0 ∈ T then 1 else sc ((η ∘ ph job y) 0)
  --> ⊢ mix md (amp (update (η ∘ ph job y) 0 0) (rr job)) (erase T 0) = amp (η ∘ ph job y) (rr job) T
  generalize η ∘ ph job y = θ at *
  --> θ : Site → SignType;  x✝ : Cur θ h md T;  u : ∀ u ∈ T, θ u = 0
  --> m : md = if 0 ∈ T then 1 else sc (θ 0)
  --> ⊢ mix md (amp (update θ 0 0) (rr job)) (erase T 0) = amp θ (rr job) T
  by_cases e : θ 0 = 0
  --> e : θ 0 = 0
  · rw [update_eq_self_iff.2 e.symm]; /-> ⊢ mix md (amp θ (rr job)) (erase T 0) = amp θ (rr job) T -/ by_cases z : 0 ∈ T <;> simp [mix, m, z, e, sc]
  --> e : ¬θ 0 = 0
  have z : 0 ∉ T := mt (u 0) e
  have := amp_update (update_self 0 0 θ) e z (rr job)
  --> this : amp (update (update θ 0 0) 0 (θ 0)) (rr job) T = amp (update θ 0 0) (rr job) T + ↑(θ 0) * amp (update θ 0 0) (rr job) (insert 0 T)
  rw [update_idem, update_eq_self] at this
  --> this : amp θ (rr job) T = amp (update θ 0 0) (rr job) T + ↑(θ 0) * amp (update θ 0 0) (rr job) (insert 0 T)
  rw [this, m]; revert e; /-> ⊢ ¬θ 0 = 0 → mix (if 0 ∈ T then 1 else sc (θ 0)) (amp (update θ 0 0) (rr job)) (erase T 0) = amp (update θ 0 0) (rr job) T + ↑(θ 0) * amp (update θ 0 0) (rr job) (insert 0 T) -/ cases θ 0 <;> simp [mix, z, sc]

theorem Cur.has (c : Cur η h md T) (b : Bd 8400 x) : has h md (cd x) = if x ∈ T then 1 else 0 := by
  simp only [has_eq, b.inj0]
  --> ⊢ (if x = 0 then if md = 1 then 1 else 0 else min (∑ j ∈ range (size h), if elem h j = cd x then 1 else 0) 1) = if x ∈ T then 1 else 0
  by_cases o : x = 0; /-> o : x = 0 -/ simp [o, c.3, sc_lt]
  --> o : ¬x = 0
  have := c.1.mem b.mono
  --> this : (∃ j < #(erase T 0), elem h j = cd x) ↔ x ∈ erase T 0
  rw [mem_erase, and_iff_right o] at this
  --> this : (∃ j < #(erase T 0), elem h j = cd x) ↔ x ∈ T
  simp only [if_neg o, ← this, c.1.size]; /-> ⊢ min (∑ x_1 ∈ range #(erase T 0), if elem h x_1 = cd x then 1 else 0) 1 = if ∃ j < #(erase T 0), elem h j = cd x then 1 else 0 -/ split <;> simp_all [Finset.Nonempty]

theorem Cur.flip (c : Cur η h md T) (b : Bd 8400 x) {h2} (e : h2 = if cd x = OO then h else tog h (cd x)) :
    Rp0 h2 ((tg x T).erase 0) ∧ (Prog.has h md (cd x) = 1 ↔ x ∈ T) ∧ Rp (if x ∈ T then h2 else h) ((T.erase x).erase 0) := by
  simp only [c.has b, b.inj0] at e ⊢
  --> e : h2 = if x = 0 then h else tog h (cd x)
  --> ⊢ Rp0 h2 (erase (tg x T) 0) ∧ ((if x ∈ T then 1 else 0) = 1 ↔ x ∈ T) ∧ …
  by_cases o : x = 0
  --> o : x = 0
  · subst o e
    --> b : Bd 8400 0;  c : Cur η h2 md T
    --> ⊢ Rp0 h2 (erase (tg 0 T) 0) ∧ ((if 0 ∈ T then 1 else 0) = 1 ↔ 0 ∈ T) ∧ Rp (if 0 ∈ T then h2 else h2) ((erase T 0).erase 0)
    exact ⟨.inl (by convert c.1 using 1; ext; simp +contextual), by simp [c.3, sc_lt], by simpa using c.1⟩
  --> o : ¬x = 0
  have r := c.1.tog b
  --> r : Rp0 (tog h (cd x)) (tg x (erase T 0))
  rw [if_neg o] at e; rw [← e] at r
  --> e : h2 = tog h (cd x);  r : Rp0 h2 (tg x (erase T 0))
  refine ⟨by convert r using 1; ext; simp; grind, ?_⟩
  --> ⊢ ((if x ∈ T then 1 else 0) = 1 ↔ x ∈ T) ∧ Rp (if x ∈ T then h2 else h) ((erase T x).erase 0)
  by_cases m : x ∈ T
  --> m : x ∈ T
  · have m' : x ∈ T.erase 0 := by simp [o, m]
    rw [tg_of_mem m'] at r
    --> r : Rp0 h2 ((erase T 0).erase x)
    replace r := r.of_fam (c.1.fam.sub (erase_subset ..))
    --> r : Rp h2 ((erase T 0).erase x)
    rw [erase_right_comm]; /-> ⊢ ((if x ∈ T then 1 else 0) = 1 ↔ x ∈ T) ∧ Rp (if x ∈ T then h2 else h) ((erase T 0).erase x) -/ simpa [m]
  --> m : x ∉ T
  rw [tg_of_not (by simp [m])] at r
  --> r : Rp0 h2 (insert x (erase T 0))
  simp [m, c.1]

theorem final_spec {et am sg} {a k b R : ℕ} {s : St} (o : Orc et am s.η) (B : Bd 4200 s.x) (c : Cur (s.η ∘ ph job s.x) h md T)
    (sm : Sm T) (A : AA job T s = a - OFF) (l : wt k b * (εε * ((-1) ^ sg * Pay job T s)) ≤ R) :
    Good 1 (final · job sg (cd s.x) h md a k b R et am) (R - wt k b * ((-1) ^ sg * Pay job T s)) := by
  unfold final; extract_lets w h2 ins h3 h4 a2
  --> w h2 ins h3 h4 a2 : ℕ
  --> ⊢ Good 1 (fun x => if h4 = 0 then R else pay x a a2 (wgt job (dep h)) (wgt (twin job) (dep h4)) sg k b R) …
  have W : w = cd (-s.x) := B.cneg
  clear_value w; subst W
  obtain ⟨-, i : ins = 1 ↔ _, r⟩ := c.flip (h2 := h2) B.neg.mono rfl
  --> i : ins = 1 ↔ -s.x ∈ T;  r : Rp (if -s.x ∈ T then h2 else h) ((erase T (-s.x)).erase 0)
  have m : md = 1 ↔ 0 ∈ T := by simp [c.3, sc_lt]
  have R : Rp0 (if md = 1 ∧ cd (-s.x) ≠ OO then tog h3 OO else h3) (T.erase (-s.x)) := by
    simp only [← i] at r
    --> r : Rp (if ins = 1 then h2 else h) ((erase T (-s.x)).erase 0)
    simp only [m, Ne, B.neg.inj0]; split_ifs with p
    --> p : 0 ∈ T ∧ ¬-s.x = 0  ⊢ Rp0 (tog h3 2147516416) (erase T (-s.x))
    · refine (congrArg (Rp0 _) ?_).mp r.tog0; clear * - p; ext; simp; /-> a✝ : Site  ⊢ ¬a✝ = 0 ∨ ¬a✝ = -s.x ∧ a✝ ∈ T -/ grind
    --> p : ¬(0 ∈ T ∧ ¬-s.x = 0)  ⊢ Rp0 h3 (erase T (-s.x))
    · left; /-> ⊢ Rp h3 (erase T (-s.x)) -/ rwa [erase_eq_of_notMem (by clear * - p; grind)] at r
  --> ⊢ Good 1 (fun x => if h4 = 0 then R✝ else pay x a a2 (wgt job (dep h)) (wgt (twin job) (dep h4)) sg k b R✝) (↑R✝ - wt k b * ((-1) ^ sg * Pay job T s))
  have E (u) : ph (twin job) s.x u = ph job s.x (-s.x - u) := by clear * -; simp only [ph, twin_eq]; /-> ⊢ (if (job / 8 % 8 * 64 + job / 64 * 8 + job / 2 % 2 * 4 + job / 4 % 2 * 2 + 1 - job % 2) % 2 = 0 then -u else u + s.x) = if job % 2 = 0 then -(-s.x - u) else -s.x - u + s.x -/ grind
  have F : rf (-s.x) (T.erase (-s.x)) = (rf (-s.x) T).erase 0 := by ext; /-> a✝ : Site  ⊢ a✝ ∈ rf (-s.x) (erase T (-s.x)) ↔ a✝ ∈ erase (rf (-s.x) T) 0 -/ simp
  obtain R | ⟨z, R⟩ := R; swap
  --> z : (if md = 1 ∧ cd (-s.x) ≠ 2147516416 then tog h3 2147516416 else h3) = 0
  --> R : ¬Fam (erase T (-s.x))
  · simp only [if_pos (show h4 = 0 by simp only [h4, z]; /-> ⊢ mirror 0 (cd (-s.x)) = 0 -/ simp [mirror_eq])]
    --> ⊢ Good 1 (fun x => R✝) (↑R✝ - wt k b * ((-1) ^ sg * Pay job T s))
    rw [Pay, AA.eq_1 (twin job), amp_vanish (.inl fun f => R ?_)]; /-> ⊢ Good 1 (fun x => R✝) (↑R✝ - wt k b * ((-1) ^ sg * payR (AA job T s) 0 (↑(wgt (twin job) (dp (rf (-s.x) T))) - ↑(wgt job (dp T))))) -/ exact .const (by simp [payR])
    --> f : Fam (erase (rf (-s.x) T) 0)  ⊢ Fam (erase T (-s.x))
    convert f.rf.tr (-s.x) using 1; rw [← F]; ext; /-> a✝ : Site  ⊢ a✝ ∈ erase T (-s.x) ↔ a✝ ∈ tr (-s.x) (rf 0 (rf (-s.x) (erase T (-s.x)))) -/ simp
  --> R : Rp (if md = 1 ∧ cd (-s.x) ≠ 2147516416 then tog h3 2147516416 else h3) (erase T (-s.x))
  replace R := F ▸ R.mirror (sm.sub (by simp +contextual)) B.neg
  --> R : Rp (mirror … (cd (-s.x))) (erase (rf (-s.x) T) 0)
  simp only [if_neg (show h4 ≠ 0 from R.ne)]
  --> ⊢ Good 1 (fun x => …) …
  rw [show dep h4 = _ from R.dep, c.1.dep, dp_erase, dp_erase]
  --> ⊢ Good 1 (fun x => pay x a a2 (wgt job (dp T)) (wgt (twin job) (dp (rf (-s.x) T))) sg k b R✝) …
  rw [Pay] at l ⊢
  --> l : wt k b * (2049 / 2048 * ((-1) ^ sg * payR (AA job T s) (AA (twin job) (rf (-s.x) T) s) (↑(wgt (twin job) (dp (rf (-s.x) T))) - ↑(wgt job (dp T))))) ≤ ↑R✝
  --> ⊢ Good 1 … (↑R✝ - wt k b * ((-1) ^ sg * payR (AA job T s) (AA (twin job) (rf (-s.x) T) s) (↑(wgt (twin job) (dp (rf (-s.x) T))) - ↑(wgt job (dp T)))))
  refine pay_spec A (o.am B ⟨R, fun u m => by rw [comp_apply, E]; exact c.2 _ (mem_rf.1 m), if_congr (by simpa) rfl ?_⟩) l
  --> ⊢ et (if job % 2 = 0 then cd s.x else 2147516416) = sc ((s.η ∘ ph (twin job) s.x) 0)
  rw [comp_apply, E, ph]; split; simp [o.et B]; /-> h✝ : ¬job % 2 = 0  ⊢ et 2147516416 = sc (s.η (-s.x - 0 + s.x)) -/ simpa [cd_zero] using o.et .zero

end W
end
end

section -- W.Pot

/-! Worst-case bounds on the expected number of payoffs, whatever the coins. -/
noncomputable section
set_option maxHeartbeats 300000
namespace W
open Finset Function Prog Eqs
open scoped Classical
set_option exponentiation.threshold 400

theorem cast_tsub (a b : ℕ) : (a - b : ℕ) = max 0 (a - b : ℤ) := by omega

def Hw (a : ℤ) (u : Site) : Prop := -768 - a ≤ u.1 ∧ u.1 < 1408 + a ∧ -768 - a ≤ u.2 ∧ u.2 < 1408 + a
def YB (u : Site) : Prop := -288 ≤ u.1 ∧ u.1 < 736 ∧ -400 ≤ u.2 ∧ u.2 < 1008
theorem YB.bd {u} (h : YB u) : Bd 4200 u := by unfold YB at h; /-> h : -288 ≤ u.1 ∧ u.1 < 736 ∧ -400 ≤ u.2 ∧ u.2 < 1008 -/ site
theorem Hw.bd {a u} (h : Hw a u) (l : a ≤ 12 := by omega) : Bd 4200 u := by unfold Hw at h; /-> h : -768 - a ≤ u.1 ∧ u.1 < 1408 + a ∧ -768 - a ≤ u.2 ∧ u.2 < 1408 + a -/ site
theorem Bd.pj {A u} (h : Bd A u) (tb) : Bd A (pj tb u) := by unfold W.pj; /-> ⊢ Bd A (u.1, if tb = 1 then u.2 else 0) -/ site h
theorem pj_sub (tb u w) : pj tb (u - w) = pj tb u - pj tb w := by unfold pj; split; rfl; /-> h✝ : ¬tb = 1  ⊢ ((u - w).1, 0) = (u.1, 0) - (w.1, 0) -/ simp
@[simp] theorem pj_one (u) : pj 1 u = u := rfl
def hsrc (tb : ℕ) (u : Site) : ℝ := if tb = 2 then bp (177 * min 0 u.1) else if u = 0 then 1 else 0
def cz (s : St) : ℤ := 57 * s.m + 108 - if s.x.1 < s.c then 0 else 165 + 115 * (s.x.1 - s.c)
def cell (l s : ℕ) : Site := ((l : ℤ) - 288, (s : ℤ) - 400)

theorem hasSum_bp : ∃ c ≤ bp 5120, HasSum (fun u : Site => bp (-u.1.natAbs) * bp (-u.2.natAbs)) c := by
  obtain ⟨c, l, h⟩ : ∃ c ≤ 2 ^ 10, HasSum (fun i : ℤ => bp (-i.natAbs)) c := by
    have g := hasSum_geometric_of_lt_one (by positivity) (inv_lt_one_of_one_lt₀ base_gt)
    --> g : HasSum (fun n => (Real.exp (Real.log 2 / 256))⁻¹ ^ n) (1 - (Real.exp (Real.log 2 / 256))⁻¹)⁻¹
    refine ⟨_, ?_, .of_nat_of_neg (g.congr_fun (by simp [bp])) (g.congr_fun (by simp [bp]))⟩
    --> ⊢ (1 - (Real.exp (Real.log 2 / 256))⁻¹)⁻¹ + (1 - (Real.exp (Real.log 2 / 256))⁻¹)⁻¹ - bp (-↑(Int.natAbs 0)) ≤ 2 ^ 10
    have := sub_pos.2 base_gt
    --> this : 0 < Real.exp (Real.log 2 / 256) - 1
    simp; field_simp; /-> ⊢ Real.exp (Real.log 2 / 256) * (1 + 1) ≤ (Real.exp (Real.log 2 / 256) - 1) * (2 ^ 10 + 1) -/ linarith [Real.add_one_le_exp (Real.log 2 / 256), Real.log_two_gt_d9]
  have := h.summable.mul_of_nonneg h.summable (fun _ => (bp_pos _).le) fun _ => (bp_pos _).le
  --> this : Summable fun x => bp (-↑x.1.natAbs) * bp (-↑x.2.natAbs)
  exact ⟨c * c, (mul_self_le_mul_self (h.nonneg fun _ => (bp_pos _).le) l).trans (by rw [bp_two, ← bp_add]; exact bp_le (by omega)), h.mul h this⟩

variable [Prog]

def fz (tb : ℕ) (u : Site) : ℤ := if tb = 2 then 1536 + min (8 * u.1) (168 * u.1) else
  htop tb - B₀ + min (min 0 (177 * u.1)) (min (106 * u.1 - 129 * u.2) (39 * u.1 + 198 * u.2))
def Hz (tb : ℕ) (u : Site) : ℤ := if Hw 0 (pj tb u) then hf tb (cd (pj tb u)) - B₀ else fz tb (pj tb u)
def jv (r j : ℕ) : ℝ := rv r j * 2 ^ 24 / jq j
theorem jv_nonneg (r j) : 0 ≤ jv r j := by unfold jv; /-> ⊢ 0 ≤ rv r j * 2 ^ 24 / ↑(jq j) -/ positivity
def pd (job p : ℕ) (l : ℤ) : ℤ := pbase job p - B₀ - if job < 8 then 177 * max 0 l else 0
abbrev HH (x u : Site) : ℝ := bp (-Hz 1 0) * bp (Hz 1 (u - x))
abbrev P0 (job : ℕ) (y : Site) (p : ℕ) (w x : Site) : ℝ :=
  bp (pd job p (if kind job = 2 then 0 else y.1 + w.1)) * bp (Hz (kind job) ((if kind job = 2 then -w else y) - x))
abbrev P1 (job : ℕ) (y : Site) (p : ℕ) (z x : Site) : ℝ := (if job < 8 then P0 job y p (fr job y z) x else 0) + HH x z * P0 job y p (-p, 0) z
def cb (job : ℕ) (l : ℤ) : ℤ := pbase job 0 - B₀ + (htop (job % 2) - B₀) + 57 * (span2 job 1 - l)
def Pays (job : ℕ) (G : FS → St → ℝ) : Prop := ∀ {T s} {p : ℕ} {w : Site}, Ind job T s →
  (job < 8 → dp T ≤ p ∧ (w.1 = -p ∨ w ∈ T)) → |G T s| ≤ bp (pd job p (s.x.1 + w.1))
def Ub (F : V) (job : ℕ) (S : FS) (G : FS → St → ℝ) (y : Site) (s : St) (r : ℝ) : Prop := ∀ K, |vl F K job S G y s| ≤ r
/-- Nothing is paid before the walk has seen `u`. -/
def Blk (job : ℕ) (S : FS) (G : FS → St → ℝ) (y u : Site) : Prop := ∀ s : St, s.η u = 0 → endF job y G (cls (s.η ∘ ph job y) S) s = 0
def Dp (job : ℕ) (S : FS) (y : Site) (p : ℕ) (s : St) : Prop := job < 8 → dp (cls (s.η ∘ ph job y) S) ≤ p

variable {tb job K p e : ℕ} {u w x y z : Site} {S : FS} {F : V} {G : FS → St → ℝ} {s : St}

theorem vl_succ (G s) : vl F (K + 1) job S G y s = TT (born F job y S) (vl F K job S G y) s + endF job y G (cls (s.η ∘ ph job y) S) s := Wk_succ ..
theorem Ub.mono {a b} (h : Ub F job S G y s a) (l : a ≤ b) : Ub F job S G y s b := fun K => (h K).trans l
theorem stopping (C : St → Prop) (Φ : St → ℝ) (c : C s) (h : ∀ s, C s → Ub F job S G y s (Φ s) ∨ (∀ e, C (s.nx e)) ∧
    Super (fun e => Φ (s.nx e)) (Φ s - |endF job y G (cls (s.η ∘ ph job y) S) s|)) (h0 : ∀ s, 0 ≤ Φ s := by intro; positivity) : Ub F job S G y s (Φ s) := by
  intro K; induction K generalizing s with
  --> ⊢ |vl F 0 job S G y s| ≤ Φ s
  | zero => simp [vl, h0]
  | succ K ih =>
    --> K : ℕ;  ih : ∀ {s : St}, C s → |vl F K job S G y s| ≤ Φ s  ⊢ |vl F (K + 1) job S G y s| ≤ Φ s
    obtain a | ⟨a, b⟩ := h s c; /-> a : Ub F job S G y s (Φ s) -/ exact a _
    --> a : ∀ (e : ℕ), C (s.nx e)
    --> b : Super (fun e => Φ (s.nx e)) (Φ s - |endF job y G (cls (s.η ∘ ph job y) S) s|)
    grw [vl_succ, abs_add_le, TT_le (born_coin _ _ _ _) b fun e => ih (a e), sub_add_cancel]
theorem Dp.nx (h : Dp job S y p s) (e) : Dp job S y p (s.nx e) := fun l => (dp_mono (by simp [update_ph, cls_update, erase_subset])).trans (h l)
theorem mem_fr {η : Kn} : fr job y z ∈ cls (η ∘ ph job y) S ↔ fr job y z ∈ S ∧ η z = 0 := by simp [ph_eq.2 rfl]
theorem blk_mem (l : ¬ job < 8) (m : fr job y z ∈ S) : Blk job S G y z := fun s h => by simp [endF, Ind, ne_empty_of_mem (mem_fr.2 ⟨m, h⟩), l]
theorem HH_self : HH x x = 1 := by simp [← bp_add]

variable [Eqs]

theorem proj_spec {A} (b : Bd A u) (l : A ≤ 30000 := by omega) : proj tb (cd u) = cd (pj tb u) := by rw [proj_eq, pj]; split; rfl; /-> h✝ : ¬tb = 1  ⊢ cd u / 65536 * 65536 + 32768 = cd (u.1, 0) -/ site b
theorem forms_spec (b : Bd 20000 u) : forms tb (htop tb) (cd u / P16) (cd u % P16) = max 0 (B₀ + fz tb u) := by
  rw [forms_eq, fz]; split <;> simp only [Nat.cast_min, cast_tsub, Nat.cast_add, Nat.cast_mul, b.lat, b.lev, Nat.cast_ofNat,
    add_min, max_min_distrib_left] <;> ring_nf; /-> h✝ : ¬tb = 2  ⊢ min (min (↑(htop tb)) (max 0 (↑(htop tb) + u.1 * 177))) (min (max 0 (↑(htop tb) + u.1 * 106 - u.2 * 129)) (max 0 (↑(htop tb) + u.1 * 39 + u.2 * 198))) = min (min (max 0 ↑(htop tb)) (max 0 (↑(htop tb) + u.1 * 177))) (min (max 0 (↑(htop tb) + u.1 * 106 - u.2 * 129)) (max 0 (↑(htop tb) + u.1 * 39 + u.2 * 198))) -/ simp
theorem inwin_spec (b : Bd 20000 u) : inwin (cd u) = if Hw 0 u then 1 else 0 :=
  (inwin_eq _).trans (if_congr (by have := b.lev; have := b.lat; unfold Hw; omega) rfl rfl)
theorem avg_spec {o x f} (h : badavg o x f = 0) : Super (fun e => bp (f (cd (jd e)) - B₀)) (bp (x - B₀) - if o = 0 then 0 else bp (o - B₀)) := by
  obtain ⟨a, b⟩ := Nat.add_eq_zero_iff.1 h
  --> a : (fun s => if (65536 * if o = 0 then 0 else rp o) + ∑ j ∈ range 48, ↑(jw (s + j) / 4294967296) * rp (f (jw (s + j) % 4294967296)) ≤ 65536 * rp x then 0 else 1) 0 = 0
  --> b : (fun s => if (65536 * if o = 0 then 0 else rp o) + ∑ j ∈ range 48, ↑(jw (s + j) / 4294967296) * rp (f (jw (s + j) % 4294967296)) ≤ 65536 * rp x then 0 else 1) 48 = 0
  replace a := (ite_zero a).1; replace b := (ite_zero b).1
  --> a : (65536 * if o = 0 then 0 else rp o) + ∑ j ∈ range 48, ↑(jw (0 + j) / 4294967296) * rp (f (jw (0 + j) % 4294967296)) ≤ 65536 * rp x
  --> b : (65536 * if o = 0 then 0 else rp o) + ∑ j ∈ range 48, ↑(jw (48 + j) / 4294967296) * rp (f (jw (48 + j) % 4294967296)) ≤ 65536 * rp x
  rw [sum_congr rfl fun j l => by rw [(jw_spec (by clear * - l; grind)).1, (jw_spec (by clear * - l; grind)).2.1]] at a b
  --> a : (65536 * if o = 0 then 0 else rp o) + ∑ j ∈ range 48, ↑(jq (0 + j)) * rp (f (cd (jd (0 + j)))) ≤ 65536 * rp x
  --> b : (65536 * if o = 0 then 0 else rp o) + ∑ j ∈ range 48, ↑(jq (48 + j)) * rp (f (cd (jd (48 + j)))) ≤ 65536 * rp x
  simp only [rp_spec, zero_add] at a b
  --> a : (65536 * if o = 0 then 0 else bp (↑o - 524288)) + ∑ x ∈ range 48, ↑(jq x) * bp (↑(f (cd (jd x))) - 524288) ≤ 65536 * bp (↑x - 524288)
  --> b : (65536 * if o = 0 then 0 else bp (↑o - 524288)) + ∑ x ∈ range 48, ↑(jq (48 + x)) * bp (↑(f (cd (jd (48 + x)))) - 524288) ≤ 65536 * bp (↑x - 524288)
  constructor <;> rw [av_eq] <;> linarith
theorem jump_spec {r f} (h : badjump r f = 0) (l : e < 96) : bp (f (cd (jd e)) - B₀) ≤ jv r e := by
  obtain ⟨a, b, c⟩ := jw_spec l
  --> a : jw e / 4294967296 = jq e;  b : jw e % 4294967296 = cd (jd e);  c : 0 < jq e
  rw [badjump] at h; replace h := sum_zero h l; rw [a, b] at h
  --> h : short r e (jq e) (f (cd (jd e)) - 6144) = 0
  grw [jv, ← short_spec h, mul_assoc, mul_div_cancel_left₀ _ (by positivity), bp_two, ← bp_add]; /-> ⊢ bp (↑(f (cd (jd e))) - 524288) ≤ bp (↑(f (cd (jd e)) - 6144) - 524288 + ↑(256 * 24)) -/ exact bp_le (by omega)
theorem jv_lift (r x : ℕ) : bp (x - B₀) * jv r e ≤ jv (lift r x) e := by grw [jv, jv, ← lift_spec, mul_assoc, mul_div_assoc (bp _)]

theorem fz_super (l : tb < 3) (n : pj tb u ≠ 0) : Super (fun e => bp (fz tb (pj tb (u - jd e)))) (bp (fz tb (pj tb u)) - hsrc tb (pj tb u)) := by
  simp only [pj_sub]; generalize pj tb u = w at *
  --> w : Site;  n : w ≠ 0  ⊢ Super (fun e => bp (fz tb (w - pj tb (jd e)))) (bp (fz tb w) - hsrc tb w)
  obtain ⟨a, b, h, e⟩ : ∃ a b, badF tb a b = 0 ∧ ∀ v, fz tb (w - v) ≤ fz tb w - a * v.1 - b * v.2 + 129 * v.2 := by
    have A := a_F.1; have B := a_F.2 tb
    --> A : badF 2 8 129 + badF 2 168 129 = 0
    --> B : tb < 2 → badF tb 0 129 + badF tb 177 129 + badF tb 106 0 + badF tb 39 327 = 0
    simp only [fz, Prod.fst_sub, Prod.snd_sub]; split
    --> h✝ : tb = 2
    --> ⊢ ∃ a b, badF tb a b = 0 ∧ ∀ (v : Site), 1536 + min (8 * (w.1 - v.1)) (168 * (w.1 - v.1)) ≤ 1536 + min (8 * w.1) (168 * w.1) - ↑a * v.1 - ↑b * v.2 + 129 * v.2
    · subst tb; by_cases 0 ≤ w.1; use 8, 129; swap; use 168, 129; /-> l : 2 < 3;  B : 2 < 2 → badF 2 0 129 + badF 2 177 129 + badF 2 106 0 + badF 2 39 327 = 0;  h✝ : ¬0 ≤ w.1  ⊢ badF 2 168 129 = 0 ∧ ∀ (v : Site), … ≤ 1536 + min (8 * w.1) (168 * w.1) - ↑168 * v.1 - ↑129 * v.2 + 129 * v.2 -/ all_goals exact ⟨by omega, by omega⟩
    --> h✝ : ¬tb = 2
    --> ⊢ ∃ a b, badF tb a b = 0 ∧ ∀ (v : Site), ↑(htop tb) - 524288 + min (min 0 (177 * (w.1 - v.1))) (min (106 * (w.1 - v.1) - 129 * (w.2 - v.2)) (39 * (w.1 - v.1) + 198 * (w.2 - v.2))) ≤ ↑(htop tb) - 524288 + min (min 0 (177 * w.1)) (min (106 * w.1 - 129 * w.2) (39 * w.1 + 198 * w.2)) - ↑a * v.1 - ↑b * v.2 + 129 * v.2
    generalize h : min (min 0 (177 * w.1)) _ = m
    --> m : ℤ;  h : min (min 0 (177 * w.1)) (min (106 * w.1 - 129 * w.2) (39 * w.1 + 198 * w.2)) = m
    --> ⊢ ∃ a b, badF tb a b = 0 ∧ ∀ (v : Site), … ≤ ↑(htop tb) - 524288 + m - ↑a * v.1 - ↑b * v.2 + 129 * v.2
    obtain h | h | h | h : m = 0 ∨ m = 177 * w.1 ∨ m = 106 * w.1 - 129 * w.2 ∨ m = 39 * w.1 + 198 * w.2 := by omega
    use 0, 129; rotate_left; use 177, 129; rotate_left; use 106, 0; rotate_left; use 39, 327
    --> ⊢ badF tb 39 327 = 0 ∧ ∀ (v : Site), … ≤ ↑(htop tb) - 524288 + m - ↑39 * v.1 - ↑327 * v.2 + 129 * v.2
    all_goals exact ⟨by omega, by omega⟩
  rw [badF_eq] at h
  --> h : (let f := fun z => 524288 + (a + b) * 32768 + 129 * (proj tb z % 65536) - (a * (z / 65536) + b * (proj tb z % 65536) + 4227072); badavg (if tb = 2 then 522752 else 0) 524288 f) = 0
  refine ((avg_spec h).mul (bp_pos (fz tb w)).le).mono (fun j => ?_) ?_
  --> j : ℕ
  --> ⊢ bp (fz tb (w - pj tb (jd j))) ≤ bp (fz tb w) * bp (↑(524288 + (a + b) * 32768 + 129 * (proj tb (cd (jd j)) % 65536) - (a * (cd (jd j) / 65536) + b * (proj tb (cd (jd j)) % 65536) + 4227072)) - 524288)
  · grw [e, ← bp_add, proj_spec (jd_bd j), cast_tsub, ← le_max_right]; apply bp_le
    --> ⊢ fz tb w - ↑a * (pj tb (jd j)).1 - ↑b * (pj tb (jd j)).2 + 129 * (pj tb (jd j)).2 ≤ fz tb w + (↑(524288 + (a + b) * 32768 + 129 * (cd (pj tb (jd j)) % 65536)) - ↑(a * (cd (jd j) / 65536) + b * (cd (pj tb (jd j)) % 65536) + 4227072) - 524288)
    simp only [Nat.cast_add, Nat.cast_mul, (jd_bd j).lev, ((jd_bd j).pj tb).lat]; dsimp only [pj]; push_cast; /-> ⊢ ((fz tb w - ↑a * (jd j).1 - ↑b * if tb = 1 then (jd j).2 else 0) + 129 * if tb = 1 then (jd j).2 else 0) ≤ fz tb w + (524288 + (↑a + ↑b) * 32768 + 129 * ((if tb = 1 then (jd j).2 else 0) + 32768) - (↑a * ((jd j).1 + 32768) + ↑b * ((if tb = 1 then (jd j).2 else 0) + 32768) + 4227072) - 524288) -/ linarith only
  --> ⊢ bp (fz tb w) * (bp (↑524288 - 524288) - if (if tb = 2 then 522752 else 0) = 0 then 0 else bp (↑(if tb = 2 then 522752 else 0) - 524288)) ≤ bp (fz tb w) - hsrc tb w
  rw [mul_sub, hsrc]; split; swap; /-> h✝ : ¬tb = 2  ⊢ (bp (fz tb w) * bp (↑524288 - 524288) - bp (fz tb w) * if 0 = 0 then 0 else bp (↑0 - 524288)) ≤ bp (fz tb w) - 0 -/ simp
  --> h✝ : tb = 2
  --> ⊢ (bp (fz tb w) * bp (↑524288 - 524288) - bp (fz tb w) * if 522752 = 0 then 0 else bp (↑522752 - 524288)) ≤ bp (fz tb w) - bp (177 * min 0 w.1)
  simp [← bp_add, -tsub_le_iff_right]; gcongr 2; rw [fz]; /-> ⊢ 177 * min 0 w.1 ≤ (if tb = 2 then 1536 + min (8 * w.1) (168 * w.1) else ↑(htop tb) - 524288 + min (min 0 (177 * w.1)) (min (106 * w.1 - 129 * w.2) (39 * w.1 + 198 * w.2))) + -1536 -/ omega

theorem badh_ok (l : tb < 3) (w : Hw 12 (pj tb u)) : badh tb (cd (pj tb u)) = 0 := by
  dsimp only [Hw, pj] at w
  --> w : -768 - 12 ≤ u.1 ∧ u.1 < 1408 + 12 ∧ (-768 - 12 ≤ if tb = 1 then u.2 else 0) ∧ (if tb = 1 then u.2 else 0) < 1408 + 12
  convert a_h tb l (u.1 + 780).toNat (by omega) (if tb = 1 then (u.2 + 780).toNat else 0) (by split <;> omega) using 2
  --> ⊢ cd (pj tb u) = proj tb ((31988 + (u.1 + 780).toNat) * 65536 + (31988 + if tb = 1 then (u.2 + 780).toNat else 0))
  rw [proj_eq, pj]; /-> ⊢ cd (u.1, if tb = 1 then u.2 else 0) = if tb = 1 then (31988 + (u.1 + 780).toNat) * 65536 + … else ((31988 + (u.1 + 780).toNat) * 65536 + (31988 + if tb = 1 then (u.2 + 780).toNat else 0)) / 65536 * 65536 + 32768 -/ split <;> site
theorem fz_low (l : tb < 3) (w : Hw 12 u) : 0 ≤ B₀ + fz tb u := by have := a_top tb; unfold Hw at w; rw [fz]; /-> w : -768 - 12 ≤ u.1 ∧ u.1 < 1408 + 12 ∧ -768 - 12 ≤ u.2 ∧ u.2 < 1408 + 12;  this : tb < 2 → 524288 ≤ htop tb ∧ htop tb ≤ 524488 ∧ hf tb 2147516416 = htop tb  ⊢ 0 ≤ 524288 + if tb = 2 then 1536 + min (8 * u.1) (168 * u.1) else ↑(htop tb) - 524288 + min (min 0 (177 * u.1)) (min (106 * u.1 - 129 * u.2) (39 * u.1 + 198 * u.2)) -/ omega
theorem Hw.more (w : Hw 0 u) : Hw 12 u := by unfold Hw at *; /-> w : -768 - 0 ≤ u.1 ∧ u.1 < 1408 + 0 ∧ -768 - 0 ≤ u.2 ∧ u.2 < 1408 + 0  ⊢ -768 - 12 ≤ u.1 ∧ u.1 < 1408 + 12 ∧ -768 - 12 ≤ u.2 ∧ u.2 < 1408 + 12 -/ omega

theorem Hz_fz (l : tb < 3) (u) : Hz tb u ≤ fz tb (pj tb u) := by
  rw [Hz]; split_ifs with w; swap; /-> w : ¬Hw 0 (pj tb u)  ⊢ fz tb (pj tb u) ≤ fz tb (pj tb u) -/ rfl
  --> w : Hw 0 (pj tb u)  ⊢ ↑(hf tb (cd (pj tb u))) - 524288 ≤ fz tb (pj tb u)
  have h := badh_ok l w.more
  --> h : badh tb (cd (pj tb u)) = 0
  rw [badh_eq] at h; dsimp only at h
  have := forms_spec (tb := tb) w.bd.mono; have := fz_low l w.more
  --> this✝ : ↑(forms tb (htop tb) (cd (pj tb u) / 65536) (cd (pj tb u) % 65536)) = max 0 (524288 + fz tb (pj tb u))
  --> this : 0 ≤ 524288 + fz tb (pj tb u)
  rw [inwin_spec w.bd.mono, if_neg (by simpa), Nat.add_eq_zero_iff, Nat.add_eq_zero_iff] at h; replace h := h.1.1; /-> h : hf tb (cd (pj tb u)) - forms tb (htop tb) (cd (pj tb u) / 65536) (cd (pj tb u) % 65536) = 0 -/ omega
theorem Hz_le (l : tb < 3) (w : Hw 0 (pj tb u)) (e) : Hz tb (u - jd e) ≤ hf tb (cd (pj tb u) + OO - proj tb (cd (jd e))) - B₀ := by
  have b := (jd_bd e).pj tb
  --> b : Bd 9 (pj tb (jd e))
  rw [proj_spec (jd_bd e), w.bd.csub b, ← pj_sub, Hz]; split_ifs with n; /-> n : Hw 0 (pj tb (u - jd e))  ⊢ ↑(hf tb (cd (pj tb (u - jd e)))) - 524288 ≤ ↑(hf tb (cd (pj tb (u - jd e)))) - 524288 -/ rfl
  --> n : ¬Hw 0 (pj tb (u - jd e))  ⊢ fz tb (pj tb (u - jd e)) ≤ ↑(hf tb (cd (pj tb (u - jd e)))) - 524288
  replace w : Hw 12 (pj tb (u - jd e)) := by rw [pj_sub]; unfold Hw at w ⊢; /-> w : -768 - 0 ≤ (pj tb u).1 ∧ (pj tb u).1 < 1408 + 0 ∧ -768 - 0 ≤ (pj tb u).2 ∧ (pj tb u).2 < 1408 + 0  ⊢ -768 - 12 ≤ (pj tb u - pj tb (jd e)).1 ∧ (pj tb u - pj tb (jd e)).1 < 1408 + 12 ∧ -768 - 12 ≤ (pj tb u - pj tb (jd e)).2 ∧ (pj tb u - pj tb (jd e)).2 < 1408 + 12 -/ site b
  have h := badh_ok l w; have := forms_spec (tb := tb) w.bd.mono
  --> h : badh tb (cd (pj tb (u - jd e))) = 0
  --> this : ↑(forms tb (htop tb) (cd (pj tb (u - jd e)) / 65536) (cd (pj tb (u - jd e)) % 65536)) = max 0 (524288 + fz tb (pj tb (u - jd e)))
  simp only [badh_eq, inwin_spec w.bd.mono, n, if_false, if_true] at h; /-> h : forms tb (htop tb) (cd (pj tb (u - jd e)) / 65536) (cd (pj tb (u - jd e)) % 65536) - hf tb (cd (pj tb (u - jd e))) = 0 -/ omega
theorem Hz_hg (b : Bd 20000 u) : Hz tb u ≤ hg tb (cd (pj tb u)) - B₀ := by
  rw [Hz, hg_eq, inwin_spec (b.pj _)]; split; rfl; rw [if_neg zero_ne_one, forms_spec (b.pj _)]; /-> h✝ : ¬Hw 0 (pj tb u)  ⊢ fz tb (pj tb u) ≤ max 0 (524288 + fz tb (pj tb u)) - 524288 -/ omega
theorem Hz_top (l : tb < 2) (u) : Hz tb u ≤ htop tb - B₀ := by grw [Hz_fz (by omega), fz]; /-> ⊢ (if tb = 2 then 1536 + min (8 * (pj tb u).1) (168 * (pj tb u).1) else ↑(htop tb) - 524288 + min (min 0 (177 * (pj tb u).1)) (min (106 * (pj tb u).1 - 129 * (pj tb u).2) (39 * (pj tb u).1 + 198 * (pj tb u).2))) ≤ ↑(htop tb) - 524288 -/ omega
theorem Hz_zero : Hz 1 0 = htop 1 - B₀ := by simp [Hz, Hw, cd_zero, a_top 1]

theorem Hz_row (l : tb < 3) (w : Hw 0 (pj tb u)) (k : e < 96) : bp (Hz tb (u - jd e)) ≤ jv (hrow tb (cd (pj tb u))) e := by
  have h := badh_ok l w.more
  --> h : badh tb (cd (pj tb u)) = 0
  simp [badh_eq, inwin_spec w.bd.mono, w] at h
  grw [← jump_spec h.2 k, Hz_le l w]
theorem Hz_super (l : tb < 3) (u) : Super (fun e => bp (Hz tb (u - jd e))) (bp (Hz tb u) - hsrc tb (pj tb u)) := by
  by_cases c : fz tb (pj tb u) ≤ Hz tb u ∧ pj tb u ≠ 0
  --> c : fz tb (pj tb u) ≤ Hz tb u ∧ pj tb u ≠ 0
  · exact (fz_super l c.2).mono (fun e => bp_le (Hz_fz l _)) (by grw [c.1])
  --> c : ¬(fz tb (pj tb u) ≤ Hz tb u ∧ pj tb u ≠ 0)
  have w : Hw 0 (pj tb u) := by by_contra w; /-> w : ¬Hw 0 (pj tb u)  ⊢ False -/ exact c ⟨by simp [Hz, w], fun z => by simp [z, Hw] at w⟩
  have h := badh_ok l w.more
  --> h : badh tb (cd (pj tb u)) = 0
  simp only [badh_eq, inwin_spec w.bd.mono, w, if_true, one_ne_zero, if_false, Nat.add_eq_zero_iff, Ne, w.bd.inj0] at h
  rw [Hz, if_pos w] at c ⊢
  --> c : ¬(fz tb (pj tb u) ≤ ↑(hf tb (cd (pj tb u))) - 524288 ∧ pj tb u ≠ 0)
  --> ⊢ Super (fun e => bp (Hz tb (u - jd e))) (bp (↑(hf tb (cd (pj tb u))) - 524288) - hsrc tb (pj tb u))
  rw [if_neg fun e => c ⟨by rw [e.1, forms_spec w.bd.mono]; omega, e.2⟩] at h
  --> h : (hf tb (cd (pj tb u)) - forms tb (htop tb) (cd (pj tb u) / 65536) (cd (pj tb u) % 65536) = 0 ∧ (badavg (if tb = 2 then 524288 - 177 * (32768 - cd (pj tb u) / 65536) else if pj tb u = 0 then 524288 else 0) (hf tb (cd (pj tb u))) fun z => hf tb (cd (pj tb u) + 2147516416 - proj tb z)) = 0) ∧ (badjump (hrow tb (cd (pj tb u))) fun z => hf tb (cd (pj tb u) + 2147516416 - proj tb z)) = 0
  refine (avg_spec h.1.2).mono (fun e => bp_le (Hz_le l w e)) (sub_le_sub_left ?_ _)
  --> ⊢ hsrc tb (pj tb u) ≤ if (if tb = 2 then 524288 - 177 * (32768 - cd (pj tb u) / 65536) else if pj tb u = 0 then 524288 else 0) = 0 then 0 else bp (↑(if tb = 2 then 524288 - 177 * (32768 - cd (pj tb u) / 65536) else if pj tb u = 0 then 524288 else 0) - 524288)
  clear h c; rw [hsrc]; split; swap; /-> h✝ : ¬tb = 2  ⊢ (if pj tb u = 0 then 1 else 0) ≤ if (if pj tb u = 0 then 524288 else 0) = 0 then 0 else bp (↑(if pj tb u = 0 then 524288 else 0) - 524288) -/ split <;> simp
  --> h✝ : tb = 2  ⊢ bp (177 * min 0 (pj tb u).1) ≤ if … = 0 then 0 else bp (↑(524288 - …) - 524288)
  have := w.bd.lev; have := w.1; rw [if_neg (by omega)]; /-> this✝ : ↑(cd (pj tb u) / 65536) = (pj tb u).1 + 32768;  this : -768 - 0 ≤ (pj tb u).1  ⊢ bp (177 * min 0 (pj tb u).1) ≤ bp (↑(524288 - 177 * (32768 - cd (pj tb u) / 65536)) - 524288) -/ exact bp_le (by omega)

theorem Hz_super' (l : tb < 3) (o u x) : Super (fun e => bp o * bp (Hz tb (u - (x + jd e)))) (bp o * bp (Hz tb (u - x))) :=
  .mul ((Hz_super l _).mono (fun e => by rw [sub_sub]) (sub_le_self _ (by unfold hsrc; positivity))) (bp_pos o).le
theorem HH_super (u) {r} (h : 0 ≤ r := by positivity) : Super (fun e => HH (x + jd e) u * r) (HH x u * r) := by
  simpa only [mul_comm r] using (Hz_super' (by omega) ..).mul h
theorem kind_spec (job) : kind job = 1 ∧ job % 2 = 1 ∨ job % 2 = 0 ∧ (kind job = 2 ∧ job < 8 ∨ kind job = 0 ∧ ¬ job < 8) := by rw [kind_eq]; /-> ⊢ (if job % 2 = 1 then 1 else if job < 8 then 2 else 0) = 1 ∧ job % 2 = 1 ∨ job % 2 = 0 ∧ ((if job % 2 = 1 then 1 else if job < 8 then 2 else 0) = 2 ∧ job < 8 ∨ (if job % 2 = 1 then 1 else if job < 8 then 2 else 0) = 0 ∧ ¬job < 8) -/ split_ifs <;> omega
theorem kind_lt (job) : kind job < 3 := by have := kind_spec job; /-> this : kind job = 1 ∧ job % 2 = 1 ∨ job % 2 = 0 ∧ (kind job = 2 ∧ job < 8 ∨ kind job = 0 ∧ ¬job < 8) -/ omega

theorem P0_super {T} (g : Pays job G) (h : job < 8 → dp T ≤ p ∧ (w.1 = -p ∨ w ∈ T)) :
    Super (fun e => P0 job y p w (s.nx e).x) (P0 job y p w s.x - |endF job y G T s|) := by
  refine ((Hz_super (kind_lt job) (_ - s.x)).mul (bp_pos _).le).mono (fun e => by rw [sub_sub]; rfl) ?_
  --> ⊢ bp (pd job p (if kind job = 2 then 0 else y.1 + w.1)) * (bp (Hz (kind job) ((if kind job = 2 then -w else y) - s.x)) - hsrc (kind job) (pj (kind job) ((if kind job = 2 then -w else y) - s.x))) ≤ P0 job y p w s.x - |endF job y G T s|
  rw [mul_sub, endF]; apply sub_le_sub_left; split; swap; rw [abs_zero, hsrc]; /-> h✝ : ¬(y = pt job s.x ∧ Ind job T s)  ⊢ 0 ≤ … * if kind job = 2 then bp (177 * min 0 ….1) else if pj (kind job) ((if kind job = 2 then -w else y) - s.x) = 0 then 1 else 0 -/ positivity
  --> h✝ : y = pt job s.x ∧ Ind job T s  ⊢ |G T s| ≤ … * …
  obtain ⟨rfl, i⟩ := ‹_ ∧ _›
  --> i : Ind job T s;  h✝ : pt job s.x = pt job s.x ∧ Ind job T s
  --> ⊢ |G T s| ≤ bp (pd job p (if kind job = 2 then 0 else (pt job s.x).1 + w.1)) * hsrc (kind job) (pj (kind job) ((if kind job = 2 then -w else pt job s.x) - s.x))
  grw [g i h]; obtain k | ⟨j, k | k⟩ := kind_spec job <;> simp [pt, hsrc, pj, ← bp_add, *]
  --> j : job % 2 = 0;  k : kind job = 2 ∧ job < 8
  --> ⊢ bp (pd job p (s.x.1 + w.1)) ≤ bp (pd job p 0 + 177 * min 0 (-w.1 - s.x.1))
  apply bp_le; unfold pd; /-> ⊢ (↑(pbase job p) - 524288 - if job < 8 then 177 * max 0 (s.x.1 + w.1) else 0) ≤ (↑(pbase job p) - 524288 - if job < 8 then 177 * max 0 0 else 0) + 177 * min 0 (-w.1 - s.x.1) -/ omega

theorem mass0 (g : Pays job G) (d : Dp job S y p s) : Ub F job S G y s (P0 job y p (-p, 0) s.x) :=
  stopping _ (P0 job y p (-p, 0) ·.x) d fun _ d => .inr ⟨d.nx, P0_super g fun l => ⟨d l, .inl rfl⟩⟩

theorem mass1 (g : Pays job G) (d : Dp job S y p s) (m : fr job y z ∈ S) (a : s.η z = 0) : Ub F job S G y s (P1 job y p z s.x) := by
  refine stopping (fun s => Dp job S y p s ∧ s.η z = 0) (P1 job y p z ·.x) ⟨d, a⟩ fun s ⟨d, a⟩ => (eq_or_ne z s.x).imp
    (fun e => (mass0 g d).mono (by simp [e, P1, HH_self]; positivity)) fun n => ⟨by simp [d.nx, n, a], ?_⟩
  --> d✝ : Dp job S y p s✝;  a✝ : s✝.η z = 0;  x✝ : Dp job S y p s ∧ s.η z = 0;  n : z ≠ s.x
  --> ⊢ Super (fun e => P1 job y p z (s.nx e).x) (P1 job y p z s.x - |endF job y G (cls (s.η ∘ ph job y) S) s|)
  simp only [P1, add_sub_right_comm]; refine .add ?_ (HH_super z)
  --> ⊢ Super (fun e => if job < 8 then P0 job y p (fr job y z) (s.nx e).x else 0) ((if job < 8 then P0 job y p (fr job y z) s.x else 0) - …)
  split_ifs with l; /-> l : job < 8  ⊢ Super (fun e => P0 job y p (fr job y z) (s.nx e).x) (P0 job y p (fr job y z) s.x - …) -/ exact P0_super g fun l => ⟨d l, .inr (mem_fr.2 ⟨m, a⟩)⟩
  --> l : ¬job < 8  ⊢ Super (fun e => 0) (0 - |endF job y G (cls (s.η ∘ ph job y) S) s|)
  simp [blk_mem l m s a, Super.const]

theorem massH (g : Pays job G) (d : Dp job S y p s) (m : Blk job S G y u) (a : s.η u = 0) : Ub F job S G y s (HH s.x u * P0 job y p (-p, 0) u) :=
  stopping (fun s => Dp job S y p s ∧ s.η u = 0) (HH ·.x u * P0 job y p (-p, 0) u) ⟨d, a⟩ fun s ⟨d, a⟩ => (eq_or_ne u s.x).imp
    (fun e => (mass0 g d).mono (by simp [e, HH_self])) fun n => ⟨by simp [d.nx, n, a], by rw [m s a, abs_zero, sub_zero]; /-> ⊢ Super (fun e => HH (s.nx e).x u * P0 job y p (-↑p, 0) u) (HH s.x u * P0 job y p (-↑p, 0) u) -/ exact HH_super u⟩

theorem mass2 (g : Pays job G) (d : Dp job S y p s) (k : fr job y z ∈ S) (b : s.η z = 0) (m : Blk job S G y u) (a : s.η u = 0) :
    Ub F job S G y s (HH s.x u * P1 job y p z u + HH s.x z * (HH z u * P0 job y p (-p, 0) u)) := by
  refine stopping (fun s => Dp job S y p s ∧ s.η u = 0 ∧ s.η z = 0) (fun s => HH s.x u * _ + HH s.x z * _) ⟨d, a, b⟩ fun s ⟨d, a, b⟩ => ?_
  --> d✝ : Dp job S y p s✝;  b✝ : s✝.η z = 0;  a✝ : s✝.η u = 0;  x✝ : Dp job S y p s ∧ s.η u = 0 ∧ s.η z = 0
  --> ⊢ … ∨ (∀ (e : ℕ), Dp job S y p (s.nx e) ∧ (s.nx e).η u = 0 ∧ (s.nx e).η z = 0) ∧ Super (fun e => HH (s.nx e).x u * P1 job y p z u + HH (s.nx e).x z * (HH z u * P0 job y p (-↑p, 0) u)) (HH s.x u * P1 job y p z u + HH s.x z * (HH z u * P0 job y p (-↑p, 0) u) - |endF job y G (cls (s.η ∘ ph job y) S) s|)
  by_cases n : u = s.x; /-> n : u = s.x -/ exact .inl ((mass1 g d k b).mono (by simp [n, HH_self]; /-> ⊢ 0 ≤ HH s.x z * (HH z s.x * P0 job y p (-↑p, 0) s.x) -/ positivity))
  --> n : ¬u = s.x
  by_cases o : z = s.x; /-> o : z = s.x -/ exact .inl ((massH g d m a).mono (by simp [o, HH_self]; /-> ⊢ 0 ≤ HH s.x u * P1 job y p s.x u -/ positivity))
  --> o : ¬z = s.x
  exact .inr ⟨by simp [d.nx, n, a, o, b], by rw [m s a, abs_zero, sub_zero]; /-> ⊢ Super … (HH s.x u * P1 job y p z u + …) -/ exact .add (HH_super u) (HH_super z)⟩

theorem cz_step {R} (i : s.Inv R) {u : ℕ} (h : u = min (s.x.1 + 10 - s.c).toNat 19) (e) : cz (s.mv e) ≤ cz s + (cutf u (cd (jd e) / P16) - B₀) := by
  have := i.a; have := jd_le e; have := (jd_bd e).lev
  --> this✝¹ : ↑R ≤ s.m ∧ ↑R < s.c ∧ s.x.1 ≤ s.m ∧ (s.x.1 < s.c → s.c = s.m + 1)
  --> this✝ : -9 ≤ (jd e).1 ∧ (jd e).1 ≤ 8 ∧ -4 ≤ (jd e).2 ∧ (jd e).2 ≤ 4
  --> this : ↑(cd (jd e) / 65536) = (jd e).1 + 32768
  generalize cd _ / P16 = l at *
  --> l : ℕ;  this : ↑l = (jd e).1 + 32768  ⊢ cz (s.mv e) ≤ cz s + (↑(cutf u l) - 524288)
  rw [cz, cz, St.mv_c, St.mv_m, St.mv_x, Prod.fst_add, cutf_eq]; simp only [Nat.cast_ite]; omega

theorem cut_super {R} (i : s.Inv R) (o) : Super (fun e => bp (o + cz (s.mv e))) (bp (o + cz s)) := by
  have h := a_K (min (s.x.1 + 10 - s.c).toNat 19) (by omega)
  --> h : badK (min (s.x.1 + 10 - s.c).toNat 19) = 0
  simp only [badK_eq, Nat.add_eq_zero_iff] at h
  --> h : (badavg 0 524288 fun z => cutf (min (s.x.1 + 10 - s.c).toNat 19) (z / 65536)) = 0 ∧ (badjump (krow (min (s.x.1 + 10 - s.c).toNat 19)) fun z => cutf (min (s.x.1 + 10 - s.c).toNat 19) (z / 65536)) = 0
  exact ((avg_spec h.1).mul (bp_pos (o + cz s)).le).mono (fun e => by grw [cz_step i rfl, ← bp_add, add_assoc]) (by simp)

theorem mass_cut {R} (g : Pays job G) (j : 8 ≤ job) (i : s.Inv R) (c : s.c + span2 job 1 ≤ y.1 ∨ s.x.1 ≤ s.c) :
    Ub F job S G y s (bp (cb job y.1 + cz s)) := by
  refine stopping (fun s => s.Inv R ∧ (s.c + span2 job 1 ≤ y.1 ∨ s.x.1 ≤ s.c)) (fun s => bp (_ + cz s)) ⟨i, c⟩ ?_
  --> ⊢ ∀ (s : St), St.Inv R s ∧ (s.c + ↑(span2 job 1) ≤ y.1 ∨ s.x.1 ≤ s.c) → … ∨ (∀ (e : ℕ), St.Inv R (s.nx e) ∧ ((s.nx e).c + ↑(span2 job 1) ≤ y.1 ∨ (s.nx e).x.1 ≤ (s.nx e).c)) ∧ Super (fun e => bp (cb job y.1 + cz (s.nx e))) (bp (cb job y.1 + cz s) - |endF job y G (cls (s.η ∘ ph job y) S) s|)
  clear i c; intro s ⟨i, c⟩; have := i.a
  --> this : ↑R ≤ s.m ∧ ↑R < s.c ∧ s.x.1 ≤ s.m ∧ (s.x.1 < s.c → s.c = s.m + 1)
  have k : kind job = job % 2 ∧ job % 2 ≠ 2 := by have := kind_spec job; omega
  by_cases l : s.c + span2 job 1 ≤ y.1
  --> l : s.c + ↑(span2 job 1) ≤ y.1
  · refine .inr ⟨fun e => ⟨i.nx e, by dsimp; split_ifs <;> omega⟩, ?_⟩
    --> ⊢ Super (fun e => bp (cb job y.1 + cz (s.nx e))) (bp (cb job y.1 + cz s) - |endF job y G (cls (s.η ∘ ph job y) S) s|)
    rw [endF, if_neg (by rintro ⟨rfl, h⟩; rw [pt, if_neg (by omega), pj] at l; rw [Ind] at h; split at h <;> omega), abs_zero, sub_zero]; /-> ⊢ Super (fun e => bp (cb job y.1 + cz (s.nx e))) (bp (cb job y.1 + cz s)) -/ exact cut_super i _
  --> l : ¬s.c + ↑(span2 job 1) ≤ y.1
  refine .inl ((mass0 (p := 0) g fun _ => by omega).mono ?_)
  --> ⊢ P0 job y 0 (-↑0, 0) s.x ≤ bp (cb job y.1 + cz s)
  grw [P0, k.1, Hz_top (by omega), ← bp_add, pd, cb, cz]; /-> ⊢ bp ((↑(pbase job 0) - 524288 - if job < 8 then 177 * max 0 (if job % 2 = 2 then 0 else y.1 + (-↑0, 0).1) else 0) + (↑(htop (job % 2)) - 524288)) ≤ bp (↑(pbase job 0) - 524288 + (↑(htop (job % 2)) - 524288) + 57 * (↑(span2 job 1) - y.1) + (57 * s.m + 108 - if s.x.1 < s.c then 0 else 165 + 115 * (s.x.1 - s.c))) -/ exact bp_le (by omega)

theorem pbase_far (h : 8 ≤ job) (p) : pbase job p = pbase job 0 := by simp [pbase_eq, wgt_eq, h.not_gt]

theorem pay_bound (job) : Pays job (Pay job) := by
  intro T s p w i h
  --> T : FS;  s : St;  p : ℕ;  w : Site;  i : Ind job T s;  h : job < 8 → dp T ≤ p ∧ (w.1 = -↑p ∨ w ∈ T)
  --> ⊢ |Pay job T s| ≤ bp (pd job p (s.x.1 + w.1))
  apply payR_le
  --> ⊢ -248 - (↑(wgt (twin job) (dp (rf (-s.x) T))) - ↑(wgt job (dp T))) ≤ pd job p (s.x.1 + w.1)
  simp only [pd, pbase_eq, wgt_eq, Nat.cast_add, cast_tsub, Nat.cast_ite]
  --> ⊢ -248 - ((↑(sch (twin job)) + if twin job < 8 then ↑(177 * dp (rf (-s.x) T)) else ↑0) - (↑(sch job) + if job < 8 then ↑(177 * dp T) else ↑0)) ≤ max 0 (↑524040 + (↑(sch job) + if job < 8 then ↑(177 * p) else ↑0) - ↑(sch (twin job))) - 524288 - if job < 8 then 177 * max 0 (s.x.1 + w.1) else 0
  by_cases l : job < 8; swap; /-> l : ¬job < 8 -/ omega
  --> l : job < 8
  rw [if_pos (show twin job < 8 by rw [twin_eq]; /-> ⊢ job / 8 % 8 * 64 + job / 64 * 8 + job / 2 % 2 * 4 + job / 4 % 2 * 2 + 1 - job % 2 < 8 -/ interval_cases job <;> decide)]
  --> ⊢ -248 - (↑(sch (twin job)) + ↑(177 * dp (rf (-s.x) T)) - …) ≤ …
  obtain ⟨u, m⟩ := nonempty_of_ne_empty (s := T) fun e => by simp [Ind, e] at i; /-> e : T = ∅;  i : 8 ≤ job ∧ s.x.1 - ↑(span2 job 1) < s.c  ⊢ False -/ omega
  --> u : Site;  m : u ∈ T
  have a (u) (m : u ∈ T) : -u.1 ≤ dp T ∧ u.1 + s.x.1 ≤ dp (rf (-s.x) T) :=
    ⟨dp_le.1 le_rfl u m, by simpa using dp_le.1 (le_refl (dp (rf (-s.x) T))) (-s.x - u) (by simpa)⟩
  obtain ⟨_, _ | m⟩ := h l <;> have := a _ m <;> omega

/-- The bounds that hold for the sum over the paths that end at `y`, from a root of depth `p` with the element `z`. -/
structure Dom (job p : ℕ) (z : Site) (f : Site → ℝ) : Prop where
  zb : ZB z
  lt : job < 512 ∧ p ≤ 160
  sum : Summable f
  zero : ∀ y, pt job y ≠ y → f y = 0
  le : ∀ y, |f y| ≤ (if job < 8 then P0 job y p z 0 else 0) + HH z 0 * P0 job y p (-p, 0) (-z)
  cut : 8 ≤ job → ∀ y, |f y| ≤ bp (cb job y.1 + (57 * span2 job 0 + 108))

theorem vy_dom {a : ℝ} (g : Pays job G) (b : ZB z) (l : job < 512 ∧ p ≤ 160) (m : z ∈ S ∨ z = 0 ∧ p = 0) (d : job < 8 → dp S ≤ p) (h : |a| = 1) :
    Dom job p z (vy F a K job S G) := by
  have k {y q r} (s : Super q r) (l : ∀ e, Ub F job S G y ((start (span2 job 0)).mv e) (q e)) : |vy F a K job S G y| ≤ r :=
    s.abs (by norm_num [abs_div, h]) (l · K)
  have D {y R} (e) : Dp job S y p ((start R).mv e) := by simpa [Dp, start]
  refine ⟨b, l, vy_summable .., fun y h => vy_zero ?_, fun y => ?_, fun l y => ?_⟩
  --> y : Site;  h : pt job y ≠ y  ⊢ ∀ (x : Site), y ≠ pt job x
  · rintro x rfl; /-> x : Site;  h : pt job (pt job x) ≠ pt job x  ⊢ False -/ simp +contextual [pt, pj] at h
  swap; /-> l : 8 ≤ job;  y : Site  ⊢ |vy F a K job S G y| ≤ bp (cb job y.1 + (57 * ↑(span2 job 0) + 108)) -/ exact (k (cut_super (start_inv _) _) fun e => mass_cut g l ((start_inv _).mv e) (by dsimp [start]; omega)).trans (by simp [cz, start])
  --> y : Site
  --> ⊢ |vy F a K job S G y| ≤ (if job < 8 then P0 job y p z 0 else 0) + HH z 0 * P0 job y p (-↑p, 0) (-z)
  obtain m | ⟨rfl, rfl⟩ := m
  --> m : z ∈ S
  · have E : fr job y (ph job y z) = z := (ph_eq.1 rfl).symm
    refine (k (r := P1 job y p (ph job y z) 0) (.add ?_ (HH_super _)) fun e => mass1 g (D e) (E.symm ▸ m) rfl).trans_eq ?_
    --> ⊢ Super (fun e => if job < 8 then P0 job y p (fr job y (ph job y z)) ((start (span2 job 0)).mv e).x else 0) (if job < 8 then P0 job y p (fr job y (ph job y z)) 0 else 0)
    · split; exact Hz_super' (kind_lt _) ..; /-> h✝ : ¬job < 8  ⊢ Super (fun e => 0) 0 -/ exact .const
    --> ⊢ P1 job y p (ph job y z) 0 = (if job < 8 then P0 job y p z 0 else 0) + HH z 0 * P0 job y p (-↑p, 0) (-z)
    rw [P1, E, ph]; congr 1; obtain k | k := kind_spec job <;> simp [k, HH, P0]; rw [add_comm z]; /-> k : kind job = 1 ∧ job % 2 = 1  ⊢ bp (-Hz 1 0) * bp (Hz 1 (y + z)) * (bp (pd job p (y.1 + -↑p)) * bp (Hz 1 (-z))) = bp (-Hz 1 0) * bp (Hz 1 (-z)) * (bp (pd job p (y.1 + -↑p)) * bp (Hz 1 (y + z))) -/ ring
  --> b : ZB 0;  l : job < 512 ∧ 0 ≤ 160;  d : job < 8 → dp S ≤ 0
  --> D : ∀ {y : Site} {R : ℕ} (e : ℕ), Dp job S y 0 ((start R).mv e)
  --> ⊢ |vy F a K job S G y| ≤ (if job < 8 then P0 job y 0 0 0 else 0) + HH 0 0 * P0 job y 0 (-↑0, 0) (-0)
  refine (k (Hz_super' (kind_lt _) ..) fun e => mass0 g (D e)).trans ?_
  --> ⊢ bp (pd job 0 (if kind job = 2 then 0 else y.1 + (-↑0, 0).1)) * bp (Hz (kind job) ((if kind job = 2 then -(-↑0, 0) else y) - (start (span2 job 0)).x)) ≤ …
  by_cases j : job < 8 <;> simp [HH_self, P0, start, Prod.mk_zero_zero, j] <;> positivity

theorem Dom.tail {f} (d : Dom job p z f) (k : kind job ≠ 2) :
    |∑' y, f y - ∑ l ∈ range 1024, ∑ s ∈ range 1408, f (cell l s)| ≤ bp (pbase job p - B₀ - 13312) := by
  obtain ⟨Y, e, m⟩ : ∃ Y : FS, ∑ l ∈ range 1024, ∑ s ∈ range 1408, f (cell l s) = ∑ y ∈ Y, f y ∧ ∀ l < 1024, ∀ s < 1408, cell l s ∈ Y := by
    generalize 1024 = A, 1408 = B
    --> A B : ℕ
    --> ⊢ ∃ Y, ∑ l ∈ range A, ∑ s ∈ range B, f (cell l s) = ∑ y ∈ Y, f y ∧ ∀ l < A, ∀ s < B, cell l s ∈ Y
    exact ⟨(range A ×ˢ range B).image fun p => cell p.1 p.2,
      by rw [sum_image fun a _ b _ => by simp [cell, Prod.ext_iff], sum_product], fun l a s b => mem_image.2 ⟨(l, s), by simp [a, b]⟩⟩
  have a := d.sum.hasSum.sub (hasSum_subtype_iff_indicator.1 (Y.hasSum f))
  --> a : HasSum (fun b => f b - (↑Y).indicator f b) (∑' (b : Site), f b - ∑ b ∈ Y, f b)
  obtain ⟨c, l, h⟩ := hasSum_bp
  --> c : ℝ;  l : c ≤ bp 5120;  h : HasSum (fun u => bp (-↑u.1.natAbs) * bp (-↑u.2.natAbs)) c
  rw [e]
  --> ⊢ |∑' (y : Site), f y - ∑ y ∈ Y, f y| ≤ bp (↑(pbase job p) - 524288 - 13312)
  refine (a.norm_le_of_bounded (((Equiv.addRight (289, 0)).hasSum_iff.2 h).mul_left (bp (pbase job p - B₀ - 18432))) fun y => ?_).trans ?_; swap
  --> ⊢ bp (↑(pbase job p) - 524288 - 18432) * c ≤ bp (↑(pbase job p) - 524288 - 13312)
  · grw [l, ← bp_add]; /-> ⊢ bp (↑(pbase job p) - 524288 - 18432 + 5120) ≤ bp (↑(pbase job p) - 524288 - 13312) -/ exact bp_le (by omega)
  --> y : Site
  --> ⊢ ‖f y - (↑Y).indicator f y‖ ≤ bp (↑(pbase job p) - 524288 - 18432) * ((fun u => bp (-↑u.1.natAbs) * bp (-↑u.2.natAbs)) ∘ ⇑(Equiv.addRight (289, 0))) y
  by_cases c : y ∈ Y; simp [c]; /-> l : c✝ ≤ bp 5120;  h : HasSum (fun u => bp (-↑u.1.natAbs) * bp (-↑u.2.natAbs)) c✝;  c : y ∈ Y  ⊢ 0 ≤ bp (↑(pbase job p) - 524288 - 18432) * (bp (-|y.1 + 289|) * bp (-|y.2|)) -/ positivity
  --> l : c✝ ≤ bp 5120;  h : HasSum (fun u => bp (-↑u.1.natAbs) * bp (-↑u.2.natAbs)) c✝;  c : y ∉ Y
  by_cases q : pt job y = y; swap; simp [c, d.zero y q]; /-> q : ¬pt job y = y  ⊢ 0 ≤ bp (↑(pbase job p) - 524288 - 18432) * (bp (-|y.1 + 289|) * bp (-|y.2|)) -/ positivity
  --> q : pt job y = y
  simp only [Set.indicator_of_notMem (mt mem_coe.1 c), sub_zero, Function.comp, Equiv.coe_addRight, ← bp_add, Real.norm_eq_abs, Prod.fst_add, Prod.snd_add]
  --> ⊢ |f y| ≤ bp (↑(pbase job p) - 524288 - 18432 + (-↑(y.1 + 289).natAbs + -↑(y.2 + 0).natAbs))
  have n : ¬ YB y := fun h => c <| by
    --> h : YB y  ⊢ y ∈ Y
    unfold YB at h; convert m (y.1 + 288).toNat (by omega) (y.2 + 400).toNat (by omega); rw [cell]; /-> h : -288 ≤ y.1 ∧ y.1 < 736 ∧ -400 ≤ y.2 ∧ y.2 < 1008  ⊢ y = (↑(y.1 + 288).toNat - 288, ↑(y.2 + 400).toNat - 400) -/ site
  have j : kind job = job % 2 := by have := kind_spec job; omega
  have t := (a_top _ (job.mod_lt two_pos)).2.1
  --> t : htop (job % 2) ≤ 524488
  have b := d.zb; have := d.lt
  --> b : ZB z;  this : job < 512 ∧ p ≤ 160
  by_cases w : 8 ≤ job ∧ 57 * 320 + 308 + 18432 + (y.1 + 289).natAbs + y.2.natAbs ≤ 57 * y.1
  --> w : 8 ≤ job ∧ 57 * 320 + 308 + 18432 + ↑(y.1 + 289).natAbs + ↑y.2.natAbs ≤ 57 * y.1
  · have := span_le d.lt.1 0; have := span_le d.lt.1 1
    --> this✝ : span2 job 0 ≤ 160;  this : span2 job 1 ≤ 160
    grw [d.cut w.1, cb, pbase_far w.1 p]; /-> ⊢ bp (↑(pbase job 0) - 524288 + (↑(htop (job % 2)) - 524288) + 57 * (↑(span2 job 1) - y.1) + (57 * ↑(span2 job 0) + 108)) ≤ bp (↑(pbase job 0) - 524288 - 18432 + …) -/ exact bp_le (by omega)
  --> w : ¬(8 ≤ job ∧ 57 * 320 + 308 + 18432 + ↑(y.1 + 289).natAbs + ↑y.2.natAbs ≤ 57 * y.1)
  have B (v x : Site) (l : -160 ≤ v.1) (b : ZB (-x)) : P0 job y p v x ≤ bp (pbase job p - B₀ - 18688 - (y.1 + 289).natAbs - y.2.natAbs) := by
    rw [pt, if_neg k, ← j] at q
    --> q : pj (kind job) y = y
    grw [P0, if_neg k, if_neg k, Hz_fz (kind_lt _), pj_sub, q, fz, if_neg k, j, t, ← bp_add, pd, pj]; apply bp_le
    --> ⊢ (↑(pbase job p) - 524288 - if job < 8 then 177 * max 0 (y.1 + v.1) else 0) + (↑524488 - 524288 + min (min 0 (177 * (y - (x.1, if job % 2 = 1 then x.2 else 0)).1)) (min (106 * (y - (x.1, if job % 2 = 1 then x.2 else 0)).1 - 129 * (y - (x.1, if job % 2 = 1 then x.2 else 0)).2) (39 * (y - (x.1, if job % 2 = 1 then x.2 else 0)).1 + 198 * (y - (x.1, if job % 2 = 1 then x.2 else 0)).2))) ≤ … - ↑y.2.natAbs
    clear * - l b n w; unfold ZB at b; unfold YB at n; /-> n : ¬(-288 ≤ y.1 ∧ y.1 < 736 ∧ -400 ≤ y.2 ∧ y.2 < 1008);  b : -160 ≤ (-x).1 ∧ (-x).1 ≤ 180 ∧ -100 ≤ (-x).2 ∧ (-x).2 ≤ 126 -/ site b
  have : HH z 0 ≤ 1 := by grw [HH, Hz_top one_lt_two (0 - z), Hz_zero, ← bp_add]; /-> ⊢ bp (-(↑(htop 1) - 524288) + (↑(htop 1) - 524288)) ≤ 1 -/ simp
  grw [d.le, this, ← bp_shift 1 (pbase job p - B₀ - 18688 - (y.1 + 289).natAbs - y.2.natAbs) (_ + _), B _ (-z) (by omega) (by simpa)]
  --> ⊢ (if job < 8 then P0 job y p z 0 else 0) + 1 * bp (↑(pbase job p) - 524288 - 18688 - ↑(y.1 + 289).natAbs - ↑y.2.natAbs) ≤ bp (↑(pbase job p) - 524288 - 18688 - ↑(y.1 + 289).natAbs - ↑y.2.natAbs) * 2 ^ 1
  split; linarith only [B z 0 b.1 (by simp [ZB])]; /-> h✝ : ¬job < 8  ⊢ 0 + 1 * bp (↑(pbase job p) - 524288 - 18688 - ↑(y.1 + 289).natAbs - ↑y.2.natAbs) ≤ bp (↑(pbase job p) - 524288 - 18688 - ↑(y.1 + 289).natAbs - ↑y.2.natAbs) * 2 ^ 1 -/ linarith only [bp_pos (pbase job p - B₀ - 18688 - (y.1 + 289).natAbs - y.2.natAbs)]

end W
end
end

section -- W.Step

/-! The simulated walk estimates the sum over paths, within its budget. -/
noncomputable section
set_option maxHeartbeats 300000
namespace W
open Finset Function Prog Eqs Chance

open scoped Classical

theorem le_sg {x y : ℝ} {sg : ℕ} (h : |x| ≤ y) : (-1) ^ sg * x ≤ y := le_of_abs_le (by simpa)
def nq (np e : ℕ) : ℕ := if e < 48 then np else 256 - np
def St.lk (s : St) (new e : ℕ) : St := ⟨s.x, s.m, s.c, if new = 2 then s.η else update s.η s.x (kd e)⟩
def UB (u : Site) : Prop := -448 ≤ u.1 ∧ u.1 < 916 ∧ -500 ≤ u.2 ∧ u.2 < 1134
theorem UB.bd {u} (h : UB u) : Bd 4200 u := by unfold UB at h; /-> h : -448 ≤ u.1 ∧ u.1 < 916 ∧ -500 ≤ u.2 ∧ u.2 < 1134 -/ site
theorem UB.win {u x} (h : UB u) (k : XB x) (tb) : Hw 0 (pj tb (u - x)) := by unfold UB XB Hw pj at *; /-> h : -448 ≤ u.1 ∧ u.1 < 916 ∧ -500 ≤ u.2 ∧ u.2 < 1134;  k : -256 ≤ x.1 ∧ x.1 < 256 ∧ -256 ≤ x.2 ∧ x.2 < 256  ⊢ -768 - 0 ≤ ((u - x).1, if tb = 1 then (u - x).2 else 0).1 ∧ ((u - x).1, if tb = 1 then (u - x).2 else 0).1 < 1408 + 0 ∧ -768 - 0 ≤ ((u - x).1, if tb = 1 then (u - x).2 else 0).2 ∧ ((u - x).1, if tb = 1 then (u - x).2 else 0).2 < 1408 + 0 -/ site
theorem av_nq {np : ℕ} (l : np ≤ 256) (x) : av (np / 256) (1 - np / 256) x = ∑ j ∈ range 96, nq np j * jq j / 2 ^ 24 * x j :=
  (av_def ..).trans (sum_congr rfl fun j _ => by rw [jp, nq]; /-> ⊢ (if j < 48 then ↑np / 256 else 1 - ↑np / 256) * (↑(jq j) / 65536) * x j = ↑(if j < 48 then np else 256 - np) * ↑(jq j) / 2 ^ 24 * x j -/ split <;> push_cast [l] <;> ring)

variable [Prog]

structure Dat (job : ℕ) (y : Site) (S : FS) (η : Kn) (h md a : ℕ) : Prop where
  cur : Cur (η ∘ ph job y) h md (cls (η ∘ ph job y) S)
  val : amp (η ∘ ph job y) (rr job) (cls (η ∘ ph job y) S) = a - OFF
def Seen (job : ℕ) (y : Site) (S : FS) (s : St) (h md ap an new np : ℕ) : Prop := ∀ e, nq np e ≠ 0 →
  Dat job y S (s.lk new e).η h (if md = 4 then sc (kd e) else md) (if e < 48 then ap else an) ∧
  (new = 2 ∨ new = 0 ∧ s.η s.x = kd e ∨ new = 1 ∧ s.η s.x = 0)
def Mk (job : ℕ) (y : Site) (S : FS) (s : St) (n : ℕ) : Prop :=
  n = 0 ∨ n = 1 ∧ 8 ≤ job ∧ s.c + span2 job 1 ≤ y.1 ∨ ∃ z, n = cd z ∧ UB z ∧ s.η z = 0 ∧ fr job y z ∈ S
def Sec (job : ℕ) (y : Site) (S : FS) (s : St) (n : ℕ) : Prop := ¬ 1 < n ∨ ∃ z, n = cd z ∧ UB z ∧ s.η z = 0 ∧ Blk job S (Pay job) y z
def Jumps (k b np : ℕ) (x : ℕ → ℝ) (F : ℕ → ℕ → ℕ → ℕ → Draw → ℕ → ℕ → ℕ) : Prop := ∀ w w2 g tot B,
  Rest 96 (g % 2048) (b + 4096) tot (fun j => jsafe np w w2 j + jmore np g j) (fun j => nq np j * (bit w j + bit w2 j))
    (fun j => k * (nq np j * (jw j / P32))) x B (F w w2 g tot)
abbrev VV (job : ℕ) (y : Site) (S : FS) (sg K : ℕ) (s : St) : ℝ := (-1) ^ sg * vl (rr job) K job S (Pay job) y s

variable [Eqs] {job h md a m c k b p e n R K sg np : ℕ} {x y z w : Site} {S : FS} {s : St}

theorem Cur.ne4 {η} (C : Cur η h md S) : md ≠ 4 := by have := sc_lt (η 0); rw [C.3]; /-> this : sc (η 0) < 4 ∧ sc (η 0) ≠ 1  ⊢ (if 0 ∈ S then 1 else sc (η 0)) ≠ 4 -/ split <;> omega

theorem both_succ (p q w j) : both p q w (j + 1) = both p q w j + (if j < 48 then p else q) * bit w j := by
  have M : Monotone (mass w) := monotone_nat_of_le_succ (by simp [mass_succ])
  rw [both_eq, both_eq]; split_ifs with l
  --> l : j < 48
  --> ⊢ p * mass w (min (j + 1) 48) + q * (mass w (j + 1) - mass w 48) = p * mass w (min j 48) + q * (mass w j - mass w 48) + p * bit w j
  · rw [min_eq_left l, min_eq_left l.le, Nat.sub_eq_zero_of_le (M l), Nat.sub_eq_zero_of_le (M l.le), mass_succ]; /-> ⊢ p * (mass w j + bit w j) + q * 0 = p * mass w j + q * 0 + p * bit w j -/ ring
  --> l : ¬j < 48
  --> ⊢ p * mass w (min (j + 1) 48) + q * (mass w (j + 1) - mass w 48) = p * mass w (min j 48) + q * (mass w j - mass w 48) + q * bit w j
  rw [min_eq_right (by omega), min_eq_right (by omega), mass_succ w j, Nat.sub_add_comm (M (by omega))]; /-> ⊢ p * mass w 48 + q * (mass w j - mass w 48 + bit w j) = p * mass w 48 + q * (mass w j - mass w 48) + q * bit w j -/ ring
theorem jsafe_succ (w w2 j) : jsafe np w w2 (j + 1) = jsafe np w w2 j + nq np j * (bit w j + bit w2 j) := by
  simp only [jsafe_eq, both_succ, nq]; /-> ⊢ both np (256 - np) w j + (if j < 48 then np else 256 - np) * bit w j + (both np (256 - np) w2 j + (if j < 48 then np else 256 - np) * bit w2 j) = both np (256 - np) w j + both np (256 - np) w2 j + (if j < 48 then np else 256 - np) * (bit w j + bit w2 j) -/ ring

theorem leap_spec {x F r r2 y u ax ho} (J : Jumps k b np x F) (l : np ≤ 256) (H : ∀ e < 96, x e ≤ jv r e + jv r2 e) :
    Good 1 (fun d => leap d job y u h ax ho k b np r r2 R (F · · · · d · R)) (R - wt k b * av (np / 256) (1 - np / 256) x) := by
  have E (j) (l : j < 96) : wt (k * (nq np j * (jw j / P32))) (b + 4096) = 2 ^ 16 * wt k b * nq np j * jq j := by
    rw [wt_add _ b 16, (jw_spec l).1, wt, wt]; push_cast; /-> ⊢ 2 ^ 16 * (↑k * (↑(nq np j) * ↑(jq j)) * bp (↑b - 524288)) = 2 ^ 16 * (↑k * bp (↑b - 524288)) * ↑(nq np j) * ↑(jq j) -/ ring
  unfold leap
  --> ⊢ Good 1 (fun d => have w := Prog.comp k b r; have w2 := Prog.comp k b r2; have s := jsafe np w w2 96; have g := leapg ax ho job y u h k b np s R; have tot := s + jmore np g 96; have k2 := fun t => (fun x1 x2 x3 x4 x5 => F x1 x2 x3 x4 d x5 R) w w2 g tot t; spread d tot (g % 2048) R k2) …
  refine (spread_spec (J _ _ _ _ x) rfl fun j l => ⟨by rw [jsafe_succ _ _ j, jmore_eq, jmore_eq, both_succ _ _ _ j]; omega, le_rfl, ?_⟩).mono ?_
  --> j : ℕ;  l : j < 96
  --> ⊢ wt (k * (nq np j * (jw j / 4294967296))) (b + 4096) * x j ≤ 2 ^ 22 * ↑(nq np j * (bit (Prog.comp k b r) j + bit (Prog.comp k b r2) j))
  · have := (jw_spec l).2.2
    --> this : 0 < jq j
    grw [H j l, E j l, Nat.cast_mul, Nat.cast_add, ← comp_spec, ← comp_spec, jv, jv]; apply le_of_eq; /-> ⊢ 2 ^ 16 * wt k b * ↑(nq np j) * ↑(jq j) * (rv r j * 2 ^ 24 / ↑(jq j) + rv r2 j * 2 ^ 24 / ↑(jq j)) = 2 ^ 22 * (↑(nq np j) * (wt k b * rv r j * 2 ^ 18 + wt k b * rv r2 j * 2 ^ 18)) -/ field_simp
  --> ⊢ ↑R - ∑ j ∈ range 96, wt (k * (nq np j * (jw j / 4294967296))) (b + 4096) / 2 ^ 40 * x j ≤ ↑R - …
  rw [av_nq l, mul_sum]; /-> ⊢ … ≤ ↑R - ∑ i ∈ range 96, wt k b * (↑(nq np i) * ↑(jq i) / 2 ^ 24 * x i) -/ exact sub_le_sub_left (sum_le_sum fun j l => by rw [E j (mem_range.1 l)]; linarith only) _

theorem most_spec (k b r r2) : ∃ B, Super (fun e => jv r e + jv r2 e) B ∧ wt k b * B * 2 ^ 18 ≤ most k b r r2 := by
  have A (np : ℕ) (l : np ≤ 256) : wt k b * av (np / 256) (1 - np / 256) (fun e => jv r e + jv r2 e) * 2 ^ 18 ≤ jsafe np (Prog.comp k b r) (Prog.comp k b r2) 96 := by
    rw [av_nq l, ← sum_range_induction _ (jsafe np _ _) (by simp [jsafe_eq, both_eq, mass_zero]) 96 fun _ _ => jsafe_succ .., mul_sum, sum_mul]; push_cast
    --> ⊢ ∑ i ∈ range 96, wt k b * (↑(nq np i) * ↑(jq i) / 2 ^ 24 * (jv r i + jv r2 i)) * 2 ^ 18 ≤ ∑ x ∈ range 96, ↑(nq np x) * (↑(bit (Prog.comp k b r) x) + ↑(bit (Prog.comp k b r2) x))
    refine sum_le_sum fun j l => ?_
    --> j : ℕ;  l : j ∈ range 96
    --> ⊢ wt k b * (↑(nq np j) * ↑(jq j) / 2 ^ 24 * (jv r j + jv r2 j)) * 2 ^ 18 ≤ ↑(nq np j) * (↑(bit (Prog.comp k b r) j) + ↑(bit (Prog.comp k b r2) j))
    have := (jw_spec (mem_range.1 l)).2.2
    --> this : 0 < jq j
    grw [← comp_spec, ← comp_spec, jv, jv]; apply le_of_eq; /-> ⊢ wt k b * (↑(nq np j) * ↑(jq j) / 2 ^ 24 * (rv r j * 2 ^ 24 / ↑(jq j) + rv r2 j * 2 ^ 24 / ↑(jq j))) * 2 ^ 18 = ↑(nq np j) * (wt k b * rv r j * 2 ^ 18 + wt k b * rv r2 j * 2 ^ 18) -/ field_simp
  refine ⟨_, ⟨le_max_right .., le_max_left ..⟩, ?_⟩
  --> ⊢ wt k b * max (av 0 1 fun e => jv r e + jv r2 e) (av 1 0 fun e => jv r e + jv r2 e) * 2 ^ 18 ≤ ↑(most k b r r2)
  simp only [most_eq]; grw [Nat.cast_max, ← A 0 (by omega), ← A 256 le_rfl, ← max_mul_of_nonneg _ _ (by positivity), ← mul_max_of_nonneg _ _ (by positivity)]; /-> ⊢ … ≤ wt k b * max (av (↑0 / 256) (1 - ↑0 / 256) fun e => jv r e + jv r2 e) (av (↑256 / 256) (1 - ↑256 / 256) fun e => jv r e + jv r2 e) * 2 ^ 18 -/ simp

theorem anchor_none (l : p ≤ 160) (h : ¬ 1 < n) (y) : anchor job y p n = cd (-p, 0) ∧ ZB (-p, 0) := by rw [anchor_eq, if_neg h, ZB]; /-> ⊢ 2147516416 - p * 65536 = cd (-↑p, 0) ∧ -160 ≤ (-↑p, 0).1 ∧ (-↑p, 0).1 ≤ 180 ∧ -100 ≤ (-↑p, 0).2 ∧ (-↑p, 0).2 ≤ 126 -/ site
theorem anchor_some (Y : YB y) (Z : UB z) : anchor job (cd y) p (cd z) = cd (fr job y z) := by rw [anchor_eq, if_pos Z.bd.lt.1, frame_spec Y.bd Z.bd]
theorem goal_spec (Y : YB y) (Z : ZB w) (X : Bd 4200 x) : UB (if kind job = 2 then -w else y) ∧
    goal job (cd y) (cd w) (cd x) = cd (pj (kind job) ((if kind job = 2 then -w else y) - x)) := by
  have U : UB (if kind job = 2 then -w else y) := by unfold UB YB ZB at *; /-> Y : -288 ≤ y.1 ∧ y.1 < 736 ∧ -400 ≤ y.2 ∧ y.2 < 1008;  Z : -160 ≤ w.1 ∧ w.1 ≤ 180 ∧ -100 ≤ w.2 ∧ w.2 ≤ 126  ⊢ -448 ≤ (if kind job = 2 then -w else y).1 ∧ (if kind job = 2 then -w else y).1 < 916 ∧ -500 ≤ (if kind job = 2 then -w else y).2 ∧ (if kind job = 2 then -w else y).2 < 1134 -/ split <;> site
  rw [goal_eq, Z.bd.cneg, ← apply_ite cd, U.bd.csub X]; /-> ⊢ UB (if kind job = 2 then -w else y) ∧ proj (kind job) (cd …) = cd (pj (kind job) ((if kind job = 2 then -w else y) - x)) -/ exact ⟨U, proj_spec (U.bd.sub X)⟩
theorem worth_spec {l : ℤ} (h : n = l + 2 * OL) : pd job p (if kind job = 2 then 0 else l) ≤ worth job p n - B₀ := by
  have := kind_spec job; rw [worth_eq, pd]; /-> this : kind job = 1 ∧ job % 2 = 1 ∨ job % 2 = 0 ∧ (kind job = 2 ∧ job < 8 ∨ kind job = 0 ∧ ¬job < 8)  ⊢ (↑(pbase job p) - 524288 - if job < 8 then 177 * max 0 (if kind job = 2 then 0 else l) else 0) ≤ ↑(pbase job p - if job < 8 ∧ job % 2 = 1 then 177 * (n - 65536) else 0) - 524288 -/ split_ifs <;> omega
theorem worth_site (Y : YB y) (Z : ZB w) : pd job p (if kind job = 2 then 0 else y.1 + w.1) ≤ worth job p (cd y / P16 + cd w / P16) - B₀ :=
  worth_spec (by have := Y.bd.lev; have := Z.bd.lev; /-> this✝ : ↑(cd y / 65536) = y.1 + 32768;  this : ↑(cd w / 65536) = w.1 + 32768  ⊢ ↑(cd y / 65536 + cd w / 65536) = y.1 + w.1 + 2 * 32768 -/ omega)
theorem pot0_spec (Y : YB y) (A : anchor job (cd y) p n = cd w ∧ ZB w) (X : UB x) : P0 job y p w x ≤ bp (pot0 job (cd y) (cd x) p n - B₀) := by
  obtain ⟨U, g⟩ := goal_spec (job := job) Y A.2 X.bd
  --> U : UB (if kind job = 2 then -w else y)
  --> g : goal job (cd y) (cd w) (cd x) = cd (pj (kind job) ((if kind job = 2 then -w else y) - x))
  simp only [pot0_eq, A.1, g]; grw [P0, worth_site Y A.2, Hz_hg (U.bd.sub X.bd).mono, ← bp_add]; /-> ⊢ bp (↑(worth job p (cd y / 65536 + cd w / 65536)) - 524288 + (↑(hg (kind job) (cd (pj (kind job) ((if kind job = 2 then -w else y) - x)))) - 524288)) ≤ bp (↑(worth job p (cd y / 65536 + cd w / 65536) + hg (kind job) (cd (pj (kind job) ((if kind job = 2 then -w else y) - x))) - 524288) - 524288) -/ exact bp_le (by omega)
theorem row0_spec (Y : YB y) (Z : ZB w) (X : XB x) (l : e < 96) :
    P0 job y p w (x + jd e) ≤ jv (lift (hrow (kind job) (goal job (cd y) (cd w) (cd x))) (worth job p (cd y / P16 + cd w / P16))) e := by
  obtain ⟨U, g⟩ := goal_spec (job := job) Y Z X.bd
  --> U : UB (if kind job = 2 then -w else y)
  --> g : goal job (cd y) (cd w) (cd x) = cd (pj (kind job) ((if kind job = 2 then -w else y) - x))
  grw [P0, worth_site Y Z, ← sub_sub, Hz_row (kind_lt _) (U.win X _) l, jv_lift, g]
theorem hop_spec {r} (X : UB x) (Z : UB z) (h : r ≤ bp (n - B₀)) : HH x z * r ≤ bp (hop (cd x) (cd z) n - B₀) := by
  grw [h, HH, Hz_zero, Hz_hg (Z.bd.sub X.bd).mono, pj_one, hop_eq, Z.bd.csub X.bd, ← bp_add, ← bp_add]; /-> ⊢ bp (-(↑(htop 1) - 524288) + (↑(hg 1 (cd (z - x))) - 524288) + (↑n - 524288)) ≤ bp (↑(hg 1 (cd (z - x)) + n - htop 1) - 524288) -/ exact bp_le (by omega)
theorem toward_spec {r} (X : XB x) (l : e < 96) (Z : UB z) (h : r ≤ bp (n - B₀)) : HH (x + jd e) z * r ≤ jv (toward (cd x) (cd z) n) e := by
  grw [h, toward_eq, Z.bd.csub X.bd, ← jv_lift, ← pj_one (z - x), ← Hz_row (by omega) (Z.win X _) l, HH, Hz_zero, sub_sub]
  --> ⊢ bp (-(↑(htop 1) - 524288)) * bp (Hz 1 (z - (x + jd e))) * bp (↑n - 524288) ≤ bp (↑(n + 524288 - htop 1) - 524288) * bp (Hz 1 (z - (x + jd e)))
  simp only [← bp_add]; /-> ⊢ bp (-(↑(htop 1) - 524288) + Hz 1 (z - (x + jd e)) + (↑n - 524288)) ≤ bp (↑(n + 524288 - htop 1) - 524288 + Hz 1 (z - (x + jd e))) -/ exact bp_le (by omega)
theorem plus_le {r q} (h : r ≤ bp (n - B₀)) (k : q ≤ bp (m - B₀)) : r + q ≤ bp (plus n m - B₀) := (add_le_add h k).trans (plus_spec ..)

theorem pot_spec {zc uc} (sm : Sm S) (Y : YB y) (X : XB s.x) (I : s.Inv R) (t : m = s.m + OL ∧ c = s.c + OL) (P : p ≤ 160) (d : Dp job S y p s)
    (Z : Mk job y S s zc) (U : Sec job y S s uc) (l : e < 96) :
    VV job y S sg K (s.mv e) ≤ jv (pot1 job (cd y) (cd s.x) m c p zc uc) e + jv (pot2 job (cd y) (cd s.x) p zc uc) e := by
  have g : Pays job _ := pay_bound job
  --> g : Pays job (Pay job)
  have A := anchor_none (job := job) (n := 0) P (by omega) (cd y)
  --> A : anchor job (cd y) p 0 = cd (-↑p, 0) ∧ ZB (-↑p, 0)
  have B {x} := pot0_spec (x := x) Y A
  --> B : ∀ {x : Site}, UB x → P0 job y p (-↑p, 0) x ≤ bp (↑(pot0 job (cd y) (cd x) p 0) - 524288)
  have N {a b} (h : a ≤ b) := le_add_of_le_of_nonneg h (jv_nonneg 0 e)
  --> N : ∀ {a b : ℝ}, a ≤ b → a ≤ b + jv 0 e
  apply le_sg; rw [pot1_eq, pot2_eq]
  obtain rfl | ⟨rfl, j, q⟩ | ⟨z, rfl, Z, z0, zs⟩ := Z; swap
  --> j : 8 ≤ job;  q : s.c + ↑(span2 job 1) ≤ y.1  ⊢ (long)
  · have h := a_K (min (cd s.x / P16 + 10 - c) 19) (by omega)
    --> h : badK (min (cd s.x / 65536 + 10 - c) 19) = 0  ⊢ (long)
    simp only [badK_eq, Nat.add_eq_zero_iff] at h
    --> h : (badavg 0 524288 fun z => cutf (min (cd s.x / 65536 + 10 - c) 19) (z / 65536)) = 0 ∧ (badjump (krow (min (cd s.x / 65536 + 10 - c) 19)) fun z => cutf (min (cd s.x / 65536 + 10 - c) 19) (z / 65536)) = 0
    --> ⊢ (long)
    have := X.bd.lev; have := Y.bd.lev
    --> this✝ : ↑(cd s.x / 65536) = s.x.1 + 32768;  this : ↑(cd y / 65536) = y.1 + 32768  ⊢ (long)
    rw [if_pos rfl, if_pos one_lt_two]; apply N
    --> ⊢ |vl (rr job) K job S (Pay job) y (s.mv e)| ≤ jv (lift (krow (min (cd s.x / 65536 + 10 - c) 19)) (cutp job (cd y / 65536) (cd s.x / 65536) m c)) e
    grw [mass_cut g j (I.mv e) (by have := I.a; dsimp; split_ifs <;> omega) K, ← jv_lift, ← jump_spec h.2 l,
      cz_step I (u := min (cd s.x / P16 + 10 - c) 19) (by omega), ← bp_add, cutp_eq, cb, cz]; apply bp_le; split_ifs <;> omega
  · obtain o | ⟨u, rfl, U, u0, us⟩ := U
    --> o : ¬1 < uc  ⊢ (long)
    · simp only [o, A.1, zero_ne_one, ne_eq, not_true, false_and, two_pos, if_true, if_false]
      --> ⊢ |vl (rr job) K job S (Pay job) y (s.mv e)| ≤ jv (lift (hrow (kind job) (goal job (cd y) (cd (-↑p, 0)) (cd s.x))) (worth job p (cd y / 65536 + cd (-↑p, 0) / 65536))) e + jv 0 e
      exact N ((mass0 (s := s.mv e) g d K).trans (row0_spec Y A.2 X l))
    --> u : Site;  U : UB u;  u0 : s.η u = 0;  us : Blk job S (Pay job) y u  ⊢ (long)
    simp only [U.bd.lt.1, zero_ne_one, true_or, two_pos, if_true, if_false]
    --> ⊢ |vl (rr job) K job S (Pay job) y (s.mv e)| ≤ jv (toward (cd s.x) (cd u) (plus (pot0 job (cd y) (cd u) p 0) 0)) e + jv 0 e
    exact N ((massH (s := s.mv e) g d us u0 K).trans (toward_spec X l U ((add_zero _).ge.trans (plus_le (B U) (bp_pos _).le))))
  --> z : Site;  Z : UB z;  z0 : s.η z = 0;  zs : fr job y z ∈ S  ⊢ (long)
  have E : cd z ≠ 0 ∧ cd z ≠ 1 ∧ ¬ cd z < 2 := by have := Z.bd.lt; /-> this : 1 < cd z ∧ cd z < 4294967296 -/ omega
  simp only [E, ne_eq, not_false_iff, true_and, false_or, if_false, anchor_some Y Z, ← not_lt (a := job), ite_not]
  obtain o | ⟨u, rfl, U, u0, us⟩ := U
  --> o : ¬1 < uc  ⊢ (long)
  · rw [if_neg o, if_neg o]
    --> ⊢ |vl (rr job) K job S (Pay job) y (s.mv e)| ≤ jv (if job < 8 then lift (hrow (kind job) (goal job (cd y) (cd (fr job y z)) (cd s.x))) (worth job p (cd y / 65536 + cd (fr job y z) / 65536)) else 0) e + jv (toward (cd s.x) (cd z) (pot0 job (cd y) (cd z) p 0)) e
    refine (mass1 (s := s.mv e) g d zs z0 K).trans (add_le_add ?_ (toward_spec X l Z (B Z)))
    --> ⊢ (if job < 8 then P0 job y p (fr job y z) (s.mv e).x else 0) ≤ …
    split; exact row0_spec Y (sm _ zs) X l; /-> h✝ : ¬job < 8  ⊢ 0 ≤ jv 0 e -/ apply jv_nonneg
  --> u : Site;  U : UB u;  u0 : s.η u = 0;  us : Blk job S (Pay job) y u  ⊢ (long)
  simp only [U.bd.lt.1, if_true]
  --> ⊢ |vl (rr job) K job S (Pay job) y (s.mv e)| ≤ jv (toward (cd s.x) (cd u) (plus (if job < 8 then pot0 job (cd y) (cd u) p (cd z) else 0) (hop (cd u) (cd z) (pot0 job (cd y) (cd z) p 0)))) e + jv (toward (cd s.x) (cd z) (hop (cd z) (cd u) (pot0 job (cd y) (cd u) p 0))) e
  refine (mass2 (s := s.mv e) g d zs z0 us u0 K).trans (add_le_add (toward_spec X l U (plus_le ?_ (hop_spec U Z (B Z)))) (toward_spec X l Z (hop_spec Z U (B U))))
  --> ⊢ (if job < 8 then P0 job y p (fr job y z) u else 0) ≤ bp (↑… - 524288)
  split; exact pot0_spec Y ⟨anchor_some Y Z, sm _ zs⟩ U; /-> h✝ : ¬job < 8  ⊢ 0 ≤ bp (↑0 - 524288) -/ positivity

theorem owed {T} (j : ¬ 1 < job % 4) (e : z = if job % 2 = 0 then s.x else 0) (a : s.η z = 0) (b : fr job y z ∉ T) : endF job y (Pay job) T s = 0 := by
  refine ite_eq_right_iff.2 fun ⟨q, _⟩ => ?_
  --> x✝ : y = pt job s.x ∧ Ind job T s;  q : y = pt job s.x;  right✝ : Ind job T s  ⊢ Pay job T s = 0
  suffices AA (twin job) (rf (-s.x) T) s = 0 by simp [Pay, payR, this]
  have t : twin job % 2 = 1 - job % 2 ∧ twin job / 4 % 2 = 0 := by rw [twin_eq, show job / 2 % 2 = 0 by omega]; have a := (job / 4).mod_lt two_pos; have b := job.mod_lt two_pos; clear * - a b; generalize job / 4 % 2 = i, job % 2 = j, job / 8 % 8 = k, job / 64 = l at *; /-> i j k l : ℕ;  a : i < 2;  b : j < 2  ⊢ (k * 64 + l * 8 + 0 * 4 + i * 2 + 1 - j) % 2 = 1 - j ∧ (k * 64 + l * 8 + 0 * 4 + i * 2 + 1 - j) / 4 % 2 = 0 -/ interval_cases i <;> interval_cases j <;> omega
  have : ph (twin job) s.x 0 = z ∧ -s.x = fr job y z := by obtain k | k := kind_spec job <;> simp [ph, fr, t, e, q, pt, k]
  refine sum_eq_zero fun A m => ?_
  --> A : FS;  m : A ∈ (rr (twin job)).support
  --> ⊢ (fun i => ⇑((fun i => LinearMap.id.smulRight ((fun S => sgn (s.η ∘ ph (twin job) s.x) S * (fun S => if S = rf (-s.x) T then 1 else 0) (cls (s.η ∘ ph (twin job) s.x) S)) i)) i)) A ((rr (twin job)) A) = 0
  have o : 0 ∈ A := (ite_zero ((ite_ne_right_iff.1 (Finsupp.mem_support_iff.1 m)).1.2.trans t.2)).1.1
  simp [ne_of_mem_of_not_mem' (a := (0 : Site)) (s := cls (s.η ∘ ph (twin job) s.x) A) (t := rf (-s.x) T) (by simp [o, this, a]) (by simpa [this])]
theorem blk_owed (j : job % 4 = 1) (b : fr job y 0 ∉ S) (a : s.η 0 = 0) : Sec job y S s OO :=
  .inr ⟨0, cd_zero.symm, by simp [UB], a, fun _ a => owed (by omega) (if_neg (by omega)).symm a (by simp [b])⟩
theorem lk_other (n : z ≠ s.x) : (s.lk k e).η z = s.η z := by rw [St.lk]; /-> ⊢ { x := s.x, m := s.m, c := s.c, η := if k = 2 then s.η else update s.η s.x (kd e) }.η z = s.η z -/ split <;> simp [n]

variable [Ok]

theorem must_spec (sm : Sm S) (Y : YB y) (X : XB s.x) (t : c = s.c + OL) (D : Dat job y S s.η h md a) (i) :
    Mk job y S (s.lk k e) (must job (cd y) (cd s.x) c h md i) := by
  rw [must_eq, frame_spec Y.bd X.bd]; extract_lets n
  --> n : ℕ
  --> ⊢ Mk job y S (s.lk k e) (if n = cd (fr job y s.x) then 0 else if n = 1 then 1 else if n = 0 then 0 else phys job (cd y) n)
  obtain o | ⟨o, l⟩ | ⟨u, m, o⟩ : n = 0 ∨ n = 1 ∧ 8 ≤ job ∧ s.c + span2 job 1 ≤ y.1 ∨ ∃ u ∈ cls (s.η ∘ ph job y) S, n = cd u := by
    unfold n; split_ifs with p p p
    --> p : i < size h  ⊢ elem h i = 0 ∨ elem h i = 1 ∧ … ∨ ∃ u ∈ cls (s.η ∘ ph job y) S, elem h i = cd u
    · exact .inr (.inr ((D.1.1.elem (D.1.1.size ▸ p)).imp fun _ h => ⟨mem_of_mem_erase h.1, h.2.2⟩))
    --> p✝ : ¬i < size h;  p : i < 14 ∧ md = 1
    --> ⊢ False ∨ 2147516416 = 1 ∧ … ∨ ∃ u ∈ cls (s.η ∘ ph job y) S, 2147516416 = cd u
    · exact .inr (.inr ⟨0, by simpa [D.1.3, sc_lt] using p.2, cd_zero.symm⟩)
    --> p✝¹ : ¬i < size h;  p✝ : ¬(i < 14 ∧ md = 1);  p : i = 14 ∧ 8 ≤ job ∧ c + span2 job 1 ≤ cd y / 65536
    --> ⊢ False ∨ 1 = 1 ∧ 8 ≤ job ∧ s.c + ↑(span2 job 1) ≤ y.1 ∨ ∃ u ∈ cls (s.η ∘ ph job y) S, 1 = cd u
    · right; left; have := Y.bd.lev; /-> this : ↑(cd y / 65536) = y.1 + 32768  ⊢ 1 = 1 ∧ 8 ≤ job ∧ s.c + ↑(span2 job 1) ≤ y.1 -/ omega
    --> p✝¹ : ¬i < size h;  p✝ : ¬(i < 14 ∧ md = 1);  p : ¬(i = 14 ∧ 8 ≤ job ∧ c + span2 job 1 ≤ cd y / 65536)
    --> ⊢ 0 = 0 ∨ False ∧ 8 ≤ job ∧ s.c + ↑(span2 job 1) ≤ y.1 ∨ ∃ u ∈ cls (s.η ∘ ph job y) S, 0 = cd u
    simp
  all_goals rw [o]; by_cases q : cd (fr job y s.x) = n; simp [Mk, q, o]; rw [if_neg (by omega)]
  --> q : ¬cd (fr job y s.x) = n
  --> ⊢ Mk job y S (s.lk k e) (if 0 = 1 then 1 else if 0 = 0 then 0 else phys job (cd y) 0)
  exact .inl rfl; /-> o : n = 1;  l : 8 ≤ job ∧ s.c + ↑(span2 job 1) ≤ y.1;  q : ¬cd (fr job y s.x) = n  ⊢ Mk job y S (s.lk k e) (if 1 = 1 then 1 else if 1 = 0 then 0 else phys job (cd y) 1) -/ exact .inr (.inl ⟨rfl, l⟩)
  --> u : Site;  m : u ∈ cls (s.η ∘ ph job y) S;  o : n = cd u;  q : ¬cd (fr job y s.x) = n
  --> ⊢ Mk job y S (s.lk k e) (if cd u = 1 then 1 else if cd u = 0 then 0 else phys job (cd y) (cd u))
  rw [mem_cls] at m; have Z := sm u m.1; have := Z.bd.lt
  --> m : u ∈ S ∧ (s.η ∘ ph job y) u = 0;  Z : ZB u;  this : 1 < cd u ∧ cd u < 4294967296
  rw [if_neg (by omega), if_neg (by omega)]
  --> ⊢ Mk job y S (s.lk k e) (phys job (cd y) (cd u))
  refine .inr (.inr ⟨ph job y u, ?_, ?_, (lk_other fun e => q (by rw [o, ph_eq.1 e])).trans m.2, ph_eq.1 rfl ▸ m.1⟩)
  --> ⊢ phys job (cd y) (cd u) = cd (ph job y u)
  · rw [phys_eq, ph]; split; exact Z.bd.cneg; /-> h✝ : ¬job % 2 = 0  ⊢ cd u + cd y - 2147516416 = cd (u + y) -/ exact Z.bd.cadd Y.bd
  --> ⊢ UB (ph job y u)
  clear * - Y Z; unfold UB YB ZB ph at *; /-> Y : -288 ≤ y.1 ∧ y.1 < 736 ∧ -400 ≤ y.2 ∧ y.2 < 1008;  Z : -160 ≤ u.1 ∧ u.1 ≤ 180 ∧ -100 ≤ u.2 ∧ u.2 ≤ 126  ⊢ -448 ≤ (if job % 2 = 0 then -u else u + y).1 ∧ (if job % 2 = 0 then -u else u + y).1 < 916 ∧ -500 ≤ (if job % 2 = 0 then -u else u + y).2 ∧ (if job % 2 = 0 then -u else u + y).2 < 1134 -/ split <;> site

theorem second_spec {o} (sm : Sm S) (Y : YB y) (X : XB s.x) (t : c = s.c + OL) (D : Dat job y S s.η h md a) (i)
    (w : job % 2 = 1 → o ≠ 0 → job % 4 = 1 ∧ fr job y 0 ∉ S ∧ s.η 0 = 0) : Sec job y S (s.lk k e) (second job (cd y) (cd s.x) c h md i o) := by
  rw [second_eq]; split_ifs with p p
  --> p : i = 14 ∧ job % 2 = 1 ∧ o = 1 ∧ cd s.x ≠ 2147516416  ⊢ Sec job y S (s.lk k e) 2147516416
  · obtain ⟨a, b, c⟩ := w p.2.1 (by omega)
    --> t : ↑c✝ = s.c + 32768;  D : Dat job y S s.η h md a✝;  a : job % 4 = 1;  b : fr job y 0 ∉ S
    --> c : s.η 0 = 0
    exact blk_owed a b ((lk_other fun e => p.2.2.2 (e ▸ cd_zero)).trans c)
  --> p✝ : ¬(i = 14 ∧ job % 2 = 1 ∧ o = 1 ∧ cd s.x ≠ 2147516416);  p : job < 8  ⊢ Sec job y S (s.lk k e) 0
  · left; /-> ⊢ ¬1 < 0 -/ omega
  --> p✝ : ¬(i = 14 ∧ job % 2 = 1 ∧ o = 1 ∧ cd s.x ≠ 2147516416);  p : ¬job < 8
  --> ⊢ Sec job y S (s.lk k e) (must job (cd y) (cd s.x) c h md i)
  obtain q | q | ⟨z, a, b, c, d⟩ := must_spec (k := k) (e := e) sm Y X t D i; left; omega; left; /-> q : must job (cd y) (cd s.x) c h md i = 1 ∧ 8 ≤ job ∧ (s.lk k e).c + ↑(span2 job 1) ≤ y.1  ⊢ ¬1 < must job (cd y) (cd s.x) c h md i -/ omega
  --> t : ↑c✝ = s.c + 32768;  D : Dat job y S s.η h md a✝;  z : Site
  --> a : must job (cd y) (cd s.x) c✝ h md i = cd z;  b : UB z;  c : (s.lk k e).η z = 0;  d : fr job y z ∈ S
  --> ⊢ Sec job y S (s.lk k e) (must job (cd y) (cd s.x) c✝ h md i)
  exact .inr ⟨z, a, b, c, blk_mem p d⟩

theorem Dat.dep (D : Dat job y S s.η h md a) (sm : Sm S) : dep h ≤ 160 ∧ ∀ k e, Dp job S y (dep h) (s.lk k e) := by
  rw [D.1.1.dep, dp_erase]
  --> ⊢ dp (cls (s.η ∘ ph job y) S) ≤ 160 ∧ ∀ (k e : ℕ), Dp job S y (dp (cls (s.η ∘ ph job y) S)) (s.lk k e)
  refine ⟨dp_le.2 fun u m => by have := (sm u (cls_sub _ _ m)).1; omega, fun k e => ?_⟩
  --> k e : ℕ
  rw [St.lk]; split; exact fun _ => le_rfl; /-> h✝ : ¬k = 2  ⊢ Dp job S y (dp (cls (s.η ∘ ph job y) S)) { x := s.x, m := s.m, c := s.c, η := update s.η s.x (kd e) } -/ exact Dp.nx (s := s) (fun _ => le_rfl) e

theorem ends_spec {η T} (Y : YB y) (X : XB s.x) (t : c = s.c + OL) (C : Cur η h md T) :
    ends job (cd y) (cd s.x) c h md = 1 ↔ y = pt job s.x ∧ Ind job T s := by
  have p : h < P32 ∧ md ≠ 1 ↔ T = ∅ := by
    rw [C.1.small, C.3]; by_cases o : 0 ∈ T; simp [o, ne_empty_of_mem o]; /-> o : 0 ∉ T  ⊢ erase T 0 = ∅ ∧ (if 0 ∈ T then 1 else sc (η 0)) ≠ 1 ↔ T = ∅ -/ simp [o, sc_lt]
  have b : Bd 4200 (pt job s.x) := by rw [pt]; split; exact .zero; /-> h✝ : ¬kind job = 2  ⊢ Bd 4200 (pj (job % 2) s.x) -/ exact X.bd.pj _
  rw [ends_eq, proj_spec X.bd, ← cd_zero, ← apply_ite cd, ← pt]; simp only [p, Ne, Y.bd.inj b, Ind]
  --> ⊢ (if ¬y = pt job s.x then 0 else if T = ∅ then if 8 ≤ job ∧ cd y / 65536 < c + span2 job 1 then 1 else 0 else if job < 8 then 1 else 0) = 1 ↔ y = pt job s.x ∧ if T = ∅ then 8 ≤ job ∧ s.x.1 - ↑(span2 job 1) < s.c else job < 8
  by_cases A : y = pt job s.x; swap; /-> A : ¬y = pt job s.x -/ simp [A]
  --> A : y = pt job s.x
  have : 8 ≤ job → y.1 = s.x.1 := fun _ => by rw [A, pt, if_neg (by have := kind_spec job; omega), pj]
  have := Y.bd.lev; clear p
  --> this : ↑(cd y / 65536) = y.1 + 32768
  rw [if_neg (not_not.2 A), and_iff_right A]; /-> ⊢ (if T = ∅ then … else if job < 8 then 1 else 0) = 1 ↔ … -/ split_ifs <;> simp only [true_iff, false_iff] <;> omega

theorem look_spec {am} {u v : ℝ} {go : Draw → ℕ → ℕ → ℕ → ℕ → ℕ → ℕ} {et} (Y : Bd 4200 y) (X : Bd 4200 s.x) (O : Orc et am s.η) (D : Dat job y S s.η h md a)
    (Z : ∀ n : ℕ, n ≤ 256 → 0 ≤ u + n * v)
    (P : ∀ {h md ap an np : ℕ}, np ≤ 256 → Seen job y S s h md ap an (1 - sc (s.η s.x)) np → Good 1 (go · h md ap an np) (u + np * v)) :
    Good 2 (fun d => look d job (cd y) (cd (fr job y s.x)) (sc (s.η s.x)) (has h md (cd (fr job y s.x))) h md a am (go d))
      (u + 256 * born (rr job) job y S s * v) := by
  unfold look; extract_lets h2 a2 ap an
  --> h2 a2 ap an : ℕ
  --> ⊢ Good 2 (fun d => if 18446744073709551615 < ap ∨ 18446744073709551615 < an then 0 else go d (if has h md (cd (fr job y s.x)) = 1 then h2 else h) (if cd (fr job y s.x) = 2147516416 then 4 else md) ap an (if sc (s.η s.x) = 0 then coin d (mag ap) (mag an) else 768 - 256 * sc (s.η s.x))) …
  refine .ite (fun _ => .zero) fun big => ?_
  --> big : ¬(18446744073709551615 < ap ∨ 18446744073709551615 < an)  ⊢ Mean (Past 2) (fun d => …) …
  rw [not_or] at big
  --> big : ¬18446744073709551615 < ap ∧ ¬18446744073709551615 < an
  have ⟨C, A⟩ := D
  --> C : Cur (s.η ∘ ph job y) h md (cls (s.η ∘ ph job y) S)
  --> A : amp (s.η ∘ ph job y) (rr job) (cls (s.η ∘ ph job y) S) = ↑a - 36028797018963968
  set η := s.η ∘ ph job y with hη
  set T := cls η S with hT
  have B := fr_bd job Y X
  --> B : Bd 8400 (fr job y s.x)
  have M (n) : (if (if cd (fr job y s.x) = OO then 4 else md) = 4 then n else if cd (fr job y s.x) = OO then 4 else md) = if fr job y s.x = 0 then n else md := by
    by_cases e : fr job y s.x = 0 <;> simp only [B.inj0] <;> simp [e, C.ne4]
  have A1 : Enc a (amp η (rr job) T) := .inr (by simp [A])
  have o' : η (fr job y s.x) = s.η s.x := congrArg s.η (ph_eq.2 rfl)
  by_cases o : s.η s.x = 0; swap
  --> o : ¬s.η s.x = 0
  · have n : sc (s.η s.x) ≠ 0 := by revert o; /-> ⊢ ¬s.η s.x = 0 → sc (s.η s.x) ≠ 0 -/ cases s.η s.x <;> decide
    have i := (C.flip B rfl).2.1.not.2 fun m => o (o' ▸ C.2 _ m)
    --> i : ¬has h md (cd (fr job y s.x)) = 1
    have A2 : Enc a2 0 := by simp [a2, h2, n, Enc.zero]
    have p : a = ap := by simpa [A] using (A1.plus A2).eq big.1
    have q : a = an := by simp only [an, if_neg i] at big ⊢; /-> big : ¬18446744073709551615 < ap ∧ ¬18446744073709551615 < csub (a + neg a2) 36028797018963968  ⊢ a = csub (a + neg a2) 36028797018963968 -/ simpa [A] using (A1.plus A2.neg).eq big.2
    rw [← p, ← q, if_neg i]; simp only [if_neg n]
    --> ⊢ Mean (Past 2) (fun d => go d h … a a (768 - 256 * sc (s.η s.x))) …
    refine (P (by revert o; cases s.η s.x <;> decide) fun e z => ?_).more.mono (by rw [born, along, bornT, if_neg o, fair]; revert o; /-> ⊢ ¬s.η s.x = 0 → u + ↑(768 - 256 * sc (s.η s.x)) * v ≤ u + 256 * ((1 + ↑(s.η s.x)) / 2) * v -/ cases s.η s.x <;> simp [sc])
    --> e : ℕ;  z : nq (768 - 256 * sc (s.η s.x)) e ≠ 0
    --> ⊢ Dat job y S (s.lk (1 - sc (s.η s.x)) e).η h (if … = 4 then sc (kd e) else if cd (fr job y s.x) = 2147516416 then 4 else md) (if e < 48 then a else a) ∧ (1 - sc (s.η s.x) = 2 ∨ 1 - sc (s.η s.x) = 0 ∧ s.η s.x = kd e ∨ 1 - sc (s.η s.x) = 1 ∧ s.η s.x = 0)
    replace z : kd e = s.η s.x := by revert o z; rw [nq, kd]; /-> ⊢ ¬s.η s.x = 0 → (if e < 48 then 768 - 256 * sc (s.η s.x) else 256 - (768 - 256 * sc (s.η s.x))) ≠ 0 → (if e < 48 then 1 else -1) = s.η s.x -/ cases s.η s.x <;> split <;> decide
    rw [show 1 - sc (s.η s.x) = 0 by omega, M]; simp [St.lk, z]; convert D
    --> ⊢ (if fr job y s.x = 0 then sc (s.η s.x) else md) = md
    refine ite_eq_right_iff.2 fun e => ?_
    --> z : kd e✝ = s.η s.x;  e : fr job y s.x = 0  ⊢ sc (s.η s.x) = md
    rw [e] at o'; /-> o' : η 0 = s.η s.x -/ simp [C.3, o', mt (C.2 0) (o' ▸ o)]
  --> o : s.η s.x = 0
  rw [o] at o'
  --> o' : η (fr job y s.x) = 0
  obtain ⟨R, i, r⟩ := C.flip (h2 := h2) B (if_neg (by simp [o, sc]))
  --> R : Rp0 h2 (erase (tg (fr job y s.x) T) 0);  i : has h md (cd (fr job y s.x)) = 1 ↔ fr job y s.x ∈ T
  --> r : Rp (if fr job y s.x ∈ T then h2 else h) ((erase T (fr job y s.x)).erase 0)
  have A2 : Enc a2 (amp η (rr job) (tg (fr job y s.x) T)) := by
    unfold a2; split
    --> h✝ : h2 = 0  ⊢ Enc 36028797018963968 (amp η (rr job) (tg (fr job y s.x) T))
    · rw [amp_vanish (.inl (R.not ‹_›))]; exact .zero
    --> h✝ : ¬h2 = 0  ⊢ Enc (am job (cd y) h2 (if cd (fr job y s.x) = 2147516416 then 1 - md else md)) …
    refine O.am Y ⟨R.of_ne ‹_›, fun u m => if e : u = _ then e ▸ o' else C.2 u ((mem_tg.1 m).2 e), ?_⟩
    --> ⊢ … = if 0 ∈ tg (fr job y s.x) T then 1 else sc ((s.η ∘ ph job y) 0)
    simp only [B.inj0, C.3, ← hη]
    --> ⊢ (if fr job y s.x = 0 then 1 - if 0 ∈ T then 1 else sc (η 0) else if 0 ∈ T then 1 else sc (η 0)) = if 0 ∈ tg (fr job y s.x) T then 1 else sc (η 0)
    by_cases e : fr job y s.x = 0
    --> e : fr job y s.x = 0
    · rw [e] at o'; /-> o' : η 0 = 0 -/ by_cases m : 0 ∈ T <;> simp [e, m, o', sc]
    --> e : ¬fr job y s.x = 0
    · simp [e, Ne.symm e]
  have E (σ : SignType) (n : σ ≠ 0) := amp_update o' n (notMem_erase _ T) (rr job)
  --> E : ∀ (σ : SignType), σ ≠ 0 → amp (update η (fr job y s.x) σ) (rr job) (erase T (fr job y s.x)) = amp η (rr job) (erase T (fr job y s.x)) + ↑σ * amp η (rr job) (insert (fr job y s.x) (erase T (fr job y s.x)))
  have Ap : amp ((s.see 1).η ∘ ph job y) (rr job) (T.erase (fr job y s.x)) = ap - OFF := by
    rw [St.see_η, update_ph, E _ (by simp), ← (A1.plus A2).eq big.1]
    --> ⊢ amp η (rr job) (erase T (fr job y s.x)) + ↑1 * amp η (rr job) (insert (fr job y s.x) (erase T (fr job y s.x))) = amp η (rr job) T + amp η (rr job) (tg (fr job y s.x) T)
    by_cases m : fr job y s.x ∈ T <;> simp [m, tg_of_mem, tg_of_not, add_comm]
  have An : amp ((s.see (-1)).η ∘ ph job y) (rr job) (T.erase (fr job y s.x)) = an - OFF := by
    rw [St.see_η, update_ph, E _ (by simp)]; refine Enc.eq ?_ big.2
    --> ⊢ Enc an (amp η (rr job) (erase T (fr job y s.x)) + ↑(-1) * amp η (rr job) (insert (fr job y s.x) (erase T (fr job y s.x))))
    simp only [an, i]; split_ifs with m
    --> m : fr job y s.x ∈ T  ⊢ Enc (csub (a2 + neg a) 36028797018963968) …
    · simpa [m, tg_of_mem] using A2.plus A1.neg
    --> m : fr job y s.x ∉ T  ⊢ Enc (csub (a + neg a2) 36028797018963968) …
    · simpa [m, tg_of_not] using A1.plus A2.neg
  have D {σ} {a : ℕ} (e : amp ((s.see σ).η ∘ ph job y) (rr job) (T.erase (fr job y s.x)) = a - OFF) (n : σ ≠ 0) :
      Dat job y S (s.see σ).η (if fr job y s.x ∈ T then h2 else h) (if fr job y s.x = 0 then sc σ else md) a := by
    refine ⟨⟨?_, by simp, ?_⟩, ?_⟩ <;> simp only [St.see_η, update_ph, cls_update n, ← hη, ← hT] at e ⊢
    --> e : amp (update η (fr job y s.x) σ) (rr job) (erase T (fr job y s.x)) = ↑a - 36028797018963968
    --> ⊢ Rp (if fr job y s.x ∈ T then h2 else h) ((erase T (fr job y s.x)).erase 0)
    · exact r
    --> e : amp (update η (fr job y s.x) σ) (rr job) (erase T (fr job y s.x)) = ↑a - 36028797018963968
    --> ⊢ … = if 0 ∈ erase T (fr job y s.x) then 1 else sc (update η (fr job y s.x) σ 0)
    · split; simp [‹fr job y s.x = 0›]; /-> h✝ : ¬fr job y s.x = 0  ⊢ md = if 0 ∈ erase T (fr job y s.x) then 1 else sc (update η (fr job y s.x) σ 0) -/ simp [Ne.symm ‹¬ fr job y s.x = 0›, C.3]
    --> e : amp (update η (fr job y s.x) σ) (rr job) (erase T (fr job y s.x)) = ↑a - 36028797018963968
    --> ⊢ amp (update η (fr job y s.x) σ) (rr job) (erase T (fr job y s.x)) = ↑a - 36028797018963968
    · exact e
  rw [born, along, bornT, if_pos o, Ap, An]; simp only [o, show sc 0 = 0 from rfl, if_true, i] at P ⊢
  --> P : ∀ {h md ap an np : ℕ}, np ≤ 256 → Seen job y S s h md ap an (1 - 0) np → …
  --> ⊢ Mean (Past 2) (fun d => go d (if fr job y s.x ∈ T then h2 else h) … ap an (coin d (mag ap) (mag an))) (u + 256 * coinP (↑ap - 36028797018963968) (↑an - 36028797018963968) * v)
  refine (coin_spec (X := fun n d => go d _ _ ap an n) _ _ fun n l => ⟨P (by omega) fun e _ => ⟨?_, by simp [o]⟩, Z n (by omega)⟩).mono (by simp [coinP, mag_sq])
  --> n : ℕ;  l : n < 257;  e : ℕ;  x✝ : nq n e ≠ 0
  --> ⊢ Dat job y S (s.lk (1 - 0) e).η … (if … = 4 then sc (kd e) else if cd (fr job y s.x) = 2147516416 then 4 else md) (if e < 48 then ap else an)
  rw [M]; refine D ?_ (kd_ne e); rw [kd]; split; exact Ap; /-> h✝ : ¬e < 48  ⊢ amp ((s.see (-1)).η ∘ ph job y) (rr job) (erase T (fr job y s.x)) = ↑an - 36028797018963968 -/ exact An

theorem land_spec {et am Rs aux hot} {F : Draw → ℕ → ℕ → ℕ → ℕ → ℕ → ℕ → ℕ → ℕ → ℕ → ℕ → ℕ → ℕ → ℕ → ℕ → ℕ → ℕ → ℕ} (sm : Sm S) (Y : YB y) (X : XB s.x) (I : s.Inv Rs) (t : m = s.m + OL ∧ c = s.c + OL)
    (O : Orc et am s.η) (D : Dat job y S s.η h md a) (G : ∀ {h md ap an new np} ax ho k b, Seen job y S s h md ap an new np →
      Jumps k b np (fun e => VV job y S (sg + new / 2 * sc (kd e)) K ((s.lk new e).mv e)) fun w w2 g tot d => F d h md ap an new ax ho k b np w w2 g tot) :
    Good 1 (landF · job (cd y) sg (cd s.x) m c h md a aux hot k b R n et am fun d u t i ax ho r r2 k b R => onF d job (cd y) (cd s.x) h md a u t i ax ho r r2 k b R am F) (R - wt k b * VV job y S sg (K + 1) s) := by
  unfold landF; rw [O.et X.bd, frame_spec Y.bd X.bd]; extract_lets t' u ins o ho ax z z2 p r r2 s1 s2 go stop
  --> t' u ins o ho ax z z2 p r r2 s1 s2 : ℕ;  go stop : Draw → ℕ → ℕ → ℕ → ℕ
  --> ⊢ Good 1 (fun x => if job < 8 ∧ h < 4294967296 ∧ md ≠ 1 then R else fork x (forkg job ax k b s1 s2 R) s1 s2 k b R go stop) …
  refine .ite (fun ⟨j, a, b⟩ => .const ?_) fun _ => ?_
  --> D : Dat job y S s.η h md a✝;  x✝ : job < 8 ∧ h < 4294967296 ∧ md ≠ 1;  j : job < 8
  --> a : h < 4294967296;  b : md ≠ 1  ⊢ ↑R ≤ ↑R - wt k b✝ * VV job y S sg (K + 1) s
  · have o : 0 ∉ cls (s.η ∘ ph job y) S := fun o => b (D.1.3.trans (if_pos o))
    rw [D.1.1.small, erase_eq_of_notMem o] at a
    --> a : cls (s.η ∘ ph job y) S = ∅
    have : Ub (rr job) job S (Pay job) y s 0 := stopping (fun s => cls (s.η ∘ ph job y) S = ∅) (fun _ => 0) a fun s a =>
      .inr ⟨by simp [update_ph, cls_update, a], by simp [a, endF, Ind, j.not_ge, Super.const]⟩
    simp [VV, abs_nonpos_iff.1 (this _)]
  --> x✝ : ¬(job < 8 ∧ h < 4294967296 ∧ md ≠ 1)  ⊢ Mean (Past 1) (fun x => …) …
  have w (n : o ≠ 0) : ¬ 1 < job % 4 ∧ s.η (if job % 2 = 0 then s.x else 0) = 0 ∧ fr job y (if job % 2 = 0 then s.x else 0) ∉ S := by
    have k {x} (b : Bd 4200 x) : 1 - (sc (s.η x) + has h md (cd (fr job y x))) ≠ 0 → s.η x = 0 ∧ fr job y x ∉ S := by
      simp only [D.1.has (fr_bd job Y.bd b), mem_fr]; /-> ⊢ 1 - (sc (s.η x) + if fr job y x ∈ S ∧ s.η x = 0 then 1 else 0) ≠ 0 → s.η x = 0 ∧ fr job y x ∉ S -/ cases s.η x <;> by_cases m : fr job y x ∈ S <;> simp [sc, m]
    simp only [o, ← cd_zero, O.et .zero, frame_spec Y.bd .zero] at n
    --> n : (if 1 < job % 4 then 0 else 1 - if job % 2 = 0 then t' + ins else sc (s.η 0) + has h md (cd (fr job y 0))) ≠ 0
    split_ifs at n ⊢; /-> h✝¹ : job % 2 = 0;  h✝ : 1 < job % 4;  n : 0 ≠ 0  ⊢ ¬1 < job % 4 ∧ s.η s.x = 0 ∧ fr job y s.x ∉ S -/ all_goals first | omega | exact ⟨‹_›, k X.bd n⟩ | exact ⟨‹_›, k .zero n⟩
  obtain ⟨P, d⟩ := D.dep sm
  --> P : dep h ≤ 160;  d : ∀ (k e : ℕ), Dp job S y (dep h) (s.lk k e)
  have M (k e) := must_spec (k := k) (e := e) sm Y X t.2 D (ax % 16)
  --> M : ∀ (k e : ℕ), Mk job y S (s.lk k e) (must job (cd y) (cd s.x) c h md (ax % 16))
  have H (e) (l : e < 96) : VV job y S sg K (s.nx e) ≤ jv r e + jv r2 e := pot_spec (s := s.lk 0 e) sm Y X (I.see _) t P (d _ _) (M ..)
    (second_spec sm Y X t.2 D _ fun j n => ⟨by have := (w n).1; omega, by simpa [j] using (w n).2.symm⟩) l
  obtain ⟨B, S1, S2⟩ := most_spec k b r r2
  --> B : ℝ;  S1 : Super (fun e => jv r e + jv r2 e) B;  S2 : wt k b * B * 2 ^ 18 ≤ ↑(most k b r r2)
  have EN := ends_spec (job := job) Y X t.2 D.1
  --> EN : ends job (cd y) (cd s.x) c h md = 1 ↔ y = pt job s.x ∧ Ind job (cls (s.η ∘ ph job y) S) s
  rw [VV, vl_succ, mul_add, TT_def, ← av_mul]
  --> ⊢ Mean (Past 1) … (↑R - wt k b * ((av (born (rr job) job y S s) (1 - born (rr job) job y S s) fun j => (-1) ^ sg * vl (rr job) K job S (Pay job) y (s.nx j)) + (-1) ^ sg * endF job y (Pay job) (cls (s.η ∘ ph job y) S) s))
  have Q {q : ℝ} (h : 0 ≤ q ∧ 0 ≤ 1 - q) : av q (1 - q) (fun e => VV job y S sg K (s.nx e)) ≤ B := by
    cases h; grw [av_le ‹_› ‹_› H, av_lin, S1.1, S1.2]; /-> h : ℕ;  D : Dat job y S s.η h md a;  P : dep h ≤ 160;  d : ∀ (k e : ℕ), Dp job S y (dep h) (s.lk k e);  M : ∀ (k e : ℕ), Mk job y S (s.lk k e) (must job (cd y) (cd s.x) c h md (ax % 16));  EN : ends job (cd y) (cd s.x) c h md = 1 ↔ y = pt job s.x ∧ Ind job (cls (s.η ∘ ph job y) S) s;  left✝ : 0 ≤ q;  right✝ : 0 ≤ 1 - q  ⊢ q * B + (1 - q) * B ≤ B -/ linarith only
  refine fork_spec (fun k b R l => ?_) (fun n k b R l => ?_) (Q (born_coin ..)) S2 ?_
  --> S2 : wt k✝ b✝ * B * 2 ^ 18 ≤ ↑(most k✝ b✝ r r2)
  --> l : wt k b * (2049 / 2048 * (2049 / 2048 * (2049 / 2048 * B))) ≤ ↑R
  --> ⊢ Good 3 (fun x => go x k b R) (↑R - wt k b * av (born (rr job) job y S s) (1 - born (rr job) job y S s) …)
  · obtain ⟨u, v, E⟩ : ∃ u v, ∀ q, R - wt k b * av (q / 256) (1 - q / 256) (fun e => VV job y S sg K (s.nx e)) = u + q * v := by
      generalize (fun e => VV ..) = f
      --> f : ℕ → ℝ  ⊢ ∃ u v, ∀ (q : ℝ), ↑R - wt k b * av (q / 256) (1 - q / 256) f = u + q * v
      exact ⟨R - wt k b * av 0 1 f, wt k b * (av 0 1 f - av 1 0 f) / 256, fun q => by rw [av_lin]; /-> q : ℝ  ⊢ ↑R - wt k b * (q / 256 * av 1 0 f + (1 - q / 256) * av 0 1 f) = ↑R - wt k b * av 0 1 f + q * (wt k b * (av 0 1 f - av 1 0 f) / 256) -/ ring⟩
    refine (look_spec (u := u) (go := fun d h md ap an np => leap d job (cd y) (cd s.x) h ax ho k b np r r2 R (F d h md ap an (1 - t') ax ho k b np · · · · · R)) (v := v) Y.bd X.bd O D (fun n h => ?_) fun h q => ?_).more.mono (by simp [← E])
    --> D : Dat job y S s.η h✝ md a;  x✝ : ¬(job < 8 ∧ h✝ < 4294967296 ∧ md ≠ 1);  P : dep h✝ ≤ 160
    --> d : ∀ (k e : ℕ), Dp job S y (dep h✝) (s.lk k e)
    --> M : ∀ (k e : ℕ), Mk job y S (s.lk k e) (must job (cd y) (cd s.x) c h✝ md (ax % 16))
    --> EN : ends job (cd y) (cd s.x) c h✝ md = 1 ↔ y = pt job s.x ∧ Ind job (cls (s.η ∘ ph job y) S) s
    --> h : n ≤ 256  ⊢ 0 ≤ u + ↑n * v
    · grw [← E, Q ⟨by positivity, by rify at h; linarith only [h]⟩]; /-> ⊢ 0 ≤ ↑R - wt k b * B -/ linarith only [l, R.cast_nonneg (α := ℝ)]
    --> D : Dat job y S s.η h✝¹ md a;  x✝ : ¬(job < 8 ∧ h✝¹ < 4294967296 ∧ md ≠ 1);  P : dep h✝¹ ≤ 160
    --> d : ∀ (k e : ℕ), Dp job S y (dep h✝¹) (s.lk k e)
    --> M : ∀ (k e : ℕ), Mk job y S (s.lk k e) (must job (cd y) (cd s.x) c h✝¹ md (ax % 16))
    --> EN : ends job (cd y) (cd s.x) c h✝¹ md = 1 ↔ y = pt job s.x ∧ Ind job (cls (s.η ∘ ph job y) S) s
    --> h : np✝ ≤ 256;  q : Seen job y S s h✝ md✝ ap✝ an✝ (1 - sc (s.η s.x)) np✝
    --> ⊢ Good 1 (fun x => leap x job (cd y) (cd s.x) h✝ ax ho k b np✝ r r2 R fun x1 x2 x3 x4 x5 => F x h✝ md✝ ap✝ an✝ (1 - t') ax ho k b np✝ x1 x2 x3 x4 x5 R) (u + ↑np✝ * v)
    have := G ax ho k b q
    --> this : Jumps k b np✝ (fun e => VV job y S (sg + (1 - sc (s.η s.x)) / 2 * sc (kd e)) K ((s.lk (1 - sc (s.η s.x)) e).mv e)) fun w w2 g tot d => F d h✝ md✝ ap✝ an✝ (1 - sc (s.η s.x)) ax ho k b np✝ w w2 g tot
    simp only [show (1 - sc (s.η s.x)) / 2 = 0 ∧ 1 - sc (s.η s.x) ≠ 2 by omega, zero_mul, add_zero, St.lk, if_false] at this
    --> this : Jumps k b np✝ (fun e => VV job y S sg K ({ x := s.x, m := s.m, c := s.c, η := update s.η s.x (kd e) }.mv e)) …
    rw [← E]; /-> ⊢ Good 1 … (↑R - wt k b * av (↑np✝ / 256) (1 - ↑np✝ / 256) fun e => VV job y S sg K (s.nx e)) -/ exact leap_spec this h H
  --> S2 : wt k✝ b✝ * B * 2 ^ 18 ≤ ↑(most k✝ b✝ r r2);  n : s2 ≠ 0
  --> l : wt k b * (2049 / 2048 * (2049 / 2048 * (2049 / 2048 * ((-1) ^ sg * endF job y (Pay job) (cls (s.η ∘ ph job y) S) s)))) ≤ ↑R
  --> ⊢ Good 3 (fun x => stop x k b R) (↑R - wt k b * ((-1) ^ sg * endF job y (Pay job) (cls (s.η ∘ ph job y) S) s))
  · obtain ⟨rfl, i⟩ := EN.1 (ite_ne_right_iff.1 n).1.2
    --> Y : YB (pt job s.x);  D : Dat job (pt job s.x) S s.η h md a
    --> G : ∀ {h md ap an new np : ℕ} (ax ho k b : ℕ), Seen job (pt job s.x) S s h md ap an new np → Jumps k b np (fun e => VV job (pt job s.x) S (sg + new / 2 * sc (kd e)) K ((s.lk new e).mv e)) …
    --> w : o ≠ 0 → ¬1 < job % 4 ∧ … ∧ fr job (pt job s.x) (if job % 2 = 0 then s.x else 0) ∉ S
    --> d : ∀ (k e : ℕ), Dp job S (pt job s.x) (dep h) (s.lk k e)
    --> M : ∀ (k e : ℕ), Mk job (pt job s.x) S (s.lk k e) (must job (cd (pt job s.x)) (cd s.x) c h md (ax % 16))
    --> H : ∀ e < 96, VV job (pt job s.x) S sg K (s.nx e) ≤ jv r e + jv r2 e
    --> EN : ends job (cd (pt job s.x)) (cd s.x) c h md = 1 ↔ pt job s.x = pt job s.x ∧ Ind job (cls (s.η ∘ ph job (pt job s.x)) S) s
    --> Q : ∀ {q : ℝ}, 0 ≤ q ∧ 0 ≤ 1 - q → (av q (1 - q) fun e => VV job (pt job s.x) S sg K (s.nx e)) ≤ B
    --> l : wt k b * (2049 / 2048 * (2049 / 2048 * (2049 / 2048 * ((-1) ^ sg * endF job (pt job s.x) (Pay job) (cls (s.η ∘ ph job (pt job s.x)) S) s)))) ≤ ↑R
    --> i : Ind job (cls (s.η ∘ ph job (pt job s.x)) S) s
    --> ⊢ Good 3 (fun x => stop x k b R) (↑R - wt k b * ((-1) ^ sg * endF job (pt job s.x) (Pay job) (cls (s.η ∘ ph job (pt job s.x)) S) s))
    obtain ⟨C, A⟩ := D
    --> C : Cur (s.η ∘ ph job (pt job s.x)) h md (cls (s.η ∘ ph job (pt job s.x)) S)
    --> A : amp (s.η ∘ ph job (pt job s.x)) (rr job) (cls (s.η ∘ ph job (pt job s.x)) S) = ↑a - 36028797018963968
    rw [endF, if_pos ⟨rfl, i⟩] at l ⊢; rw [ph_pt] at C A l ⊢
    --> l : wt k b * (2049 / 2048 * (2049 / 2048 * (2049 / 2048 * ((-1) ^ sg * Pay job (cls (s.η ∘ ph job s.x) S) s)))) ≤ ↑R
    --> C : Cur (s.η ∘ ph job s.x) h md (cls (s.η ∘ ph job s.x) S)
    --> A : amp (s.η ∘ ph job s.x) (rr job) (cls (s.η ∘ ph job s.x) S) = ↑a - 36028797018963968
    --> ⊢ Good 3 (fun x => stop x k b R) (↑R - wt k b * ((-1) ^ sg * Pay job (cls (s.η ∘ ph job s.x) S) s))
    exact (final_spec O X.bd C (sm.sub (by simp +contextual)) A (by linarith only [l, R.cast_nonneg (α := ℝ)])).more
  --> ⊢ wt k b * ((-1) ^ sg * endF job y (Pay job) (cls (s.η ∘ ph job y) S) s) * 2 ^ 18 ≤ ↑s2
  by_cases n : o = 0; swap; /-> n : ¬o = 0 -/ simp [owed (w n).1 rfl (w n).2.1 (mt (cls_sub _ _ ·) (w n).2.2)]
  --> n : o = 0
  simp only [s2, n, EN, true_and, endF]; split_ifs with i; swap; /-> i : ¬(y = pt job s.x ∧ Ind job (cls (s.η ∘ ph job y) S) s)  ⊢ wt k b * ((-1) ^ sg * 0) * 2 ^ 18 ≤ ↑0 -/ simp
  --> i : y = pt job s.x ∧ Ind job (cls (s.η ∘ ph job y) S) s
  --> ⊢ wt k b * ((-1) ^ sg * Pay job (cls (s.η ∘ ph job y) S) s) * 2 ^ 18 ≤ ↑(upr k (b + paid job p (cd s.x / 65536 + anchor job (cd y) p z / 65536) - 524288) * 262144)
  obtain ⟨v, ⟨A, Z⟩, m⟩ : ∃ v, (anchor job (cd y) p z = cd v ∧ ZB v) ∧ (v.1 = -p ∨ v ∈ cls (s.η ∘ ph job y) S) := by
    obtain q | q | ⟨v, q, a, b, c⟩ := M 2 0
    --> q : must job (cd y) (cd s.x) c h md (ax % 16) = 0
    iterate 2 exact ⟨_, anchor_none P (by omega) _, .inl rfl⟩
    --> t : ↑m = s.m + 32768 ∧ ↑c✝ = s.c + 32768;  D : Dat job y S s.η h md a✝
    --> M : ∀ (k e : ℕ), Mk job y S (s.lk k e) (must job (cd y) (cd s.x) c✝ h md (ax % 16))
    --> S2 : wt k b✝ * B * 2 ^ 18 ≤ ↑(most k b✝ r r2)
    --> EN : ends job (cd y) (cd s.x) c✝ h md = 1 ↔ y = pt job s.x ∧ Ind job (cls (s.η ∘ ph job y) S) s
    --> v : Site;  q : must job (cd y) (cd s.x) c✝ h md (ax % 16) = cd v;  a : UB v;  b : (s.lk 2 0).η v = 0
    --> c : fr job y v ∈ S
    exact ⟨_, ⟨by rw [show z = _ from q, anchor_some Y a], sm _ c⟩, .inr (mem_fr.2 ⟨c, b⟩)⟩
  grw [le_sg (pay_bound job i.2 fun l => ⟨d 2 0 l, m⟩), Nat.cast_mul, ← upr_ge k _ (b - B₀ + pd job p (s.x.1 + v.1)) 0 ?_, bp_add, wt]; push_cast; /-> ⊢ ↑k * bp (↑b - 524288) * bp (pd job (dep h) (s.x.1 + v.1)) * 2 ^ 18 ≤ ↑k * (bp (↑b - 524288) * bp (pd job p (s.x.1 + v.1))) * 2 ^ 0 * 262144 -/ linarith only
  --> ⊢ ↑b - 524288 + pd job p (s.x.1 + v.1) + 256 * ↑0 ≤ ↑… - 524288
  have := X.bd.lev; have := Z.bd.lev; rw [A, paid_eq, pd]; /-> this✝ : ↑(cd s.x / 65536) = s.x.1 + 32768;  this : ↑(cd v / 65536) = v.1 + 32768  ⊢ ↑b - 524288 + (↑(pbase job p) - 524288 - if job < 8 then 177 * max 0 (s.x.1 + v.1) else 0) + 256 * ↑0 ≤ ↑(b + (pbase job p - if job < 8 then 177 * (cd s.x / 65536 + cd v / 65536 - 65536) else 0) - 524288) - 524288 -/ split <;> omega

theorem walk_spec {Rs H ap an new f} (sm : Sm S) (Y : YB y) (l : f < K ∧ f % 3 = 0) (X : XB s.x) (I : s.Inv Rs) (t : m = s.m + OL ∧ c = s.c + OL)
    (O : Hist H n s.η) (D : Seen job y S s h md ap an new np) (ax ho k b) :
    Jumps k b np (fun e => VV job y S (sg + new / 2 * sc (kd e)) K ((s.lk new e).mv e))
      fun w w2 g tot d t R => walk job (cd y) f n H sg (cd s.x) m c d h md ap an new ax ho k b np w w2 g tot t R := by
  induction f using Nat.strong_induction_on generalizing K s n H sg m c h md ap an new ax ho k b np with | _ f ih
  --> ih : ∀ m < f, ∀ {h md m_1 c n K sg np : ℕ} {s : St} {H : ℕ → ℕ} {ap an new : ℕ}, m < K ∧ m % 3 = 0 → XB s.x → St.Inv Rs s → ↑m_1 = s.m + 32768 ∧ ↑c = s.c + 32768 → Hist H n s.η → Seen job y S s h md ap an new np → ∀ (ax ho k b : ℕ), Jumps k b np (fun e => VV job y S (sg + new / 2 * sc (kd e)) K ((s.lk new e).mv e)) fun w w2 g tot d t R => walk job (cd y) m n H sg (cd s.x) m_1 c d h md ap an new ax ho k b np w w2 g tot t R
  intro w w2 g tot B; unfold walk walkF; simp only [l.2, if_true]; unfold jumpF
  --> w w2 g tot : ℕ;  B : ℕ → ℝ  ⊢ (long)
  refine .next (.fuel (f := f) fun q => ih (f - 1 - 2) (by omega) (by omega) X I t O D _ _ _ _ _ _ _ _ _) fun e q z k b R _ => ?_
  --> e : ℕ;  q : e < 96
  --> z : k✝ * (nq np e * (jw e / 4294967296)) ≠ 0 ∧ jsafe np w w2 e + jmore np g e < jsafe np w w2 (e + 1) + jmore np g (e + 1)
  --> R : ℕ;  x✝ : wt k b * (2049 / 2048 * (2049 / 2048 * (2049 / 2048 * B e))) ≤ ↑R  ⊢ (long)
  obtain ⟨D, N⟩ := D e fun o => z.1 (by simp [o])
  --> D : Dat job y S (s.lk new e).η h (if md = 4 then sc (kd e) else md) (if e < 48 then ap else an)
  --> N : new = 2 ∨ new = 0 ∧ s.η s.x = kd e ∨ new = 1 ∧ s.η s.x = 0  ⊢ (long)
  obtain _ | K := K; /-> l : f < 0 ∧ f % 3 = 0  ⊢ (long) -/ omega
  --> l : f < K + 1 ∧ f % 3 = 0  ⊢ (long)
  have X' := X.bd.add (jd_bd e); have := X.bd.lev; have L := X'.lev; have := X'.lat
  --> X' : Bd (4200 + 9) (s.x + jd e);  this✝ : ↑(cd s.x / 65536) = s.x.1 + 32768
  --> L : ↑(cd (s.x + jd e) / 65536) = (s.x + jd e).1 + 32768
  --> this : ↑(cd (s.x + jd e) % 65536) = (s.x + jd e).2 + 32768  ⊢ (long)
  simp only [(jw_spec q).2.1, X.bd.cadd (jd_bd e), show (if e < 48 then 2 else 3) = sc (kd e) by rw [kd]; /-> ⊢ (if e < 48 then 2 else 3) = sc (if e < 48 then 1 else -1) -/ split <;> rfl]
  refine .ite (fun g => ?_) fun _ => .zero
  --> z : … ∧ jsafe np w w2 e + jmore np g✝ e < jsafe np w w2 (e + 1) + jmore np g✝ (e + 1)
  --> g : 32512 ≤ cd (s.x + jd e) / 65536 ∧ cd (s.x + jd e) / 65536 < 33024 ∧ 32512 ≤ cd (s.x + jd e) % 65536 ∧ cd (s.x + jd e) % 65536 < 33024
  --> ⊢ (long)
  replace X' : XB (s.x + jd e) := by unfold XB; /-> ⊢ -256 ≤ (s.x + jd e).1 ∧ (s.x + jd e).1 < 256 ∧ -256 ≤ (s.x + jd e).2 ∧ (s.x + jd e).2 < 256 -/ omega
  replace I : ((s.lk new e).mv e).Inv Rs := .mv (by rw [St.lk]; split; exact I; exact I.see _) e
  replace t : (max m (cd (s.x + jd e) / P16) : ℕ) = (s.mv e).m + OL ∧ mvc (cd s.x / P16) (cd (s.x + jd e) / P16) m c = (s.mv e).c + OL := by
    rw [Prod.fst_add] at L; rw [mvc_eq, St.mv_m, St.mv_c]; simp only [Nat.cast_ite]; /-> L : ↑(cd (s.x + jd e) / 65536) = s.x.1 + (jd e).1 + 32768  ⊢ ↑(max m (cd (s.x + jd e) / 65536)) = max s.m (s.x.1 + (jd e).1) + 32768 ∧ (if cd (s.x + jd e) / 65536 < c then ↑(m + 1) else if cd s.x / 65536 < c then ↑(cd (s.x + jd e) / 65536) else ↑c) = (if s.x.1 + (jd e).1 < s.c then s.m + 1 else if s.x.1 < s.c then s.x.1 + (jd e).1 else s.c) + 32768 -/ omega
  replace O : Hist (push (n / 3) (put n (H (n / 3)) (pack (cd s.x) (sc (kd e)))) H) (n + new % 2) (s.lk new e).η := by
    obtain rfl | ⟨rfl, a⟩ | ⟨rfl, a⟩ := N; exact O.push _ le_rfl; simpa [St.lk, ← a] using O.push _ le_rfl; /-> a : s.η s.x = 0;  D✝ : Seen job y S s h md ap an 1 np;  D : Dat job y S (s.lk 1 e).η h (if md = 4 then sc (kd e) else md) (if e < 48 then ap else an);  I : St.Inv Rs ((s.lk 1 e).mv e)  ⊢ Hist (push (n / 3) (put n (H (n / 3)) (pack (cd s.x) (sc (kd e)))) H) (n + 1 % 2) (s.lk 1 e).η -/ exact O.see a (kd_ne e) X
  refine .ite (fun _ => .zero) fun q => .ite (fun _ => ?_) fun _ => .zero
  --> q : ¬f = 0;  x✝ : (n + new % 2) / 3 < 64  ⊢ (long)
  have p : (f - 1) % 3 = 2 ∧ (f - 1 - 1) % 3 = 1 ∧ f - 1 ≠ 0 ∧ f - 1 - 1 ≠ 0 := by clear * - l q; omega
  iterate 2 unfold walk walkF; simp only [p, Nat.sub_zero, Nat.reduceEqDiff, if_true, if_false]
  exact (land_spec (s := (s.lk new e).mv e) sm Y X' I t O.orc D fun _ _ _ _ D =>
    ih _ (by omega) (s := (s.lk new e).mv e) (by omega) X' I t O D _ _ _ _).more

theorem first_spec (sm : Sm S) (Y : YB y) (l : 2000 < K) (D : Dat job y S 0 h md a) :
    Good 1 (Prog.first · job (cd y) h md a k b R) (R - wt k b * ((-1) ^ side * vy (rr job) (-1) K job S (Pay job) y)) := by
  simp -zeta only [first_eq, walk0_eq]; rw [← cd_zero]; extract_lets m ho o ax z p z2
  --> m ho o ax z p z2 : ℕ
  --> ⊢ Good 1 (fun x => have go := fun w w2 g tot t => walk job (cd y) 1998 0 (fun x => 0) side (cd 0) m (m + 1) x h md a a 2 ax ho k b 128 w w2 g tot t R; leap x job (cd y) (cd 0) h ax ho k b 128 (pot1 job (cd y) (cd 0) m (m + 1) p z z2) (pot2 job (cd y) (cd 0) p z z2) R go) …
  let s := start (span2 job 0)
  have t : m = s.m + OL ∧ (m + 1 : ℕ) = s.c + OL := by dsimp only [s, start]; /-> ⊢ ↑m = ↑(span2 job 0) + 32768 ∧ ↑(m + 1) = ↑(span2 job 0) + 1 + 32768 -/ omega
  have X : XB s.x := by simp [XB, s, start]
  obtain ⟨P, d⟩ := D.dep (s := s) sm
  --> P : dep h ≤ 160;  d : ∀ (k e : ℕ), Dp job S y (dep h) (s.lk k e)
  have J := walk_spec (s := s) (new := 2) (sg := side) (np := 128) (H := fun _ => 0) (h := h) (md := md) (ap := a) (an := a) (job := job)
    sm Y (f := 1998) (K := K) (by omega) X (start_inv _) t .nil (fun e _ => ⟨by rwa [ite_self, if_neg D.1.ne4], .inl rfl⟩) ax ho k b
  --> J : Jumps k b 128 (fun e => VV job y S (side + 2 / 2 * sc (kd e)) K ((s.lk 2 e).mv e)) fun w w2 g tot d t R => walk job (cd y) 1998 0 (fun x => 0) side (cd s.x) m (m + 1) d h md a a 2 ax ho k b 128 w w2 g tot t R
  refine (leap_spec (r := pot1 job (cd y) (cd 0) m (m + 1) p z z2) (r2 := pot2 job (cd y) (cd 0) p z z2) (R := R) J (by omega) fun e q =>
    pot_spec (s := s.lk 2 e) sm Y X (start_inv _) t P (d _ _) (must_spec (s := s) sm Y X t.2 D _) ?_ q).mono (le_of_eq ?_)
  --> e : ℕ;  q : e < 96  ⊢ Sec job y S (s.lk 2 e) z2
  · unfold z2; split_ifs with q; swap; /-> q : ¬(o = 1 ∧ ax / 16 % 16 = 14)  ⊢ Sec job y S (s.lk 2 e) (second job (cd y) (cd 0) (m + 1) h md (ax / 16 % 16) 0) -/ exact second_spec sm Y X t.2 D _ (by simp)
    --> q : o = 1 ∧ ax / 16 % 16 = 14  ⊢ Sec job y S (s.lk 2 e) (cd 0)
    obtain ⟨j, q⟩ := ite_ne_right_iff.1 (q.1.trans_ne one_ne_zero)
    --> j : job % 4 = 1;  q : 1 - has h md (frame job (cd y) (cd 0)) ≠ 0
    rw [frame_spec Y.bd .zero, D.1.has (fr_bd job Y.bd .zero)] at q
    --> q : (1 - if fr job y 0 ∈ cls (0 ∘ ph job y) S then 1 else 0) ≠ 0
    exact cd_zero ▸ blk_owed j (fun m => by simp [m] at q) rfl
  --> ⊢ (↑R - wt k b * av (↑128 / 256) (1 - ↑128 / 256) fun e => VV job y S (side + 2 / 2 * sc (kd e)) K ((s.lk 2 e).mv e)) = ↑R - …
  congr 2; rw [vy, dl_def, av_lin (1 / 2)]
  --> ⊢ (av (↑128 / 256) (1 - ↑128 / 256) …) = (-1) ^ side * ((1 / 2 * av 1 0 fun e => vl (rr job) K job S (Pay job) y ((start (span2 job 0)).mv e)) + -1 / 2 * av 0 1 fun e => vl (rr job) K job S (Pay job) y ((start (span2 job 0)).mv e))
  refine (av_kd fun σ e => VV job y S (side + 2 / 2 * sc σ) K (s.mv e)).trans ?_
  --> ⊢ ((↑128 / 256 * av 1 0 fun e => VV job y S (side + 2 / 2 * sc 1) K (s.mv e)) + (1 - ↑128 / 256) * av 0 1 fun e => VV job y S (side + 2 / 2 * sc (-1)) K (s.mv e)) = …
  simp [av_mul, sc, s]; ring

end W
end
end

section -- W.Root

/-! From a root, the program picks a job and an end point. -/
noncomputable section
set_option maxHeartbeats 300000
namespace W
open Finset Function Prog Eqs Chance
open scoped Classical

theorem jobbit (job : ℕ) : job % 2 < 2 := job.mod_lt two_pos

def lev (f : Site → ℝ) (l : ℕ) : ℝ :=
  if l = 1024 then ∑' y, f y - ∑ l ∈ range 1024, ∑ s ∈ range 1408, f (cell l s) else ∑ s ∈ range 1408, f (cell l s)
theorem sum_lev (f) : ∑ l ∈ range 1025, lev f l = ∑' y, f y := by
  unfold lev; /-> ⊢ (∑ l ∈ range 1025, if l = 1024 then ∑' (y : Site), f y - ∑ l ∈ range 1024, ∑ s ∈ range 1408, f (cell l s) else ∑ s ∈ range 1408, f (cell l s)) = ∑' (y : Site), f y -/ rw [sum_range_succ _ 1024, if_pos rfl, sum_ite_of_false fun _ h => (mem_range.1 h).ne, add_sub_cancel]
theorem wt_mul (k a b) : wt (k * a) b = wt k b * a := by simp [wt]; /-> ⊢ ↑k * ↑a * bp (↑b - 524288) = ↑k * bp (↑b - 524288) * ↑a -/ ring

variable [Prog]

structure Root (h md : ℕ) (S : FS) : Prop where
  cur : Cur 0 h md S
  sm : Sm S
def Bnd (G : FS → ℝ) : Prop := ∀ {h md S}, Root h md S → |G S| ≤ bp ((need h + prt S * minor : ℕ) - B₀)
def SV (K : ℕ) (S : FS) : ℝ := (-1) ^ side * VR K S

variable [Eqs] {job h md a hq l K k b R aux p i r : ℕ} {z : Site} {S : FS} {f : Site → ℝ}

theorem hq_spec (Z : ZB z) : hqof (cd z) = z.1 + 160 ∧ hqof (cd z) < 341 := by have := Z.bd.lev; unfold ZB at Z; rw [hqof_eq]; /-> Z : -160 ≤ z.1 ∧ z.1 ≤ 180 ∧ -100 ≤ z.2 ∧ z.2 ≤ 126;  this : ↑(cd z / 65536) = z.1 + 32768  ⊢ ↑(cd z / 65536 - 32608) = z.1 + 160 ∧ cd z / 65536 - 32608 < 341 -/ omega
theorem Hz_at {tb} (u : Site) (l s : ℕ) (h : Hw 0 (pj tb u) ∧ l = u.1 + OL ∧ s = (pj tb u).2 + OL) : Hz tb u ≤ hf tb (l * P16 + s) - B₀ := by
  rw [Hz, if_pos h.1, show cd (pj tb u) = l * P16 + s by rw [cd_def]; dsimp only [pj] at *; /-> h : Hw 0 (u.1, if tb = 1 then u.2 else 0) ∧ ↑l = u.1 + 32768 ∧ ↑s = (if tb = 1 then u.2 else 0) + 32768  ⊢ (2147516416 + 65536 * u.1 + if tb = 1 then u.2 else 0).toNat = l * 65536 + s -/ omega]
theorem brk_spec (Z : ZB z) (q : hq = z.1 + 160) : HH z 0 ≤ bp (brk hq - B₀) := by
  unfold ZB at Z
  --> Z : -160 ≤ z.1 ∧ z.1 ≤ 180 ∧ -100 ≤ z.2 ∧ z.2 ≤ 126
  have := a_brk hq (by omega) (z.2 + 100).toNat (by omega)
  --> this : hf 1 ((32928 - hq) * 65536 + (32868 - (z.2 + 100).toNat)) + 524288 ≤ brk hq + htop 1
  grw [HH, Hz_zero, Hz_at _ (32928 - hq) (32868 - (z.2 + 100).toNat) (by rw [pj_one, Hw]; site), ← bp_add]; /-> ⊢ bp (-(↑(htop 1) - 524288) + (↑(hf 1 ((32928 - hq) * 65536 + (32868 - (z.2 + 100).toNat))) - 524288)) ≤ bp (↑(brk hq) - 524288) -/ exact bp_le (by omega)

theorem srow_adr {ty} (t : ty < 4) (a : l < 1364) (x) : lift (srow ty l) x % P26 < 33554432 := by
  have v := a_S ty t l a
  --> v : badS ty l (srow ty l) = 0
  simp only [badS_eq, Nat.add_eq_zero_iff] at v; simp only [lift_eq, row_split]; /-> v : srow ty l % 67108864 / 33554432 = 0 ∧ (∑ x ∈ range 1634, if ty % 2 = 0 ∧ x ≠ 500 then 0 else short (srow ty l) x 1 (if ty < 2 then hf (ty % 2) ((32320 + l) * 65536 + (32268 + x)) else (hf (ty % 2) ((32320 + l) * 65536 + (32268 + x)) + 1572864 + 3) / 4)) = 0  ⊢ srow ty l % 67108864 < 33554432 -/ omega
theorem srow_spec (ty tb l i : ℕ) (u : Site) (h : ty < 4 ∧ l < 1364 ∧ i < 1634 ∧ ty % 2 = tb ∧ l = u.1 + 448 ∧ i = (pj tb u).2 + 500) :
    ∃ n, bp n ≤ rv (srow ty l) i ∧ Hz tb u ≤ if ty < 2 then n else 4 * n := by
  have v := a_S ty h.1 l h.2.1
  --> v : badS ty l (srow ty l) = 0
  simp only [badS_eq, Nat.add_eq_zero_iff, h.2.2.2.1] at v
  --> v : srow ty l % 67108864 / 33554432 = 0 ∧ (∑ x ∈ range 1634, if tb = 0 ∧ x ≠ 500 then 0 else short (srow ty l) x 1 (if ty < 2 then hf tb ((32320 + l) * 65536 + (32268 + x)) else (hf tb ((32320 + l) * 65536 + (32268 + x)) + 1572864 + 3) / 4)) = 0
  replace v := sum_zero v.2 h.2.2.1
  --> v : (if tb = 0 ∧ i ≠ 500 then 0 else short (srow ty l) i 1 (if ty < 2 then hf tb ((32320 + l) * 65536 + (32268 + i)) else (hf tb ((32320 + l) * 65536 + (32268 + i)) + 1572864 + 3) / 4)) = 0
  have := Hz_at (tb := tb) u (32320 + l) (32268 + i) (by dsimp only [Hw, pj] at h ⊢; /-> h : ty < 4 ∧ l < 1364 ∧ i < 1634 ∧ ty % 2 = tb ∧ ↑l = u.1 + 448 ∧ ↑i = (if tb = 1 then u.2 else 0) + 500  ⊢ (-768 - 0 ≤ u.1 ∧ u.1 < 1408 + 0 ∧ (-768 - 0 ≤ if tb = 1 then u.2 else 0) ∧ (if tb = 1 then u.2 else 0) < 1408 + 0) ∧ ↑(32320 + l) = u.1 + 32768 ∧ ↑(32268 + i) = (if tb = 1 then u.2 else 0) + 32768 -/ omega)
  --> this : Hz tb u ≤ ↑(hf tb ((32320 + l) * 65536 + (32268 + i))) - 524288
  rw [if_neg (by rw [pj] at h; omega)] at v
  --> v : short (srow ty l) i 1 (if ty < 2 then hf tb ((32320 + l) * 65536 + (32268 + i)) else (hf tb ((32320 + l) * 65536 + (32268 + i)) + 1572864 + 3) / 4) = 0
  exact ⟨_, short1_spec v, by clear * - this; /-> ⊢ Hz tb u ≤ if ty < 2 then ↑(if ty < 2 then hf tb ((32320 + l) * 65536 + (32268 + i)) else (hf tb ((32320 + l) * 65536 + (32268 + i)) + 1572864 + 3) / 4) - 524288 else 4 * (↑(if ty < 2 then hf tb ((32320 + l) * 65536 + (32268 + i)) else (hf tb ((32320 + l) * 65536 + (32268 + i)) + 1572864 + 3) / 4) - 524288) -/ split <;> omega⟩

theorem Dom.side (d : Dom job p z f) (k : kind job ≠ 2) (q : hq = z.1 + 160) (a : l < 1024) : ∃ o, proj (job % 2) (cd z) % P16 - 32668 = o ∧ o ≤ 226 ∧
    ∀ s < 1408, |f (cell l s)| ≤ rv (side1 job p hq l) (100 + s) + rv (side2 job p hq l) (o + s) := by
  obtain ⟨o, e, O⟩ : ∃ o, proj (job % 2) (cd z) % P16 - 32668 = o ∧ o = (pj (job % 2) z).2 + 100 :=
    ⟨_, rfl, by rw [proj_spec d.zb.bd, cast_tsub, (d.zb.bd.pj _).lat, pj]; have := d.zb.2.2; /-> this : -100 ≤ z.2 ∧ z.2 ≤ 126  ⊢ max 0 ((z.1, if job % 2 = 1 then z.2 else 0).2 + 32768 - ↑32668) = (z.1, if job % 2 = 1 then z.2 else 0).2 + 100 -/ omega⟩
  have Z := d.zb; have := d.lt; rw [ZB] at Z; rw [pj] at O
  --> O : ↑o = (z.1, if job % 2 = 1 then z.2 else 0).2 + 100
  --> Z : -160 ≤ z.1 ∧ z.1 ≤ 180 ∧ -100 ≤ z.2 ∧ z.2 ≤ 126;  this : job < 512 ∧ p ≤ 160
  refine ⟨o, e, by omega, fun s b => ?_⟩; clear e
  --> s : ℕ;  b : s < 1408
  --> ⊢ |f (cell l s)| ≤ rv (side1 job p hq l) (100 + s) + rv (side2 job p hq l) (o + s)
  by_cases c : pt job (cell l s) = cell l s; swap; rw [d.zero _ c, abs_zero]; /-> c : ¬pt job (cell l s) = cell l s  ⊢ 0 ≤ rv (side1 job p hq l) (100 + s) + rv (side2 job p hq l) (o + s) -/ positivity
  --> c : pt job (cell l s) = cell l s
  have j : kind job = job % 2 := by have := kind_spec job; omega
  replace c := congrArg (·.2) c; rw [pt, if_neg k] at c; dsimp only [pj, cell] at c
  --> c : (if job % 2 = 1 then ↑s - 400 else 0) = ↑s - 400
  have B (ty) (t : ty < 4 ∧ ty % 2 = job % 2 := by omega) := srow_spec ty (job % 2) (l + hq) (o + s) (cell l s - -z) (by dsimp [pj, cell]; /-> ty : ℕ;  t : ty < 4 ∧ ty % 2 = job % 2  ⊢ ty < 4 ∧ l + hq < 1364 ∧ o + s < 1634 ∧ ty % 2 = job % 2 ∧ ↑l + ↑hq = ↑l - 288 - -z.1 + 448 ∧ ↑o + ↑s = (if job % 2 = 1 then ↑s - 400 - -z.2 else 0) + 500 -/ omega)
  --> B : ∀ (ty : ℕ), autoParam (ty < 4 ∧ ty % 2 = job % 2) side._auto_1_8 → ∃ n, bp n ≤ rv (srow ty (l + hq)) (o + s) ∧ Hz (job % 2) (cell l s - -z) ≤ if ty < 2 then n else 4 * n
  have W (n l h) := if_neg (α := ℤ) k ▸ worth_spec (job := job) (p := p) (n := n) (l := l) h
  --> W : ∀ (n : ℕ) (l : ℤ), ↑n = l + 2 * 32768 → pd job p l ≤ ↑(worth job p n) - 524288
  have H := d.le (cell l s)
  --> H : |f (cell l s)| ≤ (if job < 8 then P0 job (cell l s) p z 0 else 0) + HH z 0 * P0 job (cell l s) p (-↑p, 0) (-z)
  simp only [P0, if_neg k] at H
  --> H : |f (cell l s)| ≤ (if job < 8 then bp (pd job p ((cell l s).1 + z.1)) * bp (Hz (kind job) (cell l s - 0)) else 0) + HH z 0 * (bp (pd job p ((cell l s).1 + -↑p)) * bp (Hz (kind job) (cell l s - -z)))
  grw [j, brk_spec d.zb q, W (l + 65248 - p) (_ + -p) (by rw [cell]; omega)] at H
  --> H : |f (cell l s)| ≤ (if job < 8 then bp (pd job p ((cell l s).1 + z.1)) * bp (Hz (job % 2) (cell l s - 0)) else 0) + bp (↑(brk hq) - 524288) * (bp (↑(worth job p (l + 65248 - p)) - 524288) * bp (Hz (job % 2) (cell l s - -z)))
  simp only [side1_eq, side2_eq]
  by_cases u : 8 ≤ job ∧ cutl job hq ≤ l
  --> u : 8 ≤ job ∧ cutl job hq ≤ l  ⊢ (long)
  · obtain ⟨n, a, e⟩ := B (job % 2 + 2)
    --> n : ℤ;  a : bp n ≤ rv (srow (job % 2 + 2) (l + hq)) (o + s)
    --> e : Hz (job % 2) (cell l s - -z) ≤ if job % 2 + 2 < 2 then n else 4 * n  ⊢ (long)
    have two {x a b c} (p : x ≤ bp a) (q : x ≤ bp b) (e : a + 3 * b ≤ 4 * c) : x ≤ bp c :=
      if h : a ≤ c then p.trans (bp_le h) else q.trans (bp_le (by omega))
    rw [if_neg (by omega), zero_add, ← bp_add, ← bp_add] at H
    --> H : |f (cell l s)| ≤ bp (↑(brk hq) - 524288 + (↑(worth job p (l + 65248 - p)) - 524288 + Hz (job % 2) (cell l s - -z)))
    --> ⊢ (long)
    grw [if_pos u, ← rv_nonneg _ (100 + s), zero_add, ← lift_spec, ← a, ← bp_add]
    --> ⊢ |f (cell l s)| ≤ bp (↑((worth job p (l + 65248 - p) + brk hq - 524288 + 3 * cutp job (l + 32480) 32768 (32768 + span2 job 0) (32768 + span2 job 0 + 1) + 3) / 4) - 524288 + n)
    have : cb job (cell l s).1 + (57 * span2 job 0 + 108) ≤ cutp job (l + 32480) OL (OL + span2 job 0) (OL + span2 job 0 + 1) - B₀ := by
      rw [cutp_eq, if_pos (by omega), cb, cell]; /-> ⊢ ↑(pbase job 0) - 524288 + (↑(htop (job % 2)) - 524288) + 57 * (↑(span2 job 1) - (↑l - 288, ↑s - 400).1) + (57 * ↑(span2 job 0) + 108) ≤ ↑(pbase job 0 + htop (job % 2) + 57 * (32768 + span2 job 0 + span2 job 1) + 108 - (524288 + 57 * (l + 32480) + 0)) - 524288 -/ omega
    exact two H (d.cut u.1 _) (by clear * - this e; /-> ⊢ ↑(brk hq) - 524288 + (↑(worth job p (l + 65248 - p)) - 524288 + Hz (job % 2) (cell l s - -z)) + 3 * (cb job (cell l s).1 + (57 * ↑(span2 job 0) + 108)) ≤ 4 * … -/ omega)
  --> u : ¬(8 ≤ job ∧ cutl job hq ≤ l)  ⊢ (long)
  obtain ⟨n, a, e⟩ := B (job % 2)
  --> n : ℤ;  a : bp n ≤ rv (srow (job % 2) (l + hq)) (o + s)
  --> e : Hz (job % 2) (cell l s - -z) ≤ if job % 2 < 2 then n else 4 * n  ⊢ (long)
  refine H.trans (add_le_add ?_ ?_); swap
  --> ⊢ bp (↑(brk hq) - 524288) * (bp (↑(worth job p (l + 65248 - p)) - 524288) * bp (Hz (job % 2) (cell l s - -z))) ≤ rv (if 8 ≤ job ∧ cutl job hq ≤ l then lift (srow (job % 2 + 2) (l + hq)) ((worth job p (l + 65248 - p) + brk hq - 524288 + 3 * cutp job (l + 32480) 32768 (32768 + span2 job 0) (32768 + span2 job 0 + 1) + 3) / 4) else lift (srow (job % 2) (l + hq)) (worth job p (l + 65248 - p) + brk hq - 524288)) (o + s)
  · grw [if_neg u, ← lift_spec, ← a]; simp only [← bp_add]; /-> ⊢ bp (↑(brk hq) - 524288 + (↑(worth job p (l + 65248 - p)) - 524288 + Hz (job % 2) (cell l s - -z))) ≤ bp (↑… - 524288 + n) -/ exact bp_le (by clear * - e; /-> ⊢ ↑(brk hq) - 524288 + … ≤ … + n -/ omega)
  --> ⊢ (if job < 8 then bp (pd job p ((cell l s).1 + z.1)) * bp (Hz (job % 2) (cell l s - 0)) else 0) ≤ rv (if job < 8 ∧ job % 2 = 1 then lift (srow 1 (l + 160)) (worth job p (l + hq + 65088)) else 0) (100 + s)
  split; swap; /-> h✝ : ¬job < 8  ⊢ 0 ≤ rv (if job < 8 ∧ job % 2 = 1 then lift (srow 1 (l + 160)) (worth job p (l + hq + 65088)) else 0) (100 + s) -/ positivity
  --> h✝ : job < 8
  --> ⊢ bp (pd job p ((cell l s).1 + z.1)) * bp (Hz (job % 2) (cell l s - 0)) ≤ rv (if job < 8 ∧ job % 2 = 1 then lift (srow 1 (l + 160)) (worth job p (l + hq + 65088)) else 0) (100 + s)
  have j : job % 2 = 1 := by have := kind_spec job; omega
  obtain ⟨n, a, e⟩ := srow_spec 1 1 (l + 160) (100 + s) (cell l s - 0) (by dsimp [cell]; /-> ⊢ 1 < 4 ∧ l + 160 < 1364 ∧ 100 + s < 1634 ∧ 1 = 1 ∧ ↑l + 160 = ↑l - 288 - 0 + 448 ∧ 100 + ↑s = ↑s - 400 - 0 + 500 -/ omega)
  --> a✝ : bp n✝ ≤ rv (srow (job % 2) (l + hq)) (o + s)
  --> e✝ : Hz (job % 2) (cell l s - -z) ≤ if job % 2 < 2 then n✝ else 4 * n✝
  --> a : bp n ≤ rv (srow 1 (l + 160)) (100 + s);  e : Hz 1 (cell l s - 0) ≤ if 1 < 2 then n else 4 * n
  grw [if_pos ⟨‹_›, j⟩, ← lift_spec, ← a, j, e, W (l + hq + 65088) _ (by rw [cell]; omega)]; /-> ⊢ bp (↑(worth job p (l + hq + 65088)) - 524288) * bp (if 1 < 2 then n else 4 * n) ≤ bp (↑(worth job p (l + hq + 65088)) - 524288) * bp n -/ rfl

theorem row_part {n o N} (r) (h : o + n ≤ N) : ∑ i ∈ range n, rv r (o + i) ≤ bp (rlog r N - B₀) := by
  grw [← rlog_spec, ← sum_le_sum_of_subset_of_nonneg (range_mono h) fun _ _ _ => rv_nonneg .., sum_range_add, le_add_iff_nonneg_left]; /-> ⊢ 0 ≤ ∑ x ∈ range o, rv r x -/ positivity
theorem abs_row {n} {m x : ℕ → ℝ} (h : ∀ i < n, |m i| ≤ x i) : |∑ i ∈ range n, m i| ≤ ∑ i ∈ range n, x i :=
  (abs_sum_le_sum_abs _ _).trans (sum_le_sum (by simpa))

theorem Dom.row (d : Dom job p z f) (k : kind job ≠ 2) (j : job < 8 ∨ 64 ≤ job ∧ 8 ≤ job % 64) (l) (a : l < 1025) :
    |lev f l| ≤ rv (trow job (if job < 8 then p else 0) (hqof (cd z))) l := by
  obtain ⟨q, b⟩ := hq_spec d.zb
  --> q : ↑(hqof (cd z)) = z.1 + 160;  b : hqof (cd z) < 341
  have v := a_T _ b job d.lt.1 (if job < 8 then p else 0) (by have := kind_spec job; have := d.lt; /-> this✝ : kind job = 1 ∧ job % 2 = 1 ∨ job % 2 = 0 ∧ (kind job = 2 ∧ job < 8 ∨ kind job = 0 ∧ ¬job < 8);  this : job < 512 ∧ p ≤ 160  ⊢ (if job < 8 then p else 0) < if job < 8 ∧ job % 2 = 1 then 161 else if 64 ≤ job ∧ 8 ≤ job % 64 then 1 else 0 -/ split_ifs <;> omega)
  --> v : badT job (if job < 8 then p else 0) (hqof (cd z)) (trow job (if job < 8 then p else 0) (hqof (cd z))) = 0
  have E (h r) : badT job (if job < 8 then p else 0) h r = badT job p h r := by
    split_ifs with c; rfl; /-> c : ¬job < 8  ⊢ badT job 0 h r = badT job p h r -/ simp only [badT_eq, side1_eq, side2_eq, worth_eq, pbase_far (not_lt.1 c) p, c, false_and, if_false]
  rw [E, badT_eq, Nat.add_eq_zero_iff] at v
  --> v : short … 1024 1 (pbase job p - 13312) = 0 ∧ ∑ l ∈ range 1024, short2 (trow job (if job < 8 then p else 0) (hqof (cd z))) l (rlogS (side1 job p (hqof (cd z)) l)) (rlogS (side2 job p (hqof (cd z)) l)) = 0
  simp only [rlogS_spec] at v
  --> v : … ∧ ∑ x ∈ range 1024, short2 … x (rlog (side1 job p (hqof (cd z)) x) 1634) (rlog (side2 job p (hqof (cd z)) x) 1634) = 0
  generalize trow _ _ _ = r at v ⊢
  --> r : ℕ;  v : short r 1024 1 (pbase job p - 13312) = 0 ∧ ∑ x ∈ range 1024, short2 r x … … = 0
  --> ⊢ |lev f l| ≤ rv r l
  rw [lev]; split_ifs with c
  --> c : l = 1024  ⊢ |∑' (y : Site), f y - ∑ l ∈ range 1024, ∑ s ∈ range 1408, f (cell l s)| ≤ rv r l
  · grw [d.tail k, c, ← short1_spec v.1]; /-> ⊢ bp (↑(pbase job p) - 524288 - 13312) ≤ bp (↑(pbase job p - 13312) - 524288) -/ exact bp_le (by omega)
  --> c : ¬l = 1024  ⊢ |∑ s ∈ range 1408, f (cell l s)| ≤ rv r l
  replace a : l < 1024 := by omega
  obtain ⟨o, -, e, h⟩ := d.side k q a
  --> o : ℕ;  e : o ≤ 226
  --> h : ∀ s < 1408, |f (cell l s)| ≤ rv (side1 job p (hqof (cd z)) l) (100 + s) + rv (side2 job p (hqof (cd z)) l) (o + s)
  grw [abs_row h, sum_add_distrib, ← short2_spec (sum_zero v.2 a), row_part (N := 1634) _ (by omega), row_part (N := 1634) _ (by omega)]

theorem Dom.only (d : Dom job p z f) (k : kind job = 2) : ∑' y, f y = f 0 := tsum_eq_single 0 fun y n => d.zero y (by simp [pt, k, n.symm])

theorem jobof_spec (p : dp S ≤ 160) (l : i < 32) (e : job = jobof (prt S) (dp S) i) :
    (job < 512 ∧ (i < 4 ↔ job < 8) ∧ (job < 8 ∨ 64 ≤ job ∧ 8 ≤ job % 64)) ∧ Sel (own job) S := by
  have := prt_lt S; have := clas_spec p
  --> this✝ : prt S < 2;  this : 0 < clas (dp S) ∧ clas (dp S) < 8
  have s := sel_sum p fun a => if Sel a S then 0 else 1
  --> s : ((∑ a ∈ II 0 1, if Sel a S then if Sel a S then 0 else 1 else 0) = if Sel (0, prt S) S then 0 else 1) ∧ (∑ a ∈ II 1 8, if Sel a S then if Sel a S then 0 else 1 else 0) = if Sel (clas (dp S), prt S) S then 0 else 1
  simp +contextual [eq_comm (a := (0 : ℝ))] at s
  --> s : Sel (0, prt S) S ∧ Sel (clas (dp S), prt S) S
  rw [jobof_eq] at e; split at e <;> refine ⟨by omega, ?_⟩
  --> h✝ : i < 4;  e : job = i + 4 * prt S  ⊢ Sel (own job) S
  all_goals simp only [Sel, own] at s ⊢; refine ⟨?_, by omega⟩
  --> s : ((cmin 0 ≤ dp S ∧ dp S ≤ cmax 0) ∧ True) ∧ (cmin (clas (dp S)) ≤ dp S ∧ dp S ≤ cmax (clas (dp S))) ∧ True
  --> ⊢ cmin (job / 64) ≤ dp S ∧ dp S ≤ cmax (job / 64)
  convert s.1.1 using 2 <;> (congr 1; omega)
  --> h✝ : ¬i < 4;  e : job = 64 * clas (dp S) + i / 4 * 8 + i % 4 + 4 * prt S
  --> s : ((cmin 0 ≤ dp S ∧ dp S ≤ cmax 0) ∧ True) ∧ (cmin (clas (dp S)) ≤ dp S ∧ dp S ≤ cmax (clas (dp S))) ∧ True
  --> ⊢ cmin (job / 64) ≤ dp S ∧ dp S ≤ cmax (job / 64)
  convert s.2.1 using 2 <;> (congr 1; omega)

theorem Root.dp (R : Root h md S) : dp S ≤ 160 := dp_le.2 fun u m => by have := (R.2 u m).1; /-> this : -160 ≤ u.1  ⊢ -u.1 ≤ ↑160 -/ omega

variable [Ok]

theorem Root.dep (R : Root h md S) : dep h = W.dp S := by simp [R.1.1.dep]
theorem Root.mark (R : Root h md S) : ∃ z, mark h = cd z ∧ ZB z ∧ (z ∈ S ∨ z = 0 ∧ W.dp S = 0) := by
  have r := R.1.1; have s := R.2; clear R
  --> r : Rp h (erase S 0);  s : Sm S
  rw [mark_eq, ← dp_erase]; generalize e : S.erase 0 = T at r
  --> T : Finset Site;  e : erase S 0 = T;  r : Rp h T
  --> ⊢ ∃ z, (if h < 4294967296 then 2147516416 else elem h (topi (h / 4294967296))) = cd z ∧ ZB z ∧ (z ∈ S ∨ z = 0 ∧ W.dp T = 0)
  induction r with
  --> p : 0 < h✝;  q : h✝ < 4294967296;  e : erase S 0 = ∅
  --> ⊢ ∃ z, (if h✝ < 4294967296 then 2147516416 else elem h✝ (topi (h✝ / 4294967296))) = cd z ∧ ZB z ∧ (z ∈ S ∨ z = 0 ∧ W.dp ∅ = 0)
  | nil p q => exact ⟨0, by simp [q, cd_zero, ZB]⟩
  | @node v y n c =>
    --> v : ℕ;  y : Site;  n : v ∈ nodes;  c : Bd 9000 y;  e : erase S 0 = WS v y
    --> ⊢ ∃ z, (if v * 4294967296 + cd y < 4294967296 then 2147516416 else elem (v * 4294967296 + cd y) (topi ((v * 4294967296 + cd y) / 4294967296))) = cd z ∧ ZB z ∧ (z ∈ S ∨ z = 0 ∧ W.dp (WS v y) = 0)
    have t := (node_ok n).2.2.2.2.2.1
    --> t : topi v < num v
    have m : ps v (topi v) - y ∈ S := mem_of_mem_erase (e ▸ mem_WS.2 ⟨_, t, by simp⟩)
    exact ⟨_, by simp only [unpack n c, if_false, elem_spec n c t], s _ m, .inl m⟩

theorem Root.dom {G} {a : ℝ} (R : Root h md S) (l : i < 32) (e : job = jobof (prt S) (W.dp S) i) (g : Pays job G) (o : |a| = 1) (K) :
    ∃ z, Prog.mark h = cd z ∧ Dom job (W.dp S) z (vy (rr job) a K job S G) :=
  R.mark.imp fun _ m => ⟨m.1, vy_dom g m.2.1 ⟨(jobof_spec R.dp l e).1.1, R.dp⟩ m.2.2 (fun _ => le_rfl) o⟩

theorem Root.row (R : Root h md S) (e : r = jrow (prt S) (W.dp S) (hqof (Prog.mark h))) :
    ∑ i ∈ range 33, rv r i ≤ bp ((need h + prt S * minor : ℕ) - B₀) ∧ |vdir S| ≤ rv r 32 ∧
    ∀ i < 32, ∀ {a G K}, Pays (jobof (prt S) (W.dp S) i) G → |a| = 1 → |vj a K (jobof (prt S) (W.dp S) i) S G| ≤ rv r i := by
  obtain ⟨z, m, Z, o⟩ := R.mark
  --> z : Site;  m : Prog.mark h = cd z;  Z : ZB z;  o : z ∈ S ∨ z = 0 ∧ W.dp S = 0
  obtain ⟨q, b⟩ := hq_spec Z
  --> q : ↑(hqof (cd z)) = z.1 + 160;  b : hqof (cd z) < 341
  have P := R.dp
  --> P : W.dp S ≤ 160
  have v := a_J _ (prt_lt S) (W.dp S) (by omega) _ b
  --> v : badJ (prt S) (W.dp S) (hqof (cd z)) (jrow (prt S) (W.dp S) (hqof (cd z))) = 0
  rw [m] at e; simp only [← e, badJ_eq, Nat.add_eq_zero_iff] at v
  --> e : r = jrow (prt S) (W.dp S) (hqof (cd z))
  refine ⟨?_, ?_, fun i l a G K g h => ?_⟩
  --> ⊢ ∑ i ∈ range 33, rv r i ≤ bp (↑(need h + prt S * minor) - 524288)
  · grw [rlog_spec, Nat.le_of_sub_eq_zero v.1.2, need_eq, m, R.dep]
  --> ⊢ |vdir S| ≤ rv r 32
  · grw [← short1_spec v.2, vdir]; clear v; split; simp; positivity; apply payR_le
    --> h✝ : ¬Fam (insert 0 S)
    --> ⊢ -248 - (177 * ↑(W.dp (rf 0 S)) - 177 * ↑(W.dp S)) ≤ ↑(524040 + 177 * W.dp S - 177 * (hqof (cd z) - 160)) - 524288
    obtain o | ⟨rfl, -⟩ := o; swap; rw [Prod.fst_zero] at q; /-> e : r = jrow (prt S) (W.dp S) (hqof (cd 0));  m : Prog.mark h = cd 0;  Z : ZB 0;  q : ↑(hqof (cd 0)) = 0 + 160;  b : hqof (cd 0) < 341  ⊢ … ≤ ↑(524040 + 177 * W.dp S - 177 * (hqof (cd 0) - 160)) - 524288 -/ omega
    --> o : z ∈ S
    have h := dp_le.1 (le_refl (W.dp (rf 0 S))) (-z) (by simpa); rw [Prod.fst_neg] at h; /-> R : Root h✝¹ md S;  m : Prog.mark h✝¹ = cd z;  h : - -z.1 ≤ ↑(W.dp (rf 0 S)) -/ omega
  --> R : Root h✝ md S;  m : Prog.mark h✝ = cd z;  i : ℕ;  l : i < 32;  a : ℝ;  G : FS → St → ℝ;  K : ℕ
  --> g : Pays (jobof (prt S) (W.dp S) i) G;  h : |a| = 1
  replace v := sum_zero v.1.1 l
  --> v : (if kind (jobof (prt S) (W.dp S) i) = 2 then short2 r i (half (jobof (prt S) (W.dp S) i) (W.dp S) (32928 - hqof (cd z)) 524288) (half (jobof (prt S) (W.dp S) i) (W.dp S) (32608 + W.dp S + hqof (cd z)) (brk (hqof (cd z)))) else short r i 1 (rlog (trow (jobof (prt S) (W.dp S) i) (if i < 4 then W.dp S else 0) (hqof (cd z))) 1025)) = 0
  obtain ⟨j, -⟩ := jobof_spec P l rfl
  --> j : jobof (prt S) (W.dp S) i < 512 ∧ (i < 4 ↔ jobof (prt S) (W.dp S) i < 8) ∧ (jobof (prt S) (W.dp S) i < 8 ∨ 64 ≤ jobof (prt S) (W.dp S) i ∧ 8 ≤ jobof (prt S) (W.dp S) i % 64)
  generalize jobof _ _ i = job at *
  --> job : ℕ;  g : Pays job G
  --> v : (if kind job = 2 then short2 r i (half job (W.dp S) (32928 - hqof (cd z)) 524288) (half job (W.dp S) (32608 + W.dp S + hqof (cd z)) (brk (hqof (cd z)))) else short r i 1 (rlog (trow job (if i < 4 then W.dp S else 0) (hqof (cd z))) 1025)) = 0
  --> j : job < 512 ∧ (i < 4 ↔ job < 8) ∧ (job < 8 ∨ 64 ≤ job ∧ 8 ≤ job % 64)  ⊢ |vj a K job S G| ≤ rv r i
  have d := vy_dom (F := rr job) (K := K) g Z ⟨j.1, P⟩ o (fun _ => le_rfl) h
  --> d : Dom job (W.dp S) z (vy (rr job) a K job S G)
  rw [vj]; split at v <;> rename_i k; swap
  --> k : ¬kind job = 2
  --> v : short r i 1 (rlog (trow job (if i < 4 then W.dp S else 0) (hqof (cd z))) 1025) = 0
  --> ⊢ |∑' (y : Site), vy (rr job) a K job S G y| ≤ rv r i
  · simp only [j.2.1] at v; /-> v : short r i 1 (rlog (trow job (if job < 8 then W.dp S else 0) (hqof (cd z))) 1025) = 0 -/ grw [← sum_lev, abs_row (d.row k j.2.2), rlog_spec, short1_spec v]
  --> k : kind job = 2
  --> v : short2 r i (half job (W.dp S) (32928 - hqof (cd z)) 524288) (half job (W.dp S) (32608 + W.dp S + hqof (cd z)) (brk (hqof (cd z)))) = 0
  --> ⊢ |∑' (y : Site), vy (rr job) a K job S G y| ≤ rv r i
  grw [d.only k, d.le, ← short2_spec v, if_pos (by have := kind_spec job; omega), brk_spec Z q]
  --> ⊢ P0 job 0 (W.dp S) z 0 + bp (↑(brk (hqof (cd z))) - 524288) * P0 job 0 (W.dp S) (-↑(W.dp S), 0) (-z) ≤ bp (↑(half job (W.dp S) (32928 - hqof (cd z)) 524288) - 524288) + bp (↑(half job (W.dp S) (32608 + W.dp S + hqof (cd z)) (brk (hqof (cd z)))) - 524288)
  simp only [P0, k, if_true, ← bp_add, half_eq, pd]; clear * - q b P
  --> h : ℕ  ⊢ (long)
  have := Hz_at (tb := 2) (-z - 0) (32928 - hqof (cd z)) OL (by dsimp [Hw, pj]; /-> ⊢ (-768 ≤ -z.1 - 0 ∧ -z.1 - 0 < 1408 ∧ -768 ≤ 0 ∧ 0 < 1408) ∧ ↑(32928 - hqof (cd z)) = -z.1 - 0 + 32768 ∧ 32768 = 32768 -/ omega)
  --> this : Hz 2 (-z - 0) ≤ ↑(hf 2 ((32928 - hqof (cd z)) * 65536 + 32768)) - 524288  ⊢ (long)
  have := Hz_at (tb := 2) (-(-(W.dp S : ℤ), 0) - -z) (32608 + W.dp S + hqof (cd z)) OL (by dsimp [Hw, pj]; /-> ⊢ (-768 ≤ - -↑(W.dp S) - -z.1 ∧ - -↑(W.dp S) - -z.1 < 1408 ∧ -768 ≤ 0 ∧ 0 < 1408) ∧ 32608 + ↑(W.dp S) + ↑(hqof (cd z)) = - -↑(W.dp S) - -z.1 + 32768 ∧ 32768 = 32768 -/ omega)
  --> this : Hz 2 (-(-↑(W.dp S), 0) - -z) ≤ ↑(hf 2 ((32608 + W.dp S + hqof (cd z)) * 65536 + 32768)) - 524288
  --> ⊢ (long)
  exact add_le_add (bp_le (by omega)) (bp_le (by omega))

theorem Root.jobs (R : Root h md S) (K i) (l : i < 33) : |vjob K S i| ≤ rv (jrow (prt S) (W.dp S) (hqof (Prog.mark h))) i := by
  rw [vjob]; split; subst i; exact (R.row rfl).2.1; /-> h✝ : ¬i = 32  ⊢ |vp K S (jobof (prt S) (W.dp S) i)| ≤ rv (jrow (prt S) (W.dp S) (hqof (Prog.mark h))) i -/ exact (R.row rfl).2.2 i (by omega) (pay_bound _) (by simp)
theorem SV_bnd (K) : Bnd (SV K) := fun R => by simpa [SV, VR] using (abs_row (R.jobs K)).trans (R.row rfl).1

theorem level_spec (d : Dom job (dep h) z (vy (rr job) (-1) K job S (Pay job))) (m : mark h = cd z) (j : kind job ≠ 2) (c : 2000 < K) (sm : Sm S)
    (D : ∀ y, Dat job y S 0 h md a) (n : l < 1024) : Good 1 (level · job l h md a aux k b R)
    (R - wt k b * ((-1) ^ side * ∑ s ∈ range 1408, vy (rr job) (-1) K job S (Pay job) (cell l s))) := by
  obtain ⟨q, t⟩ := hq_spec d.zb
  --> q : ↑(hqof (cd z)) = z.1 + 160;  t : hqof (cd z) < 341
  obtain ⟨o, e, u, H⟩ := d.side j q n
  --> o : ℕ;  e : proj (job % 2) (cd z) % 65536 - 32668 = o;  u : o ≤ 226
  --> H : ∀ s < 1408, |vy (rr job) (-1) K job S (Pay job) (cell l s)| ≤ rv (side1 job (dep h) (hqof (cd z)) l) (100 + s) + rv (side2 job (dep h) (hqof (cd z)) l) (o + s)
  simp only [level_eq, m, e]; rw [mul_sum]; clear e
  --> ⊢ Good 1 (fun x => openF x 1408 (side1 job (dep h) (hqof (cd z)) l + 100) (side2 job (dep h) (hqof (cd z)) l + o) k b R (fun s => sideg aux job l (centre job l h) h k b s R) fun w w2 g t => sides 99 job l (centre job l h) h md a k b w w2 g x t R) (↑R - wt k b * ∑ i ∈ range 1408, (-1) ^ side * vy (rr job) (-1) K job S (Pay job) (cell l i))
  refine open_spec (F := (sides · job l _ h md a k b)) (fun _ _ _ _ _ _ _ => sides_eq ..) fun s v => ⟨le_sg ?_, fun k b R _ => ?_⟩
  --> s : ℕ;  v : s < 1408  ⊢ |vy (rr job) (-1) K job S (Pay job) (cell l s)| ≤ rv … s + rv … s
  · rw [rv_add, rv_add]; /-> ⊢ … ≤ rv (side1 job (dep h) (hqof (cd z)) l) (100 + s) + rv (side2 job (dep h) (hqof (cd z)) l) (o + s) -/ exact H s v
    --> ⊢ side2 job (dep h) (hqof (cd z)) l % 67108864 + o < 67108864
    all_goals simp only [side1_eq, side2_eq]; split <;> (try grw [(srow_adr (by omega) (by omega) _).le]) <;> omega
  --> s : ℕ;  v : s < 1408
  --> x✝ : wt k b * (2049 / 2048 * (2049 / 2048 * (2049 / 2048 * ((-1) ^ side * vy (rr job) (-1) K job S (Pay job) (cell l s))))) ≤ ↑R
  --> ⊢ Good 3 (fun x => (fun x k2 b2 R2 => first x job (l * 65536 + s + 2128641648) h md a k2 b2 R2) x k b R) (↑R - wt k b * ((-1) ^ side * vy (rr job) (-1) K job S (Pay job) (cell l s)))
  dsimp only; rw [show l * P16 + s + 2128641648 = cd (cell l s) by rw [cell]; /-> ⊢ l * 65536 + s + 2128641648 = cd (↑l - 288, ↑s - 400) -/ site]
  --> ⊢ Good 3 (fun x => first x job (cd (cell l s)) h md a k b R) …
  exact (first_spec sm (by rw [YB, cell]; omega) c (D _)).more

theorem task_spec (r : Root h md S) (A : res S = a - OFF) (c : 2000 < K) (l : i < 33) (L : wt k b * (εε * ((-1) ^ side * vjob K S i)) ≤ R) :
    Good 1 (task · (prt S) i h md a aux k b R) (R - wt k b * ((-1) ^ side * vjob K S i)) := by
  simp only [task_eq, r.dep, vjob] at L ⊢
  --> L : wt k b * (2049 / 2048 * ((-1) ^ side * if i = 32 then vdir S else vp K S (jobof (prt S) (dp S) i))) ≤ ↑R
  --> ⊢ (long)
  refine .ite (fun e => ?_) fun e => ?_ <;> simp only [e, if_true, if_false, vdir] at L ⊢
  --> e : i = 32
  --> L : wt k b * (2049 / 2048 * ((-1) ^ side * if Fam (insert 0 S) then 0 else payR (res S) (res (tg 0 (rf 0 S))) (177 * ↑(dp (rf 0 S)) - 177 * ↑(dp S)))) ≤ ↑R
  --> ⊢ Mean (Past 1) (fun x => if tog h 2147516416 ≠ 0 then R else pay x a (fld (1 - md) (mirror h 2147516416)) (177 * dp S) (177 * dep (mirror h 2147516416)) side k b R) (↑R - wt k b * ((-1) ^ side * if Fam (insert 0 S) then 0 else payR (res S) (res (tg 0 (rf 0 S))) (177 * ↑(dp (rf 0 S)) - 177 * ↑(dp S))))
  · have t := r.1.1.tog0
    --> t : Rp0 (tog h 2147516416) (tg 0 (erase S 0))
    rw [show tg 0 (S.erase 0) = insert 0 S by ext; simp; tauto] at t
    --> t : Rp0 (tog h 2147516416) (insert 0 S)
    refine .ite (fun w => .const (by simp [(t.of_ne w).fam])) fun w => ?_
    --> w : ¬tog h 2147516416 ≠ 0  ⊢ Mean (Past 1) (fun x => …) …
    replace w := t.not (not_not.1 w)
    --> w : ¬Fam (insert 0 S)
    have m := cd_zero ▸ r.1.1.mirror (r.sm.sub (by simp +contextual)) .zero
    --> m : Rp (mirror h 2147516416) (rf 0 (erase S 0))
    rw [show rf 0 (S.erase 0) = (rf 0 S).erase 0 by ext; simp] at m
    --> m : Rp (mirror h 2147516416) (erase (rf 0 S) 0)
    rw [if_neg w] at L ⊢; rw [m.dep, dp_erase]
    --> L : wt k b * (2049 / 2048 * ((-1) ^ side * …)) ≤ ↑R
    --> ⊢ Mean (Past 1) (fun x => pay x a … (177 * dp S) (177 * dp (rf 0 S)) side k b R) (↑R - wt k b * ((-1) ^ side * …))
    refine pay_spec A ((fld_spec (.inl m) (1 - md)).cast ?_) L
    --> ⊢ FF (1 - md) (erase (rf 0 S) 0) = res (tg 0 (rf 0 S))
    have this (k) : FF k (insert 0 (rf 0 S)) = 0 := FF_zero fun f => w (by convert f.rf; ext; /-> L : wt k✝ b * … ≤ ↑R;  f : Fam (insert 0 (rf 0 S));  a✝ : Site  ⊢ a✝ ∈ insert 0 S ↔ a✝ ∈ rf 0 (insert 0 (rf 0 S)) -/ simp)
    by_cases z : 0 ∈ S <;> simp [r.1.3, z, sc, res_eq, tg_of_mem, tg_of_not] at this ⊢ <;> apply_assumption
  --> e : ¬i = 32;  L : wt k b * (2049 / 2048 * ((-1) ^ side * vp K S (jobof (prt S) (dp S) i))) ≤ ↑R
  --> ⊢ (long)
  replace l : i < 32 := by omega
  obtain ⟨j, s⟩ := jobof_spec r.dp l rfl
  --> j : jobof (prt S) (dp S) i < 512 ∧ (i < 4 ↔ jobof (prt S) (dp S) i < 8) ∧ (jobof (prt S) (dp S) i < 8 ∨ 64 ≤ jobof (prt S) (dp S) i ∧ 8 ≤ jobof (prt S) (dp S) i % 64)
  --> s : Sel (own (jobof (prt S) (dp S) i)) S  ⊢ (long)
  obtain ⟨z, m, d⟩ := r.dom (a := -1) l rfl (pay_bound _) (by simp) K
  --> z : Site;  m : mark h = cd z
  --> d : Dom (jobof (prt S) (dp S) i) (dp S) z (vy (rr (jobof (prt S) (dp S) i)) (-1) K (jobof (prt S) (dp S) i) S (Pay (jobof (prt S) (dp S) i)))
  --> ⊢ (long)
  generalize jobof _ _ i = job at *
  --> job : ℕ;  L : wt k b * (2049 / 2048 * ((-1) ^ side * vp K S job)) ≤ ↑R
  --> j : job < 512 ∧ (i < 4 ↔ job < 8) ∧ (job < 8 ∨ 64 ≤ job ∧ 8 ≤ job % 64);  s : Sel (own job) S
  --> d : Dom job (dp S) z (vy (rr job) (-1) K job S (Pay job))
  --> ⊢ Mean (Past 1) (fun x => if kind job = 2 then first x job 2147516416 h md a k b R else openF x 1025 (trow job (if i < 4 then dp S else 0) (hqof (mark h))) 0 k b R (fun s => levelg aux job (dp S) (hqof (mark h)) k b s R) fun w w2 g t => levels 99 job h md a aux k b w w2 g x t R) (↑R - wt k b * ((-1) ^ side * vp K S job))
  have D (y) : Dat job y S 0 h md a := ⟨by simpa using r.1, by simp [rr_ap, s, A]⟩
  refine .ite (fun e => ?_) fun e => ?_ <;> rw [vp, vj]
  --> e : kind job = 2
  --> ⊢ Mean (Past 1) (fun x => first x job 2147516416 h md a k b R) (↑R - wt k b * ((-1) ^ side * ∑' (y : Site), vy (rr job) (-1) K job S (Pay job) y))
  · rw [d.only e, ← cd_zero]; /-> ⊢ Mean (Past 1) (fun x => first x job (cd 0) h md a k b R) (↑R - wt k b * ((-1) ^ side * vy (rr job) (-1) K job S (Pay job) 0)) -/ exact first_spec r.2 (by simp [YB]) c (D _)
  --> e : ¬kind job = 2
  --> ⊢ Mean (Past 1) (fun x => …) (↑R - wt k b * ((-1) ^ side * ∑' (y : Site), vy (rr job) (-1) K job S (Pay job) y))
  rw [← sum_lev, mul_sum]; simp only [j.2.1, m]
  --> ⊢ Mean (Past 1) (fun x => openF x 1025 (trow job (if job < 8 then dp S else 0) (hqof (cd z))) 0 k b R (fun s => levelg aux job (dp S) (hqof (cd z)) k b s R) …) (↑R - wt k b * ∑ i ∈ range 1025, (-1) ^ side * lev (vy (rr job) (-1) K job S (Pay job)) i)
  refine open_spec (F := (levels · job h md a aux k b)) (fun _ _ _ _ _ _ _ => levels_eq ..) fun l v =>
    ⟨le_add_of_le_of_nonneg (le_sg (d.row e j.2.2 l v)) (rv_nonneg ..), fun k b R _ => .ite (fun _ => .zero) fun n => ?_⟩
  --> L : wt k✝ b✝ * (2049 / 2048 * ((-1) ^ side * vp K S job)) ≤ ↑R✝;  l : ℕ;  v : l < 1025
  --> x✝ : wt k b * (2049 / 2048 * (2049 / 2048 * (2049 / 2048 * ((-1) ^ side * lev (vy (rr job) (-1) K job S (Pay job)) l)))) ≤ ↑R
  --> n : ¬l = 1024
  --> ⊢ Mean (Past 3) (fun x => level x job l h md a aux k b R) (↑R - wt k b * ((-1) ^ side * lev … l))
  rw [lev, if_neg n]; /-> ⊢ Mean (Past 3) … (↑R - wt k b * ((-1) ^ side * ∑ s ∈ range 1408, vy (rr job) (-1) K job S (Pay job) (cell l s))) -/ exact (level_spec (r.dep ▸ d) m e c r.2 D (by omega)).more

theorem root_spec (r : Root h md S) (A : res S = a - OFF) (c : 2000 < K) :
    Good 1 (rootE · (prt S) h md a k b R) (R - wt k b * (res S ^ 2 * SV K S)) := by
  simp only [rootE_eq, r.dep]; rw [SV, VR, mul_sum, mul_sum, A, mag_sq]
  --> ⊢ Good 1 (fun x => openF x 33 (jrow (prt S) (dp S) (hqof (mark h)) + 2 * lg (mag a) * 67108864) 0 k b R (fun s => rootg (plan 0 0 512 2147516416 2147516416 0 0 h md a 1 (prt S) 0) k (b + 2 * lg (mag a)) s R) fun w w2 g t => tasks 99 (prt S) h md a (plan 0 0 512 2147516416 2147516416 0 0 h md a 1 (prt S) 0) k b w w2 g x t R) (↑R - wt k b * ∑ i ∈ range 33, ↑(mag a) ^ 2 * ((-1) ^ side * vjob K S i))
  refine open_spec (F := (tasks · _ h md a _ k b)) (fun _ _ _ _ _ _ _ => tasks_eq ..) fun i l => ⟨?_, fun k b R L => ?_⟩
  --> i : ℕ;  l : i < 33
  --> ⊢ … ≤ rv (jrow (prt S) (dp S) (hqof (mark h)) + 2 * lg (mag a) * 67108864) i + rv 0 i
  · grw [← rv_nonneg 0, add_zero, rv_mul, le_sg (r.jobs K i l), lg_spec]; /-> ⊢ bp (2 * ↑(lg (mag a))) * rv (jrow (prt S) (dp S) (hqof (mark h))) i ≤ bp ↑(2 * lg (mag a)) * rv (jrow (prt S) (dp S) (hqof (mark h))) i -/ rfl
  --> i : ℕ;  l : i < 33
  --> L : wt k b * (2049 / 2048 * (2049 / 2048 * (2049 / 2048 * (↑(mag a) ^ 2 * ((-1) ^ side * vjob K S i))))) ≤ ↑R
  --> ⊢ Good 3 (fun x => (fun x k2 b2 R2 => let go := fun k3 b3 => task x (prt S) i h md a … k3 b3 R2; let again := fun k3 b3 => scale x 1 k3 (mag a) 1 b3 go; scale x 2 k2 (mag a) 1 b2 again) x k b R) (↑R - wt k b * (↑(mag a) ^ 2 * ((-1) ^ side * vjob K S i)))
  have T := @fun aux k b => task_spec (aux := aux) (k := k) (b := b) (R := R) r A c l
  --> T : ∀ (aux k b : ℕ), wt k b * (2049 / 2048 * ((-1) ^ side * vjob K S i)) ≤ ↑R → Good 1 (fun x => task x (prt S) i h md a aux k b R) (↑R - wt k b * ((-1) ^ side * vjob K S i))
  have z := R.cast_nonneg (α := ℝ)
  --> z : 0 ≤ ↑R
  generalize (-1) ^ side * vjob K S i = v at *
  --> v : ℝ;  L : wt k b * (2049 / 2048 * (2049 / 2048 * (2049 / 2048 * (↑(mag a) ^ 2 * v)))) ≤ ↑R
  --> T : ∀ (aux k b : ℕ), wt k b * (2049 / 2048 * v) ≤ ↑R → Good 1 … (↑R - wt k b * v)
  --> ⊢ Good 3 … (↑R - wt k b * (↑(mag a) ^ 2 * v))
  refine (scale_spec (R := R) (v := mag a * v) (B := εε * (εε * (mag a * v))) one_pos ?_ fun k b L =>
    ⟨(scale_spec (R := R) one_pos ?_ fun k b L => ⟨T _ _ _ L, ?_⟩).mono ?_, ?_⟩).mono ?_ <;> (try rw [wt_mul, Nat.cast_one]) <;> linarith only [L, z]

end W
end
end

section -- W.Items

/-! Every root belongs to one node, and its weight is shared among that node's items. -/
noncomputable section
set_option maxHeartbeats 300000
namespace W
open Finset Function Prog Eqs Chance
open scoped Classical

theorem sum_pairs (f : ℕ → ℕ → ℝ) (n) : ∑ i ∈ range (2 * n), f (i / 2) (i % 2) = ∑ i ∈ range n, ∑ j ∈ range 2, f i j := by
  rw [mul_comm, sum_blocks]; /-> ⊢ ∑ i ∈ range n, ∑ j ∈ range 2, f ((i * 2 + j) / 2) ((i * 2 + j) % 2) = ∑ i ∈ range n, ∑ j ∈ range 2, f i j -/ exact sum_congr rfl fun i _ => sum_congr rfl fun j h => by congr 1 <;> grind

def off (l s : ℕ) : Site := ((l : ℤ) - 48, (s : ℤ) - 26)

variable [Prog]

def root (v : ℕ) (y : Site) (f : ℕ) : FS := if f = 0 then (WS v y).erase 0 else insert 0 (WS v y)
def eroot (v i : ℕ) : FS := root v (ps v (edge0 v + i / 2)) (i % 2)
def NS (v : ℕ) (F : FS → ℝ) : ℝ := ∑ y ∈ win with 0 ∉ WS v y ∨ v = v1, ∑ f ∈ range 2, F (root v y f)
def lkz (v : ℕ) (y : Site) (f i : ℕ) : ℕ := lk (ki f (cl v i) (ps v i - y))

theorem root_erase (v y f) : (root v y f).erase 0 = (WS v y).erase 0 := by rw [root]; /-> ⊢ erase (if f = 0 then erase (WS v y) 0 else insert 0 (WS v y)) 0 = erase (WS v y) 0 -/ split <;> simp
theorem root_insert (v y f) : insert 0 (root v y f) = insert 0 (WS v y) := by rw [root]; /-> ⊢ insert 0 (if f = 0 then erase (WS v y) 0 else insert 0 (WS v y)) = insert 0 (WS v y) -/ grind

variable [Eqs] [Ok] {v j f K : ℕ} {y : Site} {lc : ℕ → ℕ}

theorem NS_total (G : FS → ℝ) : ∑ v ∈ nodes, NS v (fun S => res S * G S) = lin G res := by
  simp only [NS, sum_sigma']
  --> ⊢ ∑ x ∈ nodes.sigma fun a => {y ∈ win | 0 ∉ WS a y ∨ a = v1}.sigma fun a => range 2, res (root x.fst x.snd.fst x.snd.snd) * G (root x.fst x.snd.fst x.snd.snd) = (lin G) res
  refine sum_bij_ne_zero (fun p _ _ => root p.1 p.2.1 p.2.2) (by simp +contextual) ?_ (fun S m e => ?_) fun _ _ _ => rfl
  --> ⊢ ∀ a₁ ∈ …, res (root a₁.fst a₁.snd.fst a₁.snd.snd) * G (root a₁.fst a₁.snd.fst a₁.snd.snd) ≠ 0 → ∀ a₂ ∈ nodes.sigma fun a => {y ∈ win | 0 ∉ WS a y ∨ a = v1}.sigma fun a => range 2, res (root a₂.fst a₂.snd.fst a₂.snd.snd) * G (root a₂.fst a₂.snd.fst a₂.snd.snd) ≠ 0 → root a₁.fst a₁.snd.fst a₁.snd.snd = root a₂.fst a₂.snd.fst a₂.snd.snd → a₁ = a₂
  · rintro ⟨v, y, f⟩ a - ⟨w, x, g⟩ b - e
    --> v : ℕ;  y : Site;  f : ℕ
    --> a : ⟨v, ⟨y, f⟩⟩ ∈ nodes.sigma fun a => {y ∈ win | 0 ∉ WS a y ∨ a = v1}.sigma fun a => range 2;  w : ℕ
    --> x : Site;  g : ℕ
    --> b : ⟨w, ⟨x, g⟩⟩ ∈ nodes.sigma fun a => {y ∈ win | 0 ∉ WS a y ∨ a = v1}.sigma fun a => range 2
    --> e : root ⟨v, ⟨y, f⟩⟩.fst ⟨v, ⟨y, f⟩⟩.snd.fst ⟨v, ⟨y, f⟩⟩.snd.snd = root ⟨w, ⟨x, g⟩⟩.fst ⟨w, ⟨x, g⟩⟩.snd.fst ⟨w, ⟨x, g⟩⟩.snd.snd
    --> ⊢ ⟨v, ⟨y, f⟩⟩ = ⟨w, ⟨x, g⟩⟩
    simp only [mem_sigma, mem_filter, mem_range] at a b e
    --> e : root v y f = root w x g;  a : v ∈ nodes ∧ (y ∈ win ∧ (0 ∉ WS v y ∨ v = v1)) ∧ f < 2
    --> b : w ∈ nodes ∧ (x ∈ win ∧ (0 ∉ WS w x ∨ w = v1)) ∧ g < 2
    obtain rfl : f = g := by have := congrArg (0 ∈ ·) e; simp [root, apply_ite (fun S : FS => 0 ∈ S)] at this; /-> this : ¬f = 0 ↔ ¬g = 0 -/ omega
    --> ⊢ ⟨v, ⟨y, f⟩⟩ = ⟨w, ⟨x, f⟩⟩
    replace e := congrArg (erase · 0) e
    --> e : erase (root v y f) 0 = erase (root w x f) 0
    simp only [root_erase] at e
    --> e : erase (WS v y) 0 = erase (WS w x) 0
    have k {v y} (h : 0 ∉ WS v y ∨ v = v1) : 0 ∉ WS v y ∨ v = v1 ∧ y = 0 ∧ (WS v y).erase 0 = ∅ := by
      obtain h | rfl := h; exact .inl h; /-> a : v ∈ nodes ∧ (y✝ ∈ win ∧ (0 ∉ WS v y✝ ∨ v = v1)) ∧ f < 2;  e : erase (WS v y✝) 0 = erase (WS w x) 0  ⊢ 0 ∉ WS v1 y ∨ v1 = v1 ∧ y = 0 ∧ erase (WS v1 y) 0 = ∅ -/ by_cases z : y = 0 <;> simp [v1_WS, z]
    obtain p | ⟨rfl, rfl, p⟩ := k a.2.1.2 <;> obtain q | ⟨rfl, rfl, q⟩ := k b.2.1.2
    --> p : 0 ∉ WS v y;  q : 0 ∉ WS w x
    · simpa using WS_inj a.1 b.1 (by simpa [p, q] using e)
    --> p : 0 ∉ WS v y;  b : v1 ∈ nodes ∧ (0 ∈ win ∧ (0 ∉ WS v1 0 ∨ v1 = v1)) ∧ f < 2
    --> e : erase (WS v y) 0 = erase (WS v1 0) 0;  q : erase (WS v1 0) 0 = ∅  ⊢ ⟨v, ⟨y, f⟩⟩ = ⟨v1, ⟨0, f⟩⟩
    · simp only [q, erase_eq_of_notMem p, WS_ne a.1] at e
    --> a : v1 ∈ nodes ∧ (0 ∈ win ∧ (0 ∉ WS v1 0 ∨ v1 = v1)) ∧ f < 2
    --> e : erase (WS v1 0) 0 = erase (WS w x) 0;  p : erase (WS v1 0) 0 = ∅;  q : 0 ∉ WS w x
    --> ⊢ ⟨v1, ⟨0, f⟩⟩ = ⟨w, ⟨x, f⟩⟩
    · simp only [p, erase_eq_of_notMem q, (WS_ne b.1 _).symm] at e
    --> a : v1 ∈ nodes ∧ (0 ∈ win ∧ (0 ∉ WS v1 0 ∨ v1 = v1)) ∧ f < 2;  p : erase (WS v1 0) 0 = ∅
    --> b : v1 ∈ nodes ∧ (0 ∈ win ∧ (0 ∉ WS v1 0 ∨ v1 = v1)) ∧ f < 2
    --> e : erase (WS v1 0) 0 = erase (WS v1 0) 0;  q : erase (WS v1 0) 0 = ∅  ⊢ ⟨v1, ⟨0, f⟩⟩ = ⟨v1, ⟨0, f⟩⟩
    rfl
  --> S : FS;  m : S ∈ res.support
  --> e : (fun i => ⇑((fun i => LinearMap.id.smulRight (G i)) i)) S (res S) ≠ 0
  --> ⊢ ∃ a, ∃ (_ : a ∈ …) (_ : res (root a.fst a.snd.fst a.snd.snd) * G (root a.fst a.snd.fst a.snd.snd) ≠ 0), root a.fst a.snd.fst a.snd.snd = S
  rw [Finsupp.mem_support_iff] at m
  --> m : res S ≠ 0
  obtain ⟨v, y, n, w, c, p⟩ : ∃ v y, v ∈ nodes ∧ y ∈ win ∧ (0 ∉ WS v y ∨ v = v1) ∧ (WS v y).erase 0 = S.erase 0 := by
    obtain p | ⟨v, n, y, p⟩ := res_fam m
    --> p : erase S 0 = ∅
    · exact ⟨v1, 0, v1_node, by simp [mem_win, v1_WS, p]⟩
    --> v : ℕ;  n : v ∈ nodes;  y : Site;  p : erase S 0 = WS v y
    exact ⟨v, y, n, res_win n m p, by simp [← p]⟩
  have : root v y (if 0 ∈ S then 1 else 0) = S := by clear * - p; rw [Finset.ext_iff] at p ⊢; intro u; have := p u; /-> p : ∀ (a : Site), a ∈ erase (WS v y) 0 ↔ a ∈ erase S 0;  u : Site;  this : u ∈ erase (WS v y) 0 ↔ u ∈ erase S 0  ⊢ u ∈ root v y (if 0 ∈ S then 1 else 0) ↔ u ∈ S -/ grind [root]
  exact ⟨⟨v, y, if 0 ∈ S then 1 else 0⟩, by split <;> simp [n, w, c], by rwa [this], this⟩

theorem NS_split (n : v ∈ nodes) (F) : NS v F = (∑ y ∈ win, ∑ f ∈ range 2, if Fam (tg 0 (WS v y)) then 0 else F (root v y f)) +
    ∑ i ∈ range (2 * (deg v - edge0 v)), F (eroot v i) := by
  simp only [eroot, sum_pairs fun j f => F (root v (ps v (edge0 v + j)) f), sum_ite_irrel, sum_const_zero]
  --> ⊢ NS v F = (∑ x ∈ win, if Fam (tg 0 (WS v x)) then 0 else ∑ x_1 ∈ range 2, F (root v x x_1)) + ∑ i ∈ range (deg v - edge0 v), ∑ j ∈ range 2, F (root v (ps v (edge0 v + i)) j)
  rw [← sum_Ico_eq_sum_range fun j => ∑ f ∈ range 2, F (root v (ps v j) f), sum_ite, sum_const_zero, zero_add, NS,
    ← sum_filter_not_add_sum_filter _ fun y => Fam (tg 0 (WS v y)),
    ← sum_image (f := fun y => ∑ f ∈ range 2, F (root v y f)) fun i a j b => ps_inj n (mem_Ico.1 a).2 (mem_Ico.1 b).2]
  --> ⊢ ∑ x ∈ {y ∈ win | 0 ∉ WS v y ∨ v = v1} with ¬Fam (tg 0 (WS v x)), ∑ f ∈ range 2, F (root v x f) + ∑ x ∈ {y ∈ win | 0 ∉ WS v y ∨ v = v1} with Fam (tg 0 (WS v x)), ∑ f ∈ range 2, F (root v x f) = ∑ x ∈ win with ¬Fam (tg 0 (WS v x)), ∑ x_1 ∈ range 2, F (root v x x_1) + ∑ x ∈ image (fun i => ps v i) (Ico (edge0 v) (deg v)), ∑ f ∈ range 2, F (root v x f)
  congr 2 <;> ext y <;> simp only [mem_filter, mem_image, mem_Ico, fam_tg n]
  --> y : Site
  --> ⊢ ((y ∈ win ∧ (0 ∉ WS v y ∨ v = v1)) ∧ ¬∃ j < deg v, ps v j = y) ↔ y ∈ win ∧ ¬∃ j < deg v, ps v j = y
  · exact and_congr_left fun h => and_iff_left (.inl fun z => h ((mem_WS.1 z).imp fun _ a => ⟨lt_deg n a.1, by simp [a]⟩))
  --> y : Site
  --> ⊢ ((y ∈ win ∧ (0 ∉ WS v y ∨ v = v1)) ∧ ∃ j < deg v, ps v j = y) ↔ ∃ a, (edge0 v ≤ a ∧ a < deg v) ∧ ps v a = y
  have := @zero_WS _ _ _ v
  --> this : ∀ {j : ℕ}, v ∈ nodes → j < deg v → (0 ∈ WS v (ps v j) ↔ j < num v)
  have this (j) (l : j < deg v) : ps v j ∈ win := kb_win n l (by simp [KB])
  rw [edge0_eq]; /-> ⊢ … ↔ ∃ a, ((if v = v1 then 0 else num v) ≤ a ∧ a < deg v) ∧ ps v a = y -/ grind

theorem mark_spec (n : v ∈ nodes) (w : y ∈ win) : mark (v * P32 + cd y) = cd (ps v (topi v) - y) := by
  simp only [mark_eq, unpack n (win_bd w), if_false, elem_spec n (win_bd w) (node_ok n).2.2.2.2.2.1]

theorem root_node (n : v ∈ nodes) (w : y ∈ win) (z : 0 ∉ WS v y) (l : f < 2) : Root (v * P32 + cd y) f (root v y f) := by
  have e := (root_erase v y f).trans (erase_eq_of_notMem z)
  --> e : erase (root v y f) 0 = WS v y
  refine ⟨⟨e ▸ .node n (win_bd w), by simp, by interval_cases f <;> simp [root, sc]⟩, .sub (S := WS v y) (fun u m => ?_) (by simp +contextual [← e])⟩
  --> u : Site;  m : u ∈ WS v y  ⊢ ZB u
  obtain ⟨j, l, e⟩ := mem_WS.1 m
  --> j : ℕ;  l : j < num v;  e : ps v j = u + y
  simpa [e] using win_zb n (lt_deg n l) w

theorem hh_spec (n : v ∈ nodes) (a : edge0 v ≤ j) (b : j < deg v) (l : f < 2) :
    Rp (hh v j f) (root v (ps v j) f) ∧ Root (hh v j 0) f (root v (ps v j) f) := by
  have r := Rp.node n (ps_bd n b).mono
  --> r : Rp (v * 4294967296 + cd (ps v j)) (WS v (ps v j))
  by_cases c : j < num v
  --> c : j < num v
  · obtain ⟨rfl, rfl⟩ : v = v1 ∧ j = 0 := by have := a_v1.2.1; rw [edge0_eq] at a; clear r; /-> a : (if v = v1 then 0 else num v) ≤ j;  this : num v1 = 1 -/ grind
    --> ⊢ Rp (hh v1 0 f) (root v1 (ps v1 0) f) ∧ Root (hh v1 0 0) f (root v1 (ps v1 0) f)
    have o : Rp OO ∅ := .nil (by omega) (by omega)
    rw [v1_ps, v1_WS, cd_zero, neg_zero] at r
    --> r : Rp (v1 * 4294967296 + 2147516416) {0}
    refine ⟨?_, ⟨?_, by simp, ?_⟩, ?_⟩ <;> interval_cases f <;>
      simp [hh_eq, a_v1, root, v1_WS, v1_ps, o, r, sc, Sm, Bd.zero, dp, mark_eq, cd_zero, ZB]
  --> c : ¬j < num v
  have z := mt (zero_WS n b).1 c
  --> z : 0 ∉ WS v (ps v j)
  have L := (link_down n (by omega) b).1
  --> L : Link v j (nbr v j) (rev v j % 16)
  simp only [hh_eq, c, if_false, if_true, pos_cd, L.4]
  --> ⊢ Rp (if f = 0 then v * 4294967296 + cd (ps v j) else nbr v j * 4294967296 + cd (ps (nbr v j) (rev v j % 16))) (root v (ps v j) f) ∧ Root (v * 4294967296 + cd (ps v j)) f (root v (ps v j) f)
  refine ⟨?_, root_node n (kb_win n b (by simp [KB])) z l⟩
  --> ⊢ Rp (if f = 0 then v * 4294967296 + cd (ps v j) else nbr v j * 4294967296 + cd (ps (nbr v j) (rev v j % 16))) (root v (ps v j) f)
  rw [root]; split; simpa [z]; rw [← tg_of_not z, ← L.5]; /-> h✝ : ¬f = 0  ⊢ Rp (nbr v j * 4294967296 + cd (ps (nbr v j) (rev v j % 16))) (WS (nbr v j) (ps (nbr v j) (rev v j % 16))) -/ exact .node L.1 (ps_bd L.1 L.2).mono

theorem edge_enc {i} (n : v ∈ nodes) (l : i < 2 * (deg v - edge0 v)) : Enc (item v (deg v + i)) (res (eroot v i)) := by
  have h (f l) := (hh_spec (f := f) (j := edge0 v + i / 2) n (by omega) (by omega) l).1
  --> h : ∀ f < 2, Rp (hh v (edge0 v + i / 2) f) (root v (ps v (edge0 v + i / 2)) f)
  simp [item, itemF]
  --> ⊢ Enc (csub (fld 0 (hh v (edge0 v + i / 2) (i % 2)) + fld 1 (hh v (edge0 v + i / 2) (1 - i % 2))) 36028797018963968) (res (eroot v i))
  refine ((fld_spec (.inl (h _ (by omega))) 0).plus (fld_spec (.inl (h _ (by omega))) 1)).cast ?_
  --> ⊢ FF 0 (root v (ps v (edge0 v + i / 2)) (i % 2)) + FF 1 (root v (ps v (edge0 v + i / 2)) (1 - i % 2)) = res (eroot v i)
  rw [res_eq, eroot]; congr 2; ext u; /-> u : Site  ⊢ u ∈ root v (ps v (edge0 v + i / 2)) (1 - i % 2) ↔ u ∈ tg 0 (root v (ps v (edge0 v + i / 2)) (i % 2)) -/ obtain e | e := i.mod_two_eq_zero_or_one <;> by_cases z : u = 0 <;> simp [root, e, z]

theorem not_entry (n : v ∈ nodes) (c : ¬ Fam (tg 0 (WS v y))) : 0 ∉ WS v y := fun z =>
  c (tg_of_mem z ▸ Fam.sub (.inr ⟨v, n, y, rfl⟩) (erase_subset ..))

structure Shares (K v : ℕ) (lc : ℕ → ℕ) (y : Site) (f : ℕ) (m : ℕ → ℝ) : Prop where
  sum : ∑ j ∈ range (deg v), m j = if Fam (tg 0 (WS v y)) then 0 else res (root v y f) ^ 2
  zero : ∀ j, Fam (tg 0 (WS v y)) ∨ lkz v y f j = 0 → m j = 0
  le : ∀ j, |m j| ≤ bp (lc j + lkz v y f j)
  est : ∀ j < deg v, Est (trial · v j (cd y) f · · · lc) (m j * SV K (root v y f)) (m j * SV K (root v y f))

theorem prt_root (n : v ∈ nodes) (c : ¬ Fam (tg 0 (WS v y))) (l : f < 2) : prt (root v y f) = 1 - f := by
  rw [tg_of_not (not_entry n c)] at c; /-> c : ¬Fam (insert 0 (WS v y)) -/ interval_cases f <;> simp [prt, root, c]

theorem trial_spec (n : v ∈ nodes) (k : 2000 < K) (cs : ∑ j ∈ range (deg v), ma v j ^ 2 / bp (lc j) ≤ 1) (y f) (w : y ∈ win) (l : f < 2) :
    ∃ m, Shares K v lc y f m := by
  obtain ⟨e, c⟩ | ⟨j, a, b, e⟩ := entry_spec n (win_bd w); swap
  --> j : ℕ;  a : j < deg v;  b : ps v j = y;  e : entry v (cd y) = j + 1
  · exact ⟨0, by simp [(fam_tg n).2 ⟨j, a, b⟩], by simp, by simp [(bp_pos _).le], by simp [trial, e, Est, Mean.const]⟩
  --> e : entry v (cd y) = 0;  c : ¬Fam (tg 0 (WS v y))
  have z := not_entry n c
  --> z : 0 ∉ WS v y
  have F : res (root v y f) = FF f (WS v y) := by interval_cases f <;> simp [res_eq, root, z, ← tg_of_not z, FF_zero c]
  have A := F ▸ fld_spec (.inl (.node n (win_bd w))) f
  --> A : Enc (fld f (v * 4294967296 + cd y)) (res (root v y f))
  have R := root_node n w z l
  --> R : Root (v * 4294967296 + cd y) f (root v y f)
  generalize hh : v * P32 + cd y = h at A R
  --> h : ℕ;  hh : v * 4294967296 + cd y = h;  A : Enc (fld f h) (res (root v y f))
  --> R : Root h f (root v y f)
  let t (j) : ℝ := if lkz v y f j = 0 then 0 else bp (lc j + lkz v y f j)
  have CS : res (root v y f) ^ 2 ≤ ∑ j ∈ range (deg v), t j := by
    rw [F, FF_node n]
    --> ⊢ (∑ j ∈ range (deg v), ↑(ma v j) * kz f (cl v j) (ps v j - y)) ^ 2 ≤ ∑ j ∈ range (deg v), t j
    refine (sum_sq_le_sum_mul_sum_of_sq_le_mul _ (fun _ _ => by positivity) (fun _ _ => by positivity) fun j m => ?_).trans
      (mul_le_of_le_one_left (by positivity) cs)
    --> j : ℕ;  m : j ∈ range (deg v)
    --> ⊢ (↑(ma v j) * kz f (cl v j) (ps v j - y)) ^ 2 ≤ ↑(ma v j) ^ 2 / bp ↑(lc j) * t j
    rw [mem_range] at m
    --> m : j < deg v
    grw [mul_pow, ((kern_spec (by omega) (src_ok n m).1.1 (win_zb n m w)).2 l).2, ← lkz]
    --> ⊢ (↑(ma v j) ^ 2 * if lkz v y f j = 0 then 0 else bp ↑(lkz v y f j)) ≤ ↑(ma v j) ^ 2 / bp ↑(lc j) * t j
    simp only [t, bp_add]; split; simp; field_simp; /-> h✝ : ¬lkz v y f j = 0  ⊢ ↑(ma v j) ^ 2 ≤ ↑(ma v j) ^ 2 -/ rfl
  let ref := 2 * lg (mag (fld f h))
  let s (j) := share (lc j) (lkz v y f j) ref
  obtain ⟨ws, W⟩ : ∃ ws, ∑ j ∈ range (deg v), s j = ws := ⟨_, rfl⟩
  have T {j} (m : j < deg v) (d k b R) : trial d v j (cd y) f k b R lc = if fld f h = OFF then R else if ws < P16 ∨ MAXN < fld f h then 0 else
      if s j = 0 then R else scale d 1 k (s j) ws b (rootE d (1 - f) h f (fld f h) · · R) := by
    replace W := (sum_congr rfl fun j m => congrArg (fun i => share (lc j) (lk i) ref) (kadr_spec n (mem_range.1 m) w)).trans W
    --> W : ∑ j ∈ range (deg v), share (lc j) (lk (kadr f (cd y) + kix2 (src (sadr v + j)))) ref = ws
    simp only [trial, e, hh, kadr_spec n m w, ← W, s, lkz, ref, ne_eq, not_true, if_false]
  by_cases o : fld f h = OFF
  --> o : fld f h = 36028797018963968
  · exact ⟨0, by simp [(o ▸ A).eq], by simp, by simp [(bp_pos _).le], by simp +contextual [T, o, Est, Mean.const]⟩
  --> o : ¬fld f h = 36028797018963968
  by_cases g : ws < P16 ∨ MAXN < fld f h
  --> g : ws < 65536 ∨ 18446744073709551615 < fld f h
  · refine ⟨fun j => res (root v y f) ^ 2 / (∑ j ∈ range (deg v), t j) * t j, ?_, by simp +contextual [c, t], fun j => ?_, fun j m k' b r p => ?_⟩
    --> ⊢ ∑ j ∈ range (deg v), (res (root v y f) ^ 2 / ∑ j ∈ range (deg v), t j) * t j = if Fam (tg 0 (WS v y)) then 0 else res (root v y f) ^ 2
    · rw [← mul_sum, if_neg c, div_mul_cancel_of_imp fun h => (h ▸ CS).antisymm (sq_nonneg _)]
    --> j : ℕ  ⊢ |(res (root v y f) ^ 2 / ∑ j ∈ range (deg v), t j) * t j| ≤ bp (↑(lc j) + ↑(lkz v y f j))
    · grw [abs_of_nonneg (by positivity), div_le_one_of_le₀ CS (by positivity), one_mul]; simp only [t]; split; positivity; /-> h✝ : ¬lkz v y f j = 0  ⊢ bp (↑(lc j) + ↑(lkz v y f j)) ≤ bp (↑(lc j) + ↑(lkz v y f j)) -/ rfl
    --> j : ℕ;  m : j < deg v;  k' b r : ℕ
    --> p : wt k' b * (2049 / 2048 * (2049 / 2048 * (2049 / 2048 * ((res (root v y f) ^ 2 / ∑ j ∈ range (deg v), t j) * t j * SV K (root v y f))))) ≤ ↑r
    --> ⊢ Good 3 (fun x => (fun x1 x2 x3 x4 => trial x1 v j (cd y) f x2 x3 x4 lc) x k' b r) (↑r - wt k' b * ((res (root v y f) ^ 2 / ∑ j ∈ range (deg v), t j) * t j * SV K (root v y f)))
    simp only [T m, if_neg o, if_pos g]; /-> ⊢ Good 3 (fun x => 0) … -/ exact .zero
  --> g : ¬(ws < 65536 ∨ 18446744073709551615 < fld f h)
  rw [not_or] at g
  --> g : ¬ws < 65536 ∧ ¬18446744073709551615 < fld f h
  have W0 : 0 < ws := by omega
  have B (j) : res (root v y f) ^ 2 * (s j / ws) ≤ bp (lc j + lkz v y f j) := by
    simp only [s, share_eq]; split; simp; /-> h✝ : lkz v y f j = 0  ⊢ 0 ≤ bp (↑(lc j) + ↑(lkz v y f j)) -/ positivity
    --> h✝ : ¬lkz v y f j = 0
    --> ⊢ res (root v y f) ^ 2 * (↑(pw (min (lc j + lkz v y f j + 4352 - ref) 9000)) / ↑ws) ≤ bp (↑(lc j) + ↑(lkz v y f j))
    grw [A.eq g.2, mag_sq, lg_spec, pw_le (i := min (lc j + lkz v y f j + 4352 - ref) 9000) (lc j + lkz v y f j + 4096 - ref), ← not_lt.1 g.1,
      show ((P16 : ℕ) : ℝ) = 2 ^ 16 by norm_num, bp_two, ← bp_sub, ← bp_add]; /-> ⊢ bp (2 * ↑(lg (mag (fld f h))) + (↑(lc j) + ↑(lkz v y f j) + 4096 - ↑ref - ↑(256 * 16))) ≤ bp (↑(lc j) + ↑(lkz v y f j)) -/ exact bp_le (by omega)
  refine ⟨fun j => res (root v y f) ^ 2 * (s j / ws), ?_, by simp +contextual [c, s, share_eq], fun j => ?_, fun j m k' b r p => ?_⟩
  --> ⊢ ∑ j ∈ range (deg v), res (root v y f) ^ 2 * (↑(s j) / ↑ws) = if Fam (tg 0 (WS v y)) then 0 else res (root v y f) ^ 2
  · rw [← mul_sum, ← sum_div, ← Nat.cast_sum, W, if_neg c]; /-> ⊢ res (root v y f) ^ 2 * (↑ws / ↑ws) = res (root v y f) ^ 2 -/ field_simp
  --> j : ℕ  ⊢ |res (root v y f) ^ 2 * (↑(s j) / ↑ws)| ≤ bp (↑(lc j) + ↑(lkz v y f j))
  · grw [abs_of_nonneg (by positivity), B]
  --> j : ℕ;  m : j < deg v;  k' b r : ℕ
  --> p : wt k' b * (2049 / 2048 * (2049 / 2048 * (2049 / 2048 * (res (root v y f) ^ 2 * (↑(s j) / ↑ws) * SV K (root v y f))))) ≤ ↑r
  --> ⊢ Good 3 (fun x => (fun x1 x2 x3 x4 => trial x1 v j (cd y) f x2 x3 x4 lc) x k' b r) (↑r - wt k' b * (res (root v y f) ^ 2 * (↑(s j) / ↑ws) * SV K (root v y f)))
  simp only [T m, if_neg o, if_neg (not_or.2 g), ← prt_root n c l]
  --> ⊢ Good 3 (fun x => if s j = 0 then r else scale x 1 k' (s j) ws b fun x1 x2 => rootE x (prt (root v y f)) h f (fld f h) x1 x2 r) …
  refine .ite (fun q => .const (by simp [q])) fun _ => (scale_spec W0 ?_ fun _ _ h => ⟨root_spec R (A.eq g.2) k, h⟩).more.mono ?_ <;>
    rw [wt_mul] <;> ring_nf at p ⊢ <;> linarith only [p, r.cast_nonneg (α := ℝ)]

theorem scan_spec {x t u} (k) (a : ∀ r < plen t, ∃ i < deg v, nar v i + offs r = x) :
    ∀ r < plen (pat (scan k v x t u)), ∃ i < deg v, nar v i + offs r = x := by
  induction k using Nat.strong_induction_on generalizing t with | _ k ih
  --> ih : ∀ m < k, ∀ {t : ℕ}, (∀ r < plen t, ∃ i < deg v, nar v i + offs r = x) → ∀ r < plen (pat (scan m v x t u)), ∃ i < deg v, nar v i + offs r = x
  have b (r) (l : r < plen (pat t)) := a r (by have := a_pat.2; rw [pat_eq] at l; /-> r : ℕ;  l : r < plen (if t < npat then t else 0);  this : plen 0 = 0  ⊢ r < plen t -/ split at l <;> omega)
  --> b : ∀ r < plen (pat t), ∃ i < deg v, nar v i + offs r = x
  rw [scan_eq]; dsimp only; split; /-> h✝ : k = 0 ∨ (∑ r ∈ range ((plen (t + 1) - plen t) * min k 1), if seek v u x (offs (plen t + r)) < deg v ∧ nar v (seek v u x (offs (plen t + r))) + offs (plen t + r) = x then 0 else 1) ≠ 0  ⊢ ∀ r < plen (pat t), ∃ i < deg v, nar v i + offs r = x -/ exact b
  --> h✝ : ¬(k = 0 ∨ (∑ r ∈ range ((plen (t + 1) - plen t) * min k 1), if seek v u x (offs (plen t + r)) < deg v ∧ nar v (seek v u x (offs (plen t + r))) + offs (plen t + r) = x then 0 else 1) ≠ 0)
  --> ⊢ ∀ r < plen (pat (scan (k - 1) v x (t + 1) u)), ∃ i < deg v, nar v i + offs r = x
  rename_i c; push Not at c; rw [min_eq_right (by omega)] at c
  --> c : k ≠ 0 ∧ (∑ r ∈ range ((plen (t + 1) - plen t) * 1), if seek v u x (offs (plen t + r)) < deg v ∧ nar v (seek v u x (offs (plen t + r))) + offs (plen t + r) = x then 0 else 1) = 0
  refine ih _ (by omega) fun r l => (lt_or_ge r (plen t)).elim (a r) fun g => ?_
  --> r : ℕ;  l : r < plen (t + 1);  g : plen t ≤ r
  obtain ⟨r, rfl⟩ := exists_add_of_le g
  --> l : plen t + r < plen (t + 1);  g : plen t ≤ plen t + r
  --> ⊢ ∃ i < deg v, nar v i + offs (plen t + r) = x
  exact ⟨_, (ite_zero (sum_zero (i := r) c.2 (by omega))).1⟩

theorem geo_spec {l} (n : v ∈ nodes) (a : j < deg v) (b : l < 101) : geo (geom v j) < ngeo ∧ ∀ s, ps v j - off l s ∈ win →
    need (v * P32 + cd (ps v j - off l s)) + B₀ ≤ gbase (geom v j) + prof (geo (geom v j)) l := by
  have t := lt_deg n (node_ok n).2.2.2.2.2.1
  --> t : topi v < deg v
  have p := (ps_bd n a).lev; have q := (ps_bd n t).lev
  --> p : ↑(cd (ps v j) / 65536) = (ps v j).1 + 32768
  --> q : ↑(cd (ps v (topi v)) / 65536) = (ps v (topi v)).1 + 32768
  simp only [geom_eq, pos_cd]
  --> ⊢ geo ((cd (ps v j) / 65536 + 120 - low v) * 241 + (cd (ps v (topi v)) / 65536 + 120 - cd (ps v j) / 65536)) < ngeo ∧ ∀ (s : ℕ), ps v j - off l s ∈ win → … ≤ gbase ((cd (ps v j) / 65536 + 120 - low v) * 241 + (cd (ps v (topi v)) / 65536 + 120 - cd (ps v j) / 65536)) + prof (geo ((cd (ps v j) / 65536 + 120 - low v) * 241 + (cd (ps v (topi v)) / 65536 + 120 - cd (ps v j) / 65536))) l
  generalize cd (ps v j) / P16 = x, cd (ps v (topi v)) / P16 = z at *
  --> x z : ℕ;  p : ↑x = (ps v j).1 + 32768;  q : ↑z = (ps v (topi v)).1 + 32768
  --> ⊢ geo ((x + 120 - low v) * 241 + (z + 120 - x)) < ngeo ∧ ∀ (s : ℕ), ps v j - off l s ∈ win → … ≤ gbase ((x + 120 - low v) * 241 + (z + 120 - x)) + prof (geo ((x + 120 - low v) * 241 + (z + 120 - x))) l
  have := ps_box n a; have := ps_box n t; have := low_box n
  --> this✝¹ : -60 ≤ (ps v j).1 ∧ (ps v j).1 ≤ 52 ∧ -40 ≤ (ps v j).2 ∧ (ps v j).2 ≤ 34
  --> this✝ : -60 ≤ (ps v (topi v)).1 ∧ (ps v (topi v)).1 ≤ 52 ∧ -40 ≤ (ps v (topi v)).2 ∧ (ps v (topi v)).2 ≤ 34
  --> this : 32708 ≤ low v ∧ low v ≤ 32828
  refine (a_geo _ (by omega) _ (by omega) l b).imp id fun h s w => le_trans (le_of_eq ?_) h
  --> h : jlt ((x + 120 - low v - (72 + l)) * 341 + (z + 120 - x + l - 8)) + 524288 ≤ gbase ((x + 120 - low v) * 241 + (z + 120 - x)) + prof (geo ((x + 120 - low v) * 241 + (z + 120 - x))) l
  --> s : ℕ;  w : ps v j - off l s ∈ win
  --> ⊢ … = jlt ((x + 120 - low v - (72 + l)) * 341 + (z + 120 - x + l - 8)) + 524288
  have e := ((ps_bd n t).sub (win_bd w)).lev
  --> e : ↑(cd (ps v (topi v) - (ps v j - off l s)) / 65536) = (ps v (topi v) - (ps v j - off l s)).1 + 32768
  rw [need_eq, mark_spec n w, (Rp.node n (win_bd w)).dep, dp_WS n, hqof_eq]
  --> ⊢ jlt (((ps v j - off l s).1 + 32768 - ↑(low v)).toNat * 341 + (cd (ps v (topi v) - (ps v j - off l s)) / 65536 - 32608)) + 524288 = …
  generalize cd _ / P16 = u at *
  --> u : ℕ;  e : ↑u = (ps v (topi v) - (ps v j - off l s)).1 + 32768  ⊢ jlt (… + (u - 32608)) + 524288 = …
  dsimp [off] at e ⊢; /-> e : ↑u = (ps v (topi v)).1 - ((ps v j).1 - (↑l - 48)) + 32768  ⊢ jlt (((ps v j).1 - (↑l - 48) + 32768 - ↑(low v)).toNat * 341 + (u - 32608)) + 524288 = … -/ exact congrArg (jlt · + B₀) (by omega)

structure Item (K : ℕ) (X : Draw → ℕ → ℕ → ℕ) (b : ℕ) (x : (FS → ℝ) → ℝ) : Prop where
  le : ∀ {G}, Bnd G → |x G| ≤ bp (b - B₀)
  est : ∀ k b, Good 1 (X · k b) (cash - wt k b * x (SV K))

theorem tail_spec {m : Site → ℕ → ℕ → ℝ} (n : v ∈ nodes) (a : j < deg v) (M : ∀ y f, y ∈ win → f < 2 → Shares K v lc y f (m y f))
    {b} (hb : b = itemlog v j (item v j) + lc j) :
    Item K (tail · v j (pat (item v j)) · · cash lc) b fun G => ∑ y ∈ win, ∑ f ∈ range 2, m y f j * G (root v y f) := by
  have w {l s} (p : l < 101) (q : s < 67) : ps v j - off l s ∈ win := kb_win n a (by simp [KB, off]; /-> l s : ℕ;  p : l < 101;  q : s < 67  ⊢ l ≤ 100 ∧ s ≤ 66 -/ omega)
  have E (G : FS → ℝ) : ∑ y ∈ win, ∑ f ∈ range 2, m y f j * G (root v y f) =
      ∑ l ∈ range 101, ∑ i ∈ range (2 * 67), m (ps v j - off l (i / 2)) (i % 2) j * G (root v (ps v j - off l (i / 2)) (i % 2)) := by
    simp only [fun l => sum_pairs fun s f => m (ps v j - off l s) f j * G (root v (ps v j - off l s) f)]
    --> ⊢ … = ∑ x ∈ range 101, ∑ i ∈ range 67, ∑ j_1 ∈ range 2, m (ps v j - off x i) j_1 j * G (root v (ps v j - off x i) j_1)
    rw [eq_comm, ← sum_product']
    --> ⊢ ∑ x ∈ range 101 ×ˢ range 67, ∑ j_1 ∈ range 2, m (ps v j - off x.1 x.2) j_1 j * G (root v (ps v j - off x.1 x.2) j_1) = …
    refine sum_of_injOn (fun p => ps v j - off p.1 p.2) (fun _ _ _ _ => by simp [off, Prod.ext_iff]) (by simp +contextual [Set.MapsTo, w])
      (fun y p q => sum_eq_zero fun f l => ?_) fun _ _ => rfl
    --> y : Site;  p : y ∈ win;  q : y ∉ (fun p => ps v j - off p.1 p.2) '' ↑(range 101 ×ˢ range 67);  f : ℕ
    --> l : f ∈ range 2  ⊢ m y f j * G (root v y f) = 0
    rw [mem_range] at l
    --> l : f < 2
    rw [(M y f p l).zero j (.inr (((kern_spec (by omega) (src_ok n a).1.1 (win_zb n a p)).2 l).1 fun k => q ?_)), zero_mul]
    --> k : KB (ps v j - y)  ⊢ y ∈ (fun p => ps v j - off p.1 p.2) '' ↑(range 101 ×ˢ range 67)
    refine ⟨(((ps v j - y).1 + 48).toNat, ((ps v j - y).2 + 26).toNat), ?_⟩
    --> ⊢ (((ps v j - y).1 + 48).toNat, ((ps v j - y).2 + 26).toNat) ∈ ↑(range 101 ×ˢ range 67) ∧ (fun p => ps v j - off p.1 p.2) (((ps v j - y).1 + 48).toNat, ((ps v j - y).2 + 26).toNat) = y
    simp only [mem_coe, mem_product, mem_range, off, KB] at k ⊢; /-> k : -48 ≤ (ps v j - y).1 ∧ (ps v j - y).1 ≤ 52 ∧ -26 ≤ (ps v j - y).2 ∧ (ps v j - y).2 ≤ 40  ⊢ (((ps v j - y).1 + 48).toNat < 101 ∧ ((ps v j - y).2 + 26).toNat < 67) ∧ ps v j - (↑((ps v j - y).1 + 48).toNat - 48, ↑((ps v j - y).2 + 26).toNat - 26) = y -/ site k
  have P1 : pat (item v j) < npat := by have := a_pat.1; rw [pat_eq]; /-> this : 0 < npat  ⊢ (if item v j < npat then item v j else 0) < npat -/ split <;> omega
  have P2 : ∀ r < plen (pat (item v j)), ∃ i < deg v, nar v i + offs r = nar v j + 11930 := by
    simp only [item, itemF, if_pos a]; /-> ⊢ ∀ r < plen (pat (scan (scanlim v j) v (nar v j + 11930) 0 j)), ∃ i < deg v, nar v i + offs r = nar v j + 11930 -/ exact scan_spec _ (by simp [a_pat])
  simp only [itemlog_eq, if_pos a] at hb
  --> hb : b = llt (clsw v (src (sadr v + j))) (pat (item v j)) (geo (geom v j)) + gbase (geom v j) - 524288 + lc j
  generalize pat _ = ρ at *
  --> ρ : ℕ;  P1 : ρ < npat;  P2 : ∀ r < plen ρ, ∃ i < deg v, nar v i + offs r = nar v j + 11930
  --> hb : b = llt (clsw v (src (sadr v + j))) ρ (geo (geom v j)) + gbase (geom v j) - 524288 + lc j
  --> ⊢ Item K (fun x1 x2 x3 => tail x1 v j ρ x2 x3 cash lc) b …
  have L := a_L _ (src_ok n a).1.1 _ P1 _ (geo_spec n a (Nat.succ_pos _)).1
  --> L : badL (clsw v (src (sadr v + j))) ρ (geo (geom v j)) (lrow (clsw v (src (sadr v + j))) ρ (geo (geom v j))) = 0
  have X := a_X _ (src_ok n a).1.1 _ P1
  --> X : ∀ il < 101, badX (clsw v (src (sadr v + j))) ρ il (xrow (clsw v (src (sadr v + j))) ρ il) = 0
  simp only [badL_eq, badX_eq, Nat.add_eq_zero_iff] at L X
  --> L : rlog … 101 - llt (clsw v (src (sadr v + j))) ρ (geo (geom v j)) = 0 ∧ ∑ i ∈ range 101, short (lrow (clsw v (src (sadr v + j))) ρ (geo (geom v j))) i 1 (rlog (xrow (clsw v (src (sadr v + j))) ρ i) 134 + prof (geo (geom v j)) i - 524288) = 0
  --> X : ∀ il < 101, (∑ x ∈ range 134, if lk (kidx (x % 2) (clsw v (src (sadr v + j))) (112 + il) (74 + x / 2)) = 0 ∨ 248 * il + x / 2 = 11930 ∨ rank (248 * il + x / 2) < plen ρ ∧ offs (rank (248 * il + x / 2)) = 248 * il + x / 2 then 0 else short … x 1 (lk (kidx (x % 2) (clsw v (src (sadr v + j))) (112 + il) (74 + x / 2)) + 524288 + (1 - x % 2) * minor)) = 0
  have B {G} (g : Bnd G) (l) (p : l < 101) (i) (q : i < 134) : |m (ps v j - off l (i / 2)) (i % 2) j * G (root v (ps v j - off l (i / 2)) (i % 2))| ≤
      bp ((gbase (geom v j) + lc j + prof (geo (geom v j)) l : ℕ) - B₀ - B₀) * rv (xrow (cl v j) ρ l) i := by
    replace w := w p (s := i / 2) (by omega)
    --> w : ps v j - off l (i / 2) ∈ win
    replace M := M _ _ w (jobbit i)
    --> M : Shares K v lc (ps v j - off l (i / 2)) (i % 2) (m (ps v j - off l (i / 2)) (i % 2))
    replace X := sum_zero (X l p) q
    --> X : (if lk (kidx (i % 2) (clsw v (src (sadr v + j))) (112 + l) (74 + i / 2)) = 0 ∨ 248 * l + i / 2 = 11930 ∨ rank (248 * l + i / 2) < plen ρ ∧ offs (rank (248 * l + i / 2)) = 248 * l + i / 2 then 0 else short (xrow (clsw v (src (sadr v + j))) ρ l) i 1 (lk (kidx (i % 2) (clsw v (src (sadr v + j))) (112 + l) (74 + i / 2)) + 524288 + (1 - i % 2) * minor)) = 0
    clear E L hb
    by_cases c : Fam (tg 0 (WS v (ps v j - off l (i / 2)))); simp [M.zero j (.inl c)]; /-> c : Fam (tg 0 (WS v (ps v j - off l (i / 2))))  ⊢ 0 ≤ bp (↑(gbase (geom v j)) + ↑(lc j) + ↑(prof (geo (geom v j)) l) - 524288 - 524288) * rv (xrow (cl v j) ρ l) i -/ positivity
    --> c : ¬Fam (tg 0 (WS v (ps v j - off l (i / 2))))
    rw [show lk _ = lkz v (ps v j - off l (i / 2)) (i % 2) j from congrArg lk (by rw [ki, off, cl]; congr 1 <;> site)] at X
    --> X : (if lkz v (ps v j - off l (i / 2)) (i % 2) j = 0 ∨ … then 0 else short … i 1 (lkz v (ps v j - off l (i / 2)) (i % 2) j + 524288 + (1 - i % 2) * minor)) = 0
    split_ifs at X with e
    --> e : lkz v (ps v j - off l (i / 2)) (i % 2) j = 0 ∨ 248 * l + i / 2 = 11930 ∨ rank (248 * l + i / 2) < plen ρ ∧ offs (rank (248 * l + i / 2)) = 248 * l + i / 2
    --> X : 0 = 0
    · obtain e | e | e := e
      --> e : lkz v (ps v j - off l (i / 2)) (i % 2) j = 0
      · simp [M.zero j (.inr e)]; /-> ⊢ 0 ≤ bp (↑(gbase (geom v j)) + ↑(lc j) + ↑(prof (geo (geom v j)) l) - 524288 - 524288) * rv (xrow (cl v j) ρ l) i -/ positivity
      --> e : 248 * l + i / 2 = 11930
      · exact (c ((fam_tg n).2 ⟨j, a, by simp [off, show l = 48 by omega, show i / 2 = 26 by omega, Prod.ext_iff]⟩)).elim
      --> e : rank (248 * l + i / 2) < plen ρ ∧ offs (rank (248 * l + i / 2)) = 248 * l + i / 2
      obtain ⟨u, b, h⟩ := P2 _ e.1
      --> u : ℕ;  b : u < deg v;  h : nar v u + offs (rank (248 * l + i / 2)) = nar v j + 11930
      have := (src_ok n a).1; have := (src_ok n b).1
      --> this✝ : clsw v (src (sadr v + j)) < 12 ∧ nar v j / 248 ≤ 112 ∧ nar v j % 248 ≤ 74 ∧ find v (pos v j) = j + 1
      --> this : clsw v (src (sadr v + u)) < 12 ∧ nar v u / 248 ≤ 112 ∧ nar v u % 248 ≤ 74 ∧ find v (pos v u) = u + 1
      exact (c ((fam_tg n).2 ⟨u, b, by unfold ps off; site⟩)).elim
    --> e : ¬(lkz v (ps v j - off l (i / 2)) (i % 2) j = 0 ∨ 248 * l + i / 2 = 11930 ∨ rank (248 * l + i / 2) < plen ρ ∧ offs (rank (248 * l + i / 2)) = 248 * l + i / 2)
    --> X : short (xrow (clsw v (src (sadr v + j))) ρ l) i 1 (lkz v (ps v j - off l (i / 2)) (i % 2) j + 524288 + (1 - i % 2) * minor) = 0
    have := (geo_spec n a p).2 _ w
    --> this : need (v * 4294967296 + cd (ps v j - off l (i / 2))) + 524288 ≤ gbase (geom v j) + prof (geo (geom v j)) l
    grw [abs_mul, M.le, g (root_node n w (not_entry n c) (jobbit i)), prt_root n c (jobbit i), ← short1_spec X, ← bp_add, ← bp_add]
    --> ⊢ bp (↑(lc j) + ↑(lkz v (ps v j - off l (i / 2)) (i % 2) j) + (↑(need (v * 4294967296 + cd (ps v j - off l (i / 2))) + (1 - i % 2) * minor) - 524288)) ≤ bp (… - 524288 + (↑(lkz v (ps v j - off l (i / 2)) (i % 2) j + 524288 + (1 - i % 2) * minor) - 524288))
    exact bp_le (by clear * - this; /-> ⊢ ↑(lc j) + ↑(lkz v (ps v j - off l (i / 2)) (i % 2) j) + (↑(need (v * 4294967296 + cd (ps v j - off l (i / 2))) + (1 - i % 2) * minor) - 524288) ≤ ↑(gbase (geom v j) + lc j + prof (geo (geom v j)) l) - 524288 - 524288 + (↑(lkz v (ps v j - off l (i / 2)) (i % 2) j + 524288 + (1 - i % 2) * minor) - 524288) -/ omega)
  have C {G} (g : Bnd G) (l p) := (abs_row (B g l p)).trans (c := bp ((gbase (geom v j) + lc j : ℕ) - B₀) * rv (lrow (cl v j) ρ (geo (geom v j))) l) (by
    --> G : FS → ℝ;  g : Bnd G;  l : ℕ;  p : l < 101
    --> ⊢ ∑ i ∈ range 134, bp (↑(gbase (geom v j) + lc j + prof (geo (geom v j)) l) - 524288 - 524288) * rv (xrow (cl v j) ρ l) i ≤ bp (↑(gbase (geom v j) + lc j) - 524288) * rv (lrow (cl v j) ρ (geo (geom v j))) l
    grw [← mul_sum, rlog_spec, ← short1_spec (sum_zero L.2 p), ← bp_add, ← bp_add]; /-> ⊢ bp (… - 524288 + (↑(rlog (xrow (cl v j) ρ l) 134) - 524288)) ≤ bp (↑(gbase (geom v j) + lc j) - 524288 + (↑(rlog (xrow (clsw v (src (sadr v + j))) ρ l) 134 + prof (geo (geom v j)) l - 524288) - 524288)) -/ exact bp_le (by unfold cl; /-> ⊢ … + (↑(rlog … 134) - 524288) ≤ ↑(gbase (geom v j) + lc j) - 524288 + (↑(rlog (xrow (clsw v (src (sadr v + j))) ρ l) 134 + prof (geo (geom v j)) l - 524288) - 524288) -/ omega))
  --> C : ∀ {G : FS → ℝ}, Bnd G → ∀ l < 101, |∑ i ∈ range 134, m (ps v j - off l (i / 2)) (i % 2) j * G (root v (ps v j - off l (i / 2)) (i % 2))| ≤ bp (↑(gbase (geom v j) + lc j) - 524288) * rv (lrow (cl v j) ρ (geo (geom v j))) l
  simp only [E]
  --> ⊢ Item K … b fun G => ∑ l ∈ range 101, ∑ i ∈ range (2 * 67), m (ps v j - off l (i / 2)) (i % 2) j * G (root v (ps v j - off l (i / 2)) (i % 2))
  refine ⟨fun g => ?_, fun _ _ => pick_spec fun l p => ⟨(le_of_abs_le (C (SV_bnd K) l p)).trans (lift_spec ..), fun _ _ _ _ =>
    .more (pick_spec fun i q => ⟨?_, ?_⟩)⟩⟩
  --> G✝ : FS → ℝ;  g : Bnd G✝  ⊢ |∑ l ∈ range 101, ∑ i ∈ range (2 * 67), … * G✝ …| ≤ bp (↑b - 524288)
  · grw [abs_row (C g), ← mul_sum, rlog_spec, ← bp_add]; /-> ⊢ bp (↑(gbase (geom v j) + lc j) - 524288 + (↑(rlog (lrow (cl v j) ρ (geo (geom v j))) 101) - 524288)) ≤ bp (↑b - 524288) -/ exact bp_le (by unfold cl; /-> ⊢ ↑(gbase (geom v j) + lc j) - 524288 + (↑(rlog (lrow (clsw v (src (sadr v + j))) ρ (geo (geom v j))) 101) - 524288) ≤ ↑b - 524288 -/ omega)
  --> l : ℕ;  p : l < 101
  --> x✝ : wt x✝³ x✝² * (2049 / 2048 * (2049 / 2048 * (2049 / 2048 * ∑ i ∈ range (2 * 67), m (ps v j - off l (i / 2)) (i % 2) j * SV K (root v (ps v j - off l (i / 2)) (i % 2))))) ≤ ↑x✝¹
  --> i : ℕ;  q : i < 134
  --> ⊢ … * SV K … ≤ rv (lift (xrow (clsw v (src (sadr v + j))) ρ l) (gbase (geom v j) + lc j + prof (geo (geom v j)) l - 524288)) i
  · grw [le_of_abs_le (B (SV_bnd K) l p i q), ← lift_spec]; /-> ⊢ bp (↑(gbase (geom v j) + lc j + prof (geo (geom v j)) l) - 524288 - 524288) * rv (xrow (cl v j) ρ l) i ≤ bp (↑… - 524288) * rv (xrow (clsw v (src (sadr v + j))) ρ l) i -/ exact mul_le_mul_of_nonneg_right (bp_le (by clear * -; omega)) (rv_nonneg ..)
  --> l : ℕ;  p : l < 101
  --> x✝ : wt x✝³ x✝² * (2049 / 2048 * (2049 / 2048 * (2049 / 2048 * ∑ i ∈ range (2 * 67), m (ps v j - off l (i / 2)) (i % 2) j * SV K (root v (ps v j - off l (i / 2)) (i % 2))))) ≤ ↑x✝¹
  --> i : ℕ;  q : i < 134
  --> ⊢ Est (fun x k3 b3 R3 => trial x v j (pos v j + 3145754 - (l * 65536 + i / 2)) (i % 2) k3 b3 R3 lc) (… * SV K …) (m (ps v j - off l (i / 2)) (i % 2) j * SV K (root v (ps v j - off l (i / 2)) (i % 2)))
  rw [show pos v j + 3145754 - (l * P16 + i / 2) = cd (ps v j - off l (i / 2)) by have h := ps_bd n a; rw [pos_cd, off]; /-> h : Bd 60 (ps v j)  ⊢ cd (ps v j) + 3145754 - (l * 65536 + i / 2) = cd (ps v j - (↑l - 48, ↑(i / 2) - 26)) -/ site h]
  --> ⊢ Est (fun x k3 b3 R3 => trial x v j (cd (ps v j - off l (i / 2))) (i % 2) k3 b3 R3 lc) … …
  exact (M _ _ (w p (by omega)) (jobbit i)).est j a

theorem items_spec (n : v ∈ nodes) (k : 2000 < K) (cs : ∑ j ∈ range (deg v), ma v j ^ 2 / bp (lc j) ≤ 1) :
    ∃ x : ℕ → (FS → ℝ) → ℝ, (∀ G, ∑ i ∈ range (nitem v), x i G = NS v fun S => res S * (res S * G S)) ∧ ∀ i < nitem v,
      ∀ b, b = itemlog v i (item v i) + lc i → (deg v ≤ i → ¬ MAXN < item v i) →
      Item K (fun d k b => if i < deg v then tail d v i (pat (item v i)) k b cash lc else
        rootE d 1 (hh v (edge0 v + (i - deg v) / 2) 0) ((i - deg v) % 2) (item v i) k b cash) b (x i) := by
  choose! m M using trial_spec n k cs
  --> m : Site → ℕ → ℕ → ℝ;  M : ∀ (y : Site) (f : ℕ), y ∈ win → f < 2 → Shares K v lc y f (m y f)
  refine ⟨fun j G => if j < deg v then ∑ y ∈ win, ∑ f ∈ range 2, m y f j * G (root v y f) else
    res (eroot v (j - deg v)) ^ 2 * G (eroot v (j - deg v)), fun G => ?_, fun i l b e g => ?_⟩
  --> G : FS → ℝ
  --> ⊢ ∑ i ∈ range (nitem v), (fun j G => if j < deg v then ∑ y ∈ win, ∑ f ∈ range 2, m y f j * G (root v y f) else res (eroot v (j - deg v)) ^ 2 * G (eroot v (j - deg v))) i G = NS v fun S => res S * (res S * G S)
  · rw [nitem_eq, sum_range_add, NS_split n, sum_ite_of_true (by simp), sum_comm]; congr 1
    --> ⊢ ∑ y ∈ win, ∑ x ∈ range (deg v), ∑ f ∈ range 2, m y f x * G (root v y f) = ∑ y ∈ win, ∑ f ∈ range 2, if Fam (tg 0 (WS v y)) then 0 else res (root v y f) * (res (root v y f) * G (root v y f))
    · refine sum_congr rfl fun y w => sum_comm.trans (sum_congr rfl fun f l => ?_)
      --> y : Site;  w : y ∈ win;  f : ℕ;  l : f ∈ range 2  ⊢ ∑ x ∈ range (deg v), m y f x * G (root v y f) = …
      simp [← sum_mul, (M y f w (mem_range.1 l)).sum, sq, mul_assoc]
    --> ⊢ ∑ x ∈ range (2 * (deg v - edge0 v)), … (deg v + x) G = ∑ i ∈ range (2 * (deg v - edge0 v)), res (eroot v i) * (res (eroot v i) * G (eroot v i))
    simp [sq, mul_assoc]
  --> i : ℕ;  l : i < nitem v;  b : ℕ;  e : b = itemlog v i (item v i) + lc i
  --> g : deg v ≤ i → ¬18446744073709551615 < item v i
  --> ⊢ Item K … b ((fun j G => if j < deg v then ∑ y ∈ win, ∑ f ∈ range 2, m y f j * G (root v y f) else res (eroot v (j - deg v)) ^ 2 * G (eroot v (j - deg v))) i)
  by_cases c : i < deg v <;> simp only [c, if_true, if_false]
  --> c : i < deg v
  --> ⊢ Item K (fun d k b => …) b fun G => ∑ y ∈ win, ∑ f ∈ range 2, m y f i * G (root v y f)
  · exact tail_spec n c M e
  --> c : ¬i < deg v
  --> ⊢ Item K (fun d k b => …) b fun G => res (eroot v (i - deg v)) ^ 2 * G (eroot v (i - deg v))
  obtain ⟨i, rfl⟩ := exists_add_of_le (not_lt.1 c)
  --> l : deg v + i < nitem v;  e : b = itemlog v (deg v + i) (item v (deg v + i)) + lc (deg v + i)
  --> g : deg v ≤ deg v + i → ¬18446744073709551615 < item v (deg v + i);  c : ¬deg v + i < deg v
  --> ⊢ Item K (fun d k b => rootE d 1 (hh v (edge0 v + (deg v + i - deg v) / 2) 0) ((deg v + i - deg v) % 2) (item v (deg v + i)) k b cash) b fun G => res (eroot v (deg v + i - deg v)) ^ 2 * G (eroot v (deg v + i - deg v))
  rw [nitem_eq, add_lt_add_iff_left] at l
  --> l : i < 2 * (deg v - edge0 v)
  simp only [itemlog_eq, if_neg c, Nat.add_sub_cancel_left] at e ⊢
  --> e : b = 2 * lg (mag (item v (deg v + i))) + need (hh v (edge0 v + i / 2) 0) + minor + lc (deg v + i)
  --> ⊢ Item K (fun d k b => rootE d 1 (hh v (edge0 v + i / 2) 0) (i % 2) (item v (deg v + i)) k b cash) b fun G => res (eroot v i) ^ 2 * G (eroot v i)
  have A := edge_enc n l
  --> A : Enc (item v (deg v + i)) (res (eroot v i))
  have R : Root _ _ (eroot v i) := (hh_spec n (by omega) (by omega) (jobbit i)).2
  --> R : Root (hh v (edge0 v + i / 2) 0) (i % 2) (eroot v i)
  have P : prt (eroot v i) = 1 := if_neg (·.2 (hh_spec n (by omega) (by omega) (jobbit i)).1.fam)
  replace A := A.eq (g (by omega))
  --> A : res (eroot v i) = ↑(item v (deg v + i)) - 36028797018963968
  refine ⟨fun g => ?_, fun _ _ => P ▸ root_spec R A k⟩
  --> G✝ : FS → ℝ;  g : Bnd G✝  ⊢ |res (eroot v i) ^ 2 * G✝ (eroot v i)| ≤ bp (↑b - 524288)
  grw [abs_mul, abs_sq, A, mag_sq, lg_spec, g R, P, ← bp_add]; /-> ⊢ bp (2 * ↑(lg (mag (item v (deg v + i)))) + (↑(need (hh v (edge0 v + i / 2) 0) + 1 * minor) - 524288)) ≤ bp (↑b - 524288) -/ exact bp_le (by omega)

end W
end
end

section -- W.Node

/-! The factor of a node, and the final bound. -/
noncomputable section
set_option maxHeartbeats 300000
namespace W
open Finset Function Prog Eqs Chance MeasureTheory
open scoped Classical

theorem mul_high (x y p : ℕ) (h : p = (x % 262144 * y / 262144 + x / 262144 % 262144 * y) / 262144 + x / 68719476736 * y) :
    68719476736 * p ≤ x * y ∧ x * y ≤ 68719476736 * (p + 1) := by
  have : x * y = (x % 262144 + 262144 * (x / 262144 % 262144) + 68719476736 * (x / 68719476736)) * y := congrArg (· * y) (by omega)
  simp only [add_mul, mul_assoc] at this; /-> this : x * y = x % 262144 * y + 262144 * (x / 262144 % 262144 * y) + 68719476736 * (x / 68719476736 * y) -/ omega

theorem log_quad {z : ℝ} (h : 0 < z) : z - 1 - (z - 1) ^ 2 / (2 * min z 1) ≤ z.log := by
  obtain l | l := le_total z 1
  --> l : z ≤ 1
  · grw [← Real.sinh_le_self_iff.2 (Real.log_nonpos h.le l), Real.sinh_log h, min_eq_left l]; field_simp; /-> ⊢ (z - 1) * (z * 2 - (z - 1)) ≤ z ^ 2 - 1 -/ linarith
  --> l : 1 ≤ z
  grw [← add_sub_cancel 1 z, ← Real.le_log_one_add_of_nonneg (by linarith), add_sub_cancel, min_eq_right l, le_div_iff₀ (by linarith)]
  --> ⊢ (z - 1 - (z - 1) ^ 2 / (2 * 1)) * (z - 1 + 2) ≤ 2 * (z - 1)
  linarith [pow_nonneg (sub_nonneg.2 l) 3]

structure Fac (N : ℝ) (Z : Draw → ℕ) (c : ℝ) : Prop where
  meas : Measurable Z
  le : ∫⁻ d, .ofReal (Real.exp ((c - Z d) / N)) ∂law ≤ 1

theorem Fac.sum {N} {F : ℕ → Draw → ℕ} {c : ℕ → ℝ} (n) (h : ∀ i ∈ range n, Fac N (F i) (c i)) :
    Fac N (fun d => ∑ i ∈ range n, F i (part d i)) (∑ i ∈ range n, c i) := by
  wlog k : ∀ i, Fac N (F i) (c i)
  --> this : ∀ {N : ℝ} {F : ℕ → Draw → ℕ} {c : ℕ → ℝ} (n : ℕ), (∀ i ∈ range n, Fac N (F i) (c i)) → (∀ (i : ℕ), Fac N (F i) (c i)) → Fac N (fun d => ∑ i ∈ range n, F i (part d i)) (∑ i ∈ range n, c i)
  --> k : ¬∀ (i : ℕ), Fac N (F i) (c i)
  · have k (i) : Fac N (fun d => if i ∈ range n then F i d else 0) (if i ∈ range n then c i else 0) := by
      split; exact h i ‹_›; /-> h✝ : i ∉ range n  ⊢ Fac N (fun d => 0) 0 -/ constructor <;> simp
    simpa only [sum_ite_mem, inter_self] using this n (fun i _ => k i) k
  --> k : ∀ (i : ℕ), Fac N (F i) (c i)
  replace h := k
  --> h : ∀ (i : ℕ), Fac N (F i) (c i)
  have a (i) := (h i).1
  --> a : ∀ (i : ℕ), Measurable (F i)
  have m (i) : Measurable fun d => ENNReal.ofReal (Real.exp ((c i - F i d) / N)) := by fun_prop
  refine ⟨by fun_prop, ?_⟩
  --> ⊢ ∫⁻ (d : Draw), ENNReal.ofReal (Real.exp ((∑ i ∈ range n, c i - ↑(∑ i ∈ range n, F i (part d i))) / N)) ∂law ≤ 1
  simp only [Nat.cast_sum, ← sum_sub_distrib, sum_div, Real.exp_sum, ENNReal.ofReal_prod_of_nonneg fun _ _ => Real.exp_nonneg _]
  --> ⊢ ∫⁻ (d : Draw), ∏ i ∈ range n, ENNReal.ofReal (Real.exp ((c i - ↑(F i (part d i))) / N)) ∂law ≤ 1
  refine (ProbabilityTheory.lintegral_prod_eq_prod_lintegral_of_indepFun _ _ (indep_part.comp _ m) (by fun_prop)).trans_le ?_
  --> ⊢ ∏ i ∈ range n, ∫⁻ (ω : Draw), ((fun d => ENNReal.ofReal (Real.exp ((c i - ↑(F i d)) / N))) ∘ fun d => part d i) ω ∂law ≤ 1
  exact prod_le_one' fun i _ => ((law_part i).lintegral_comp (m i)).trans_le (h i).2
theorem Fac.map {N M Z c e} (h : Fac N Z c) (f : ℕ → ℕ) (l : ∀ n, (e - f n) / M ≤ (c - n) / N) : Fac M (fun d => f (Z d)) e :=
  ⟨measurable_from_nat.comp h.1, by grw [← h.2]; gcongr 3; /-> d : Draw  ⊢ (e - ↑(f (Z d))) / M ≤ (c - ↑(Z d)) / N -/ apply l⟩
theorem Fac.tail {N Z c} (h : Fac N Z c) (k : ℕ) : k * law.real {d | k ≤ Real.exp ((c - Z d) / N)} ≤ 1 := by
  have m := h.1
  --> m : Measurable Z
  simpa [← measureReal_def, Real.exp_nonneg, -ENNReal.ofReal_natCast] using ENNReal.toReal_mono (by simp) ((mul_meas_ge_le_lintegral (by fun_prop) (.ofReal k)).trans h.2)
def Won (e : Draw → ℝ) := (1 : ℝ) / 10 ^ 9 < law.real ({d | 1001000000 ≤ (e (part d 0)).exp} ∪ {d | 1001000000000 ≤ (e (part d 0) + e (part d 1)).exp})
theorem Won.pos {e} (P : Won e) : ∃ d, 0 < e d := by
  by_contra! c
  --> c : ∀ (d : Draw), e d ≤ 0  ⊢ False
  obtain ⟨d, h | h⟩ := nonempty_of_measureReal_ne_zero (P.trans' (by positivity)).ne' <;>
    linarith [c (part d 0), c (part d 1), Real.one_lt_exp_iff.1 (h.out.trans_lt' (by simp))]
theorem Fac.markov {N Z c a} (h : Fac N Z (a + c)) (n : 0 ≤ N) (p : Won fun d => (a - Z d) / N) : c < 0 := by
  by_contra! l
  --> l : 0 ≤ c  ⊢ False
  replace p : Won fun d => (a + c - Z d) / N := p.trans_le (by beta_reduce; /-> ⊢ law.real ({d | 1001000000 ≤ Real.exp ((a - ↑(Z (part d 0))) / N)} ∪ {d | 1001000000000 ≤ Real.exp ((a - ↑(Z (part d 0))) / N + (a - ↑(Z (part d 1))) / N)}) ≤ law.real ({d | 1001000000 ≤ Real.exp ((a + c - ↑(Z (part d 0))) / N)} ∪ {d | 1001000000000 ≤ Real.exp ((a + c - ↑(Z (part d 0))) / N + (a + c - ↑(Z (part d 1))) / N)}) -/ gcongr <;> first | linarith | finiteness)
  have F (n) := (Fac.sum n fun _ _ => h).tail
  --> F : ∀ (n k : ℕ), ↑k * law.real {d | ↑k ≤ Real.exp ((∑ i ∈ range n, (a + c) - ↑(∑ i ∈ range n, Z (part d i))) / N)} ≤ 1
  have u := F 1 1001000000; have w := F 2 1001000000000
  --> u : ↑1001000000 * law.real {d | ↑1001000000 ≤ Real.exp ((∑ i ∈ range 1, (a + c) - ↑(∑ i ∈ range 1, Z (part d i))) / N)} ≤ 1
  --> w : ↑1001000000000 * law.real {d | ↑1001000000000 ≤ Real.exp ((∑ i ∈ range 2, (a + c) - ↑(∑ i ∈ range 2, Z (part d i))) / N)} ≤ 1
  generalize a + c = b at *
  --> b : ℝ;  h : Fac N Z b;  p : Won fun d => (b - ↑(Z d)) / N
  --> F : ∀ (n k : ℕ), ↑k * law.real {d | ↑k ≤ Real.exp ((∑ i ∈ range n, b - ↑(∑ i ∈ range n, Z (part d i))) / N)} ≤ 1
  --> u : ↑1001000000 * law.real {d | ↑1001000000 ≤ Real.exp ((∑ i ∈ range 1, b - ↑(∑ i ∈ range 1, Z (part d i))) / N)} ≤ 1
  --> w : ↑1001000000000 * law.real {d | ↑1001000000000 ≤ Real.exp ((∑ i ∈ range 2, b - ↑(∑ i ∈ range 2, Z (part d i))) / N)} ≤ 1
  simp only [sum_range_succ, sum_range_zero, zero_add, Nat.cast_add, add_sub_add_comm, add_div, Nat.cast_ofNat] at u w
  --> u : 1001000000 * law.real {d | 1001000000 ≤ Real.exp ((b - ↑(Z (part d 0))) / N)} ≤ 1
  --> w : 1001000000000 * law.real {d | 1001000000000 ≤ Real.exp ((b - ↑(Z (part d 0))) / N + (b - ↑(Z (part d 1))) / N)} ≤ 1
  linarith [p.trans_le (measureReal_union_le ..)]

variable [Prog]

def ED (S : FS) : ℝ := (-1) ^ side * if Fam (insert 0 S) then phi (rf 0 S) else 0
abbrev flat (job : ℕ) (_ : FS) (_ : St) : ℝ := bp (pbase job 0 - B₀)
abbrev vone (K job : ℕ) (S : FS) : ℝ := vj 1 K job S (flat job)

variable [Eqs] {v K job : ℕ}

theorem loss_spec (R) : Real.exp ((nat - loss R) / nat) * nat ≤ R + (nat - cash : ℕ) := by
  have c := a_const.2.1
  --> c : cash < nat
  rw [loss_eq]; extract_lets x e
  --> x e : ℕ
  --> ⊢ Real.exp ((↑nat - ↑(if e = 0 then nat else 2 * nat + 1 - x + e * e / (2 * min x nat))) / ↑nat) * ↑nat ≤ ↑R + ↑(nat - cash)
  have n : 0 < nat := by omega
  have z : 0 < x := by omega
  grw [← Nat.cast_add, ← show x ≤ R + _ from min_le_left .., ← le_div_iff₀ (by positivity), ← Real.le_log_iff_exp_le (by positivity), ← log_quad (by positivity)]
  --> ⊢ … / ↑nat ≤ ↑x / ↑nat - 1 - (↑x / ↑nat - 1) ^ 2 / (2 * min (↑x / ↑nat) 1)
  split; /-> h✝ : e = 0  ⊢ (↑nat - ↑nat) / ↑nat ≤ ↑x / ↑nat - 1 - (↑x / ↑nat - 1) ^ 2 / (2 * min (↑x / ↑nat) 1) -/ simp [show x = nat by omega, n.ne']
  --> h✝ : ¬e = 0  ⊢ (↑nat - ↑(2 * nat + 1 - x + e * e / (2 * min x nat))) / ↑nat ≤ …
  have E : (e * e : ℕ) = (x - nat : ℝ) ^ 2 := by obtain h | h : x = nat + e ∨ nat = x + e := (by omega) <;> rw [h] <;> push_cast <;> ring
  grw [Nat.cast_add, Nat.cast_sub (by omega), ← sub_lt_iff_lt_add.2 (div_up ..), E, ← div_self (a := (nat : ℝ)) (by positivity), min_div_div_right (by positivity)]
  --> ⊢ (↑nat - (↑(2 * nat + 1) - ↑x + ((↑x - ↑nat) ^ 2 / ↑(2 * min x nat) - ↑nat / ↑nat))) / ↑nat ≤ ↑x / ↑nat - ↑nat / ↑nat - (↑x / ↑nat - ↑nat / ↑nat) ^ 2 / (2 * (min ↑x ↑nat / ↑nat))
  clear_value x; push_cast; field_simp; /-> ⊢ ↑nat * 2 * min ↑x ↑nat - (2 * (↑nat * 2 + 1 - ↑x) * min ↑x ↑nat + ((↑x - ↑nat) ^ 2 - 2 * min ↑x ↑nat)) ≤ (↑x - ↑nat) * (2 * min ↑x ↑nat - (↑x - ↑nat)) -/ linarith only

theorem Mean.fac {k X} {x : ℝ} (h : Good k X (cash - x)) (l : x ≤ cash) : Fac nat (fun d => loss (X d)) (nat + x) := by
  have c := a_const.2.1
  --> c : cash < nat
  have n : 0 < nat := by omega
  have A (R) : Real.exp ((nat + x - loss R) / nat) ≤ (x / nat).exp / nat * (R + (nat - cash : ℕ)) := by
    grw [← loss_spec, add_sub_right_comm, add_div, Real.exp_add]; field_simp; /-> ⊢ 1 ≤ 1 -/ rfl
  refine ⟨measurable_from_nat.comp h.meas', ?_⟩
  --> ⊢ ∫⁻ (d : Draw), ENNReal.ofReal (Real.exp ((↑nat + x - ↑(loss (X d))) / ↑nat)) ∂law ≤ 1
  have p : 0 ≤ (x / nat).exp / nat := by positivity
  grw [lintegral_mono fun d => ENNReal.ofReal_le_ofReal (A (X d))]
  --> ⊢ ∫⁻ (a : Draw), ENNReal.ofReal (Real.exp (x / ↑nat) / ↑nat * (↑(X a) + ↑(nat - cash))) ∂law ≤ 1
  simp only [ENNReal.ofReal_mul p, ENNReal.ofReal_add (Nat.cast_nonneg _) (Nat.cast_nonneg _), ENNReal.ofReal_natCast (X _)]
  --> ⊢ ∫⁻ (a : Draw), ENNReal.ofReal (Real.exp (x / ↑nat) / ↑nat) * (↑(X a) + ENNReal.ofReal ↑(nat - cash)) ∂law ≤ 1
  grw [lintegral_const_mul' _ _ (by simp), lintegral_add_right _ (by simp), h.2, lintegral_const, measure_univ, mul_one,
    ← ENNReal.ofReal_add (by linarith) (by simp), ← ENNReal.ofReal_mul p, ENNReal.ofReal_le_one,
    show cash - x + (nat - cash : ℕ) = nat * (1 - x / nat) by push_cast [c.le]; field_simp; ring, Real.one_sub_le_exp_neg, Real.exp_neg]
  --> ⊢ Real.exp (x / ↑nat) / ↑nat * (↑nat * (Real.exp (x / ↑nat))⁻¹) ≤ 1
  field_simp; rfl

theorem flat_pays (l : 8 ≤ job) : Pays job (flat job) := fun _ _ => by simp [pd, pbase_far l, l.not_gt, abs_of_pos, bp_pos]

theorem conn_bound {t : ℝ} {a} (m : a ∈ II 1 8) (h : jb a (1, 0) 0 = job) (t0 : 0 < t) (K) :
    |CC (mp (rf 0) (RR a)) one (cmax a.1) (cmax 1) K| ≤ t * QQ (fun S => if Sel a S then vone K job S else 0) + reach job / (4 * t) := by
  rw [mem_II] at m
  --> m : (1 ≤ a.1 ∧ a.1 < 8) ∧ a.2 < 2
  obtain ⟨a, -, c, d, b, -⟩ := h ▸ jb_spec (a := a) (b := (1, 0)) (mem_II.2 (by omega)) (by decide) 0
  --> m : (1 ≤ a✝.1 ∧ a✝.1 < 8) ∧ a✝.2 < 2;  h : jb a✝ (1, 0) 0 = job;  a : own job = a✝;  c : job % 2 = 0
  --> d : job / 64 = a✝.1;  b : job / 8 % 8 = (1, 0).1
  --> ⊢ |CC ((mp (rf 0)) (RR a✝)) one (cmax a✝.1) (cmax 1) K| ≤ (t * QQ fun S => if Sel a✝ S then vone K job S else 0) + reach job / (4 * t)
  obtain ⟨l, u, w⟩ : 8 ≤ job ∧ job < 512 ∧ 64 ≤ job ∧ 8 ≤ job % 64 := by omega
  subst a; clear h m
  --> d : job / 64 = (own job).1
  --> ⊢ |CC ((mp (rf 0)) (RR (own job))) one (cmax (own job).1) (cmax 1) K| ≤ (t * QQ fun S => if Sel (own job) S then vone K job S else 0) + reach job / (4 * t)
  have k : kind job = 0 := by have := kind_spec job; omega
  have i (T s) : Ind job T s ↔ T = ∅ ∧ s.x.1 - cmax 1 < s.c := by simp [Ind, span2_eq, b, c, l, l.not_gt]
  have M := abs_row ((vy_dom (F := 0) (K := K) (S := ∅) (a := 1) (flat_pays l) (by simp [ZB]) ⟨u, by simp⟩ (.inr ⟨rfl, rfl⟩) (by simp) abs_one).row (by omega) (.inr w))
  --> M : |∑ i ∈ range 1025, lev (vy 0 1 K job ∅ (flat job)) i| ≤ ∑ i ∈ range 1025, rv (trow job (if job < 8 then 0 else 0) (hqof (cd 0))) i
  grw [sum_lev, rlog_spec, ite_self, show hqof (cd 0) = 160 by rw [hqof_eq, cd_zero]] at M
  --> M : |∑' (y : Site), vy 0 1 K job ∅ (flat job) y| ≤ bp (↑(rlog (trow job 0 160) 1025) - 524288)
  rw [born_job, reach_eq, rp_spec, rp_spec, show cmax (own job).1 = span2 job 0 by simp [span2_eq, c, d]]
  --> ⊢ |CC ((mp (rf 0)) (RR (own job))) one (span2 job 0) (cmax 1) K| ≤ t * (dl 1 (span2 job 0)) ((Wk fair K) (ZZ job (flat job))) + bp (↑(rlog (trow job 0 160) 1025) - 524288) / bp (↑(pbase job 0) - 524288) ^ 2 / (4 * t)
  unfold flat at *; generalize (pbase job 0 - B₀ : ℤ) = p at *
  --> p : ℤ
  --> M : |∑' (y : Site), vy 0 1 K job ∅ (fun x x_1 => bp p) y| ≤ bp (↑(rlog (trow job 0 160) 1025) - 524288)
  --> ⊢ … ≤ t * (dl 1 (span2 job 0)) ((Wk fair K) (ZZ job fun x x_1 => bp p)) + … / bp p ^ 2 / (4 * t)
  have f (y) : born 0 job y ∅ = fair := by ext; /-> x✝ : St  ⊢ born 0 job y ∅ x✝ = fair x✝ -/ simp +contextual [born, along, bornT, amp, XX, coinP, fair]
  have s := hasSum_Wk (F := fun y => along job y (endF job y fun _ _ => bp p) ∅) (G := bp p • conn (cmax 1))
    (fun s => (hasSum_ite_eq (pt job s.x) _).congr_fun fun y => by simp [along, endF, i, cls, conn, ite_and]) fair K 1 (span2 job 0)
  --> s : HasSum (fun y => (dl 1 (span2 job 0)) ((Wk fair K) (along job y (endF job y fun x x_1 => bp p) ∅))) ((dl 1 (span2 job 0)) ((Wk fair K) (bp p • conn (cmax 1))))
  simp only [vy, vl, f, s.tsum_eq] at M
  --> M : |(dl 1 (span2 job 0)) ((Wk fair K) (bp p • conn (cmax 1)))| ≤ bp (↑(rlog (trow job 0 160) 1025) - 524288)
  grw [← M, ← le_abs_self (dl _ _ _), CC, dl_abs (fun s _ => Wk_abs (G := t • ZZ job (fun _ _ => bp p) + (4 * t * bp p)⁻¹ • conn (cmax 1)) fair_coin (fun s => ?_) K s)]
  --> ⊢ (dl 1 (span2 job 0)) ((Wk fair K) ((t • ZZ job fun x x_1 => bp p) + (4 * t * bp p)⁻¹ • conn (cmax 1))) ≤ … + (dl 1 (span2 job 0)) ((Wk fair K) (bp p • conn (cmax 1))) / bp p ^ 2 / (4 * t)
  · simp; field_simp; /-> ⊢ (dl 1 (span2 job 0)) ((Wk fair K) (conn (cmax 1))) ≤ (dl 1 (span2 job 0)) ((Wk fair K) (conn (cmax 1))) -/ rfl
  --> s✝ : St;  x✝ : St.Inv (span2 job 0) s✝;  s : St
  --> ⊢ |(conn (cmax 1) * obs ((mp (rf 0)) (RR (own job))) one) s| ≤ ((t • ZZ job fun x x_1 => bp p) + (4 * t * bp p)⁻¹ • conn (cmax 1)) s
  dsimp only [Pi.add_apply, Pi.mul_apply, Pi.smul_apply, ZZ, BB]
  --> ⊢ |conn (cmax 1) s * obs ((mp (rf 0)) (RR (own job))) one s| ≤ (t • XX (s.η ∘ ph job s.x) (rr job) fun T => amp (s.η ∘ ph job s.x) (rr job) T * if Ind job T s then bp p else 0) + (4 * t * bp p)⁻¹ • conn (cmax 1) s
  rw [(hasSum_obs ..).unique (hasSum_single ∅ fun T t => by simp [amp, XX, cls, eq_comm (a := ∅), t]),
    (hasSum_amp ..).unique (hasSum_single ∅ fun T t => by simp [i, t]), show ph job = ph 0 by unfold ph; /-> ⊢ (fun y u => if job % 2 = 0 then -u else u + y) = fun y u => if 0 % 2 = 0 then -u else u + y -/ simp [c]]
  --> ⊢ |conn (cmax 1) s * (amp (s.η ∘ ph 0 s.x) (RR (own job)) ∅ * amp (s.η ∘ ph 1 s.x) one (rf (-s.x) ∅))| ≤ t • (amp (s.η ∘ ph 0 s.x) (rr job) ∅ * (amp (s.η ∘ ph 0 s.x) (rr job) ∅ * if Ind job ∅ s then bp p else 0)) + (4 * t * bp p)⁻¹ • conn (cmax 1) s
  generalize amp _ (rr job) ∅ = A
  --> A : ℝ
  --> ⊢ |conn (cmax 1) s * (A * …)| ≤ t • (A * (A * if Ind job ∅ s then bp p else 0)) + (4 * t * bp p)⁻¹ • conn (cmax 1) s
  simp only [i, conn, true_and]; split <;> simp [amp, XX, cls, sgn]
  --> h✝ : s.x.1 - ↑(cmax 1) < s.c  ⊢ |A| ≤ t * (A * (A * bp p)) + (bp p)⁻¹ * (t⁻¹ * 4⁻¹)
  field_simp; rw [← sq_abs A]; /-> ⊢ |A| * t * bp p * 4 ≤ t ^ 2 * |A| ^ 2 * bp p ^ 2 * 4 + 1 -/ linarith [sq_nonneg (2 * t * bp p * |A| - 1)]

variable [Ok]

theorem vone_bnd (K) : Bnd fun S => ∑ a ∈ II 1 8, if Sel a S then vone K (jb a (1, 0) 0) S else 0 := by
  intro h md S R
  --> h md : ℕ;  S : FS;  R : Root h md S  ⊢ |(fun S => …) S| ≤ bp (↑(need h + prt S * minor) - 524288)
  have r := R.row rfl
  --> r : ∑ i ∈ range 33, rv (jrow (prt S) (dp S) (hqof (mark h))) i ≤ bp (↑(need h + prt S * minor) - 524288) ∧ |vdir S| ≤ rv (jrow (prt S) (dp S) (hqof (mark h))) 32 ∧ ∀ i < 32, ∀ {a : ℝ} {G : FS → St → ℝ} {K : ℕ}, Pays (jobof (prt S) (dp S) i) G → |a| = 1 → |vj a K (jobof (prt S) (dp S) i) S G| ≤ rv (jrow (prt S) (dp S) (hqof (mark h))) i
  dsimp only; grw [(sel_sum R.dp _).2, ← r.1, ← single_le_sum (a := 4) (fun _ _ => rv_nonneg ..) (by simp),
    ← r.2.2 4 (K := K) (by omega) (flat_pays (by rw [jobof_eq, if_neg (by omega)]; omega)) abs_one, jobof_eq]; /-> ⊢ |vone K (jb (clas (dp S), prt S) (1, 0) 0) S| ≤ |vj 1 K ((if 4 < 4 then 4 else 64 * clas (dp S) + 4 / 4 * 8 + 4 % 4) + 4 * prt S) S (flat ((if 4 < 4 then 4 else 64 * clas (dp S) + 4 / 4 * 8 + 4 % 4) + 4 * prt S))| -/ rfl

theorem estim_spec {i} (n : v ∈ nodes) (l : i < 2 * (deg v - edge0 v)) (h : estim v i (item v (deg v + i)) ≤ MAXN) :
    ¬ MAXN < item v (deg v + i) ∧ res (eroot v i) * ED (eroot v i) ≤ 2 ^ 36 * (estim v i (item v (deg v + i)) - P20 * mag (item v (deg v + i))) := by
  have H (f) := hh_spec (f := f) (j := edge0 v + i / 2) n (by omega) (by omega)
  --> H : ∀ f < 2, Rp (hh v (edge0 v + i / 2) f) (root v (ps v (edge0 v + i / 2)) f) ∧ Root (hh v (edge0 v + i / 2) 0) f (root v (ps v (edge0 v + i / 2)) f)
  have B := fld_spec (.inl (cd_zero ▸ (H _ (jobbit i)).1.mirror (H _ (jobbit i)).2.sm .zero)) 1
  --> B : Enc (fld 1 (mirror (hh v (edge0 v + i / 2) (i % 2)) 2147516416)) (FF 1 (rf 0 (root v (ps v (edge0 v + i / 2)) (i % 2))))
  have A := edge_enc n l
  --> A : Enc (item v (deg v + i)) (res (eroot v i))
  generalize item v _ = a at *
  --> a : ℕ;  h : estim v i a ≤ 18446744073709551615;  A : Enc a (res (eroot v i))
  --> ⊢ ¬18446744073709551615 < a ∧ res (eroot v i) * ED (eroot v i) ≤ 2 ^ 36 * (↑(estim v i a) - 1048576 * ↑(mag a))
  have E : estim v i a = _ := estimF.eq_def ..
  --> E : estim v i a = have a2 := fld 1 (mirror (hh v (edge0 v + i / 2) (i % 2)) 2147516416); if 18446744073709551615 < a ∨ 18446744073709551615 < a2 then 18446744073709551615 + max a 1 else have x := mag a2; have y := mag a; have p := (x % 262144 * y / 262144 + x / 262144 % 262144 * y) / 262144 + x / 68719476736 * y; if odd a a2 side = 0 then 1048576 * y + 1 + p else 1048576 * y - p
  extract_lets b x y p at E
  --> b x y p : ℕ
  --> E : estim v i a = if 18446744073709551615 < a ∨ 18446744073709551615 < b then 18446744073709551615 + max a 1 else if odd a b side = 0 then 1048576 * y + 1 + p else 1048576 * y - p
  have P := mul_high x y p rfl
  --> P : 68719476736 * p ≤ x * y ∧ x * y ≤ 68719476736 * (p + 1)
  clear_value p
  split at E; /-> h✝ : 18446744073709551615 < a ∨ 18446744073709551615 < b;  E : estim v i a = 18446744073709551615 + max a 1 -/ omega
  --> h✝ : ¬(18446744073709551615 < a ∨ 18446744073709551615 < b)
  --> E : estim v i a = if odd a b side = 0 then 1048576 * y + 1 + p else 1048576 * y - p
  rename_i c; rw [not_or] at c
  --> c : ¬18446744073709551615 < a ∧ ¬18446744073709551615 < b
  refine ⟨c.1, ?_⟩
  --> ⊢ res (eroot v i) * ED (eroot v i) ≤ 2 ^ 36 * (↑(estim v i a) - 1048576 * ↑(mag a))
  rw [A.eq c.1, ED, eroot, root_insert, if_pos (by exact (H 1 one_lt_two).1.fam),
    show phi _ = (b : ℝ) - OFF by rw [← B.eq c.2]; simp [FF, comb_eq], mul_left_comm, odd_spec]
  --> ⊢ (if odd a b side = 0 then 1 else -1) * (↑(mag a) * ↑(mag b)) ≤ 2 ^ 36 * (↑(estim v i a) - 1048576 * ↑(mag a))
  suffices (if odd a b side = 0 then 1 else -1) * (x * y : ℕ) ≤ 2 ^ 36 * (estim v i a - P20 * y : ℤ) by
    --> this : (if odd a b side = 0 then 1 else -1) * ↑(x * y) ≤ 2 ^ 36 * (↑(estim v i a) - 1048576 * ↑y)
    split_ifs at this ⊢ <;> rify at this <;> linarith only [this]
  split_ifs at E ⊢ <;> omega

theorem node_spec {d Z} (n : v ∈ nodes) (k : 2000 < K) (I : IsNode v Z) (h : Z d ≠ nn * 288230376151711744) :
    (∀ G, Bnd G → NS v (fun S => res S * (res S * G S)) ≤ cap v * P20 * rp lb) ∧
    Fac (dv * nat : ℕ) Z (288230376151711744 + (NS v (fun S => res S * ED S) + NS v fun S => res S * (res S * SV K S)) / 2 ^ 36) := by
  obtain ⟨lc, cm, sr, e⟩ := I
  --> lc cm sr : ℕ → ℕ
  --> e : ∀ (d : Draw), Z d = nodeF d v (item v) (fun i => itemlog v i (item v i)) lc cm sr fun i => estim v i (item v (deg v + i))
  have c := (ite_ne_right_iff.1 ((e d).symm.trans_ne h)).1
  --> c : badnode v = 0 ∧ ∑ i ∈ range (nitem v - deg v), (fun i => estim v i (item v (deg v + i))) i ≤ 18446744073709551615 ∧ cm 0 = 0 ∧ (cm (nitem v) + 1048575) / 1048576 ≤ cap v ∧ ∑ i ∈ range (nitem v), (fun i => pwu ((fun i => itemlog v i (item v i)) i + lc i + 256 - lb) + cm i - cm (i + 1)) i = 0 ∧ ∑ j ∈ range (deg v), upr (mantw v (src (sadr v + j)) * mantw v (src (sadr v + j))) (530944 - lc j) ≤ 67108864
  replace e (d) := (e d).trans (if_pos c)
  obtain ⟨-, E, c0, C, B, cs⟩ := c
  --> E : ∑ i ∈ range (nitem v - deg v), (fun i => estim v i (item v (deg v + i))) i ≤ 18446744073709551615
  --> c0 : cm 0 = 0;  C : (cm (nitem v) + 1048575) / 1048576 ≤ cap v
  --> B : ∑ i ∈ range (nitem v), (fun i => pwu ((fun i => itemlog v i (item v i)) i + lc i + 256 - lb) + cm i - cm (i + 1)) i = 0
  --> cs : ∑ j ∈ range (deg v), upr (mantw v (src (sadr v + j)) * mantw v (src (sadr v + j))) (530944 - lc j) ≤ 67108864
  replace B (i) (l : i < nitem v) : cm i < cm (i + 1) ∧ bp ((itemlog v i (item v i) + lc i : ℕ) - B₀) ≤ (cm (i + 1) - cm i : ℕ) * rp lb := by
    have p := (pwu_ge _).trans (Nat.cast_le.2 (Nat.le_sub_of_add_le (Nat.le_of_sub_eq_zero (sum_zero B l))))
    --> p : bp (↑((fun i => itemlog v i (item v i)) i + lc i + 256 - lb) - 256) ≤ ↑(cm (i + 1) - cm i)
    refine ⟨by simpa using (bp_pos _).trans_le p, ?_⟩
    --> ⊢ bp (↑(itemlog v i (item v i) + lc i) - 524288) ≤ ↑(cm (i + 1) - cm i) * rp lb
    grw [rp_spec, ← p, ← bp_add]; /-> ⊢ … ≤ bp (↑((fun i => itemlog v i (item v i)) i + lc i + 256 - lb) - 256 + (↑lb - 524288)) -/ exact bp_le (by clear * -; dsimp only; /-> ⊢ ↑(itemlog v i (item v i) + lc i) - 524288 ≤ ↑(itemlog v i (item v i) + lc i + 256 - lb) - 256 + (↑lb - 524288) -/ omega)
  obtain ⟨x, X, I⟩ := items_spec (lc := lc) n k <| by
    --> ⊢ ∑ j ∈ range (deg v), ↑(ma v j) ^ 2 / bp ↑(lc j) ≤ 1
    rify at cs; grw [← (div_le_one (by simp)).2 cs, sum_div]; refine sum_le_sum fun j _ => ?_
    --> cs : ∑ x ∈ range (deg v), ↑(upr (mantw v (src (sadr v + x)) * mantw v (src (sadr v + x))) (530944 - lc x)) ≤ 67108864
    --> j : ℕ;  x✝ : j ∈ range (deg v)
    --> ⊢ ↑(ma v j) ^ 2 / bp ↑(lc j) ≤ ↑(upr (mantw v (src (sadr v + j)) * mantw v (src (sadr v + j))) (530944 - lc j)) / 67108864
    grw [← upr_ge _ _ (0 - lc j) 26 (by clear * -; omega), bp_sub]; apply le_of_eq; simp [ma]; /-> ⊢ ↑(mantw v (src (sadr v + j))) ^ 2 / bp ↑(lc j) = ↑(mantw v (src (sadr v + j))) * ↑(mantw v (src (sadr v + j))) * (bp ↑(lc j))⁻¹ * 2 ^ 26 / 67108864 -/ ring
  --> x : ℕ → (FS → ℝ) → ℝ
  --> X : ∀ (G : FS → ℝ), ∑ i ∈ range (nitem v), x i G = NS v fun S => res S * (res S * G S)
  --> I : ∀ i < nitem v, ∀ (b : ℕ), b = itemlog v i (item v i) + lc i → (deg v ≤ i → ¬18446744073709551615 < item v i) → Item K (fun d k b => if i < deg v then tail d v i (pat (item v i)) k b cash lc else rootE d 1 (hh v (edge0 v + (i - deg v) / 2) 0) ((i - deg v) % 2) (item v i) k b cash) b (x i)
  have N : nitem v - deg v = 2 * (deg v - edge0 v) := by rw [nitem_eq]; /-> ⊢ deg v + 2 * (deg v - edge0 v) - deg v = 2 * (deg v - edge0 v) -/ omega
  replace E (i) (l : i < nitem v - deg v) := estim_spec n (N ▸ l) ((single_le_sum_of_canonicallyOrdered (mem_range.2 l)).trans E)
  --> E : ∀ i < nitem v - deg v, ¬18446744073709551615 < item v (deg v + i) ∧ res (eroot v i) * ED (eroot v i) ≤ 2 ^ 36 * (↑(estim v i (item v (deg v + i))) - 1048576 * ↑(mag (item v (deg v + i))))
  replace I (i l) := I i l _ rfl fun m => by simpa only [Nat.add_sub_cancel' m] using (E (i - deg v) (by omega)).1
  --> I : ∀ i < nitem v, Item K … (itemlog v i (item v i) + lc i) (x i)
  have U {G} (g : Bnd G) (i l) := le_of_abs_le (((I i l).le g).trans (B i l).2)
  --> U : ∀ {G : FS → ℝ}, Bnd G → ∀ i < nitem v, x i G ≤ ↑(cm (i + 1) - cm i) * rp lb
  have r : 0 < rp lb := rp_spec lb ▸ bp_pos _
  simp only [← X, funext e]; clear e X cs h
  refine ⟨fun G g => ?_, ?_⟩
  --> G : FS → ℝ;  g : Bnd G  ⊢ ∑ i ∈ range (nitem v), x i G ≤ ↑(cap v) * 1048576 * rp lb
  · grw [sum_le_sum fun i l => U g i (mem_range.1 l), ← sum_mul, ← Nat.cast_sum, sum_range_induction _ cm c0 _ fun i l => by have := (B i l).1; /-> i : ℕ;  l : i < nitem v;  this : cm i < cm (i + 1)  ⊢ cm (i + 1) = cm i + (cm (i + 1) - cm i) -/ omega]
    --> ⊢ ↑(cm (nitem v)) * rp lb ≤ ↑(cap v) * 1048576 * rp lb
    gcongr; norm_cast; /-> ⊢ cm (nitem v) ≤ cap v * 1048576 -/ omega
  obtain ⟨k0, k1, k2, -⟩ := a_const
  --> k0 : 0 < dv;  k1 : cash < nat;  k2 : 513 * rp lb ≤ 33554432 * ↑(dv * cash)  ⊢ (long)
  have P (i) (l : i < nitem v) : wt 1 520192 / (dv * (cm (i + 1) - cm i) : ℕ) * x i (SV K) ≤ cash / εε := by
    have := Nat.sub_pos_of_lt (B i l).1
    --> this : 0 < cm (i + 1) - cm i
    grw [U (SV_bnd K) i l, wt, bp_le (b := 0 - (256 * 16 : ℕ)) (by omega), bp_sub, ← bp_two, bp_zero]; push_cast at k2 ⊢; field_simp; /-> k2 : 513 * rp lb ≤ 33554432 * (↑dv * ↑cash)  ⊢ rp lb * 2049 ≤ 2 ^ 16 * ↑dv * ↑cash * 2048 -/ linarith only [k2, r]
  obtain ⟨g, g1, g2, g3, g4⟩ := segments (cm := cm) (c := cash / εε) (fun i _ => wt 1 520192 / (dv * (cm (i + 1) - cm i) : ℕ) * x i (SV K)) (fun i l => (B i l).1.le) (by positivity) fun i l _ _ => P i l
  --> g : ℕ → ℝ
  --> g1 : ∀ i < nitem v, cm (i + 1) ≤ cm (nitem v) ∧ ∀ (u : ℕ), cm i ≤ u → u < cm (i + 1) → g u = wt 1 520192 / ↑(dv * (cm (i + 1) - cm i)) * x i (SV K)
  --> g2 : ∀ (u : ℕ), cm (nitem v) ≤ u → g u = 0;  g3 : ∀ (u : ℕ), g u ≤ ↑cash / (2049 / 2048)
  --> g4 : ∀ (N : ℕ), cm (nitem v) ≤ N → ∑ u ∈ range N, g u = ∑ i ∈ range (nitem v), ∑ u ∈ Ico (cm i) (cm (i + 1)), wt 1 520192 / ↑(dv * (cm (i + 1) - cm i)) * x i (SV K)
  --> ⊢ (long)
  have z := cash.cast_nonneg (α := ℝ)
  --> z : 0 ≤ ↑cash  ⊢ (long)
  replace g3 (u) : g u ≤ cash := by linarith only [g3 u, z]
  generalize hs : (cm (nitem v) + _) / P20 = ns
  --> ns : ℕ;  hs : (cm (nitem v) + 1048575) / 1048576 = ns  ⊢ (long)
  let F (d i k b) := if i < deg v then tail d v i (pat (item v i)) k b cash lc else rootE d 1 (hh v (edge0 v + (i - deg v) / 2) 0) ((i - deg v) % 2) (item v i) k b cash
  let G (t d) := if cm (nitem v) ≤ t then cash else if sr t < nitem v ∧ cm (sr t) ≤ t ∧ t < cm (sr t + 1) then scale d 1 1 1 (dv * (cm (sr t + 1) - cm (sr t))) 520192 (F d (sr t)) else 0
  have H (t) : Good 2 (G t) (cash - g t) := by
    refine .ite (fun l => .const (by simp [g2 t l])) fun _ => .ite (fun ⟨l, a, b⟩ => ?_) fun _ => .zero
    --> x✝¹ : ¬cm (nitem v) ≤ t;  x✝ : sr t < nitem v ∧ cm (sr t) ≤ t ∧ t < cm (sr t + 1);  l : sr t < nitem v
    --> a : cm (sr t) ≤ t;  b : t < cm (sr t + 1)
    --> ⊢ Mean (Past 2) (fun d => scale d 1 1 1 (dv * (cm (sr t + 1) - cm (sr t))) 520192 (F d (sr t))) (↑cash - g t)
    rw [(g1 _ l).2 t a b]
    --> ⊢ Mean (Past 2) … (↑cash - wt 1 520192 / ↑(dv * (cm (sr t + 1) - cm (sr t))) * x (sr t) (SV K))
    exact scale_spec (k := 1) (x := 1) (Nat.mul_pos k0 (by omega)) (by linarith only [P _ l]) fun k b h => ⟨(I _ l).est k b, h⟩
  refine (Fac.sum ns (fun s _ => (Mean.bind (N := P20) (y := (∑ u ∈ range P20, g (s * P20 + u)) / (P20 : ℕ)) _ (by omega)
    (fun u _ => ⟨H (s * P20 + u), g3 _⟩) (mul_div_cancel₀ _ (by simp)).le).fac ?_)).map (_ + dv * · - _) fun u => ?_
  --> s : ℕ;  x✝ : s ∈ range ns  ⊢ (∑ u ∈ range 1048576, g (s * 1048576 + u)) / ↑1048576 ≤ ↑cash
  · grw [sum_le_card_nsmul _ _ _ fun _ _ => g3 _, card_range]; /-> ⊢ 1048576 • ↑cash / ↑1048576 ≤ ↑cash -/ simp
  --> u : ℕ
  --> ⊢ (288230376151711744 + ((NS v fun S => res S * ED S) + ∑ i ∈ range (nitem v), x i (SV K)) / 2 ^ 36 - ↑(288230376151711744 + ∑ x ∈ range (nitem v - deg v), estim v x (item v (deg v + x)) + dv * u - (1048576 * ∑ i ∈ range (nitem v - deg v), mag (item v (deg v + i)) + dv * (ns * nat)))) / ↑(dv * nat) ≤ (∑ i ∈ range ns, (↑nat + (∑ u ∈ range 1048576, g (i * 1048576 + u)) / ↑1048576) - ↑u) / ↑nat
  have b := sum_le_sum fun i l => (E i (mem_range.1 l)).2
  --> b : ∑ i ∈ range (nitem v - deg v), res (eroot v i) * ED (eroot v i) ≤ ∑ i ∈ range (nitem v - deg v), 2 ^ 36 * (↑(estim v i (item v (deg v + i))) - 1048576 * ↑(mag (item v (deg v + i))))
  rw [NS_split n, sum_eq_zero (s := win) fun y _ => sum_eq_zero fun f _ => ite_eq_left_iff.2 fun c => by
    --> y : Site;  x✝¹ : y ∈ win;  f : ℕ;  x✝ : f ∈ range 2;  c : ¬Fam (tg 0 (WS v y))
    --> ⊢ res (root v y f) * ED (root v y f) = 0
    simp [ED, root_insert, ← tg_of_not (not_entry n c), c], ← N, sum_add_distrib, ← sum_div, ← sum_blocks g, g4 _ (by omega),
    sum_congr (f := fun _ => ∑ _ ∈ _, _) (g := fun i => x i (SV K) / (2 ^ 16 * dv)) rfl fun i l => by
      --> i : ℕ;  l : i ∈ range (nitem v)
      --> ⊢ ∑ x_1 ∈ Ico (cm i) (cm (i + 1)), wt 1 520192 / ↑(dv * (cm (i + 1) - cm i)) * x i (SV K) = x i (SV K) / (2 ^ 16 * ↑dv)
      have := Nat.sub_pos_of_lt (B i (mem_range.1 l)).1
      --> this : 0 < cm (i + 1) - cm i
      rw [wt, bp_sub, bp_eq B₀ (520192 : ℕ) (256 * 16 : ℕ), ← bp_two]; simp; /-> ⊢ ↑(cm (i + 1) - cm i) * (bp 520192 / (bp 520192 * 2 ^ 16) / (↑dv * ↑(cm (i + 1) - cm i)) * x i (SV K)) = x i (SV K) / (2 ^ 16 * ↑dv) -/ field_simp]
  --> ⊢ (288230376151711744 + (0 + ∑ i ∈ range (nitem v - deg v), res (eroot v i) * ED (eroot v i) + ∑ i ∈ range (nitem v), x i (SV K)) / 2 ^ 36 - …) / ↑(dv * nat) ≤ (∑ x ∈ range ns, ↑nat + (∑ i ∈ range (nitem v), x i (SV K) / (2 ^ 16 * ↑dv)) / ↑1048576 - ↑u) / ↑nat
  have n : 0 < nat := by omega
  have T (a b : ℕ) : (a - b : ℝ) ≤ (a - b : ℕ) := sub_le_iff_le_add.2 (mod_cast le_tsub_add)
  grw [← T]; push_cast
  --> ⊢ (… - (288230376151711744 + ∑ x ∈ range (nitem v - deg v), ↑(estim v x (item v (deg v + x))) + ↑dv * ↑u - (1048576 * ∑ x ∈ range (nitem v - deg v), ↑(mag (item v (deg v + x))) + ↑dv * (↑ns * ↑nat)))) / (↑dv * ↑nat) ≤ (∑ x ∈ range ns, ↑nat + … / 1048576 - ↑u) / ↑nat
  simp only [← mul_sum, sum_sub_distrib, ← sum_div, sum_const, card_range, nsmul_eq_mul] at b ⊢
  --> b : … ≤ 2 ^ 36 * (∑ x ∈ range (nitem v - deg v), ↑(estim v x (item v (deg v + x))) - 1048576 * ∑ i ∈ range (nitem v - deg v), ↑(mag (item v (deg v + i))))
  --> ⊢ … ≤ (↑ns * ↑nat + (∑ i ∈ range (nitem v), x i (SV K)) / (2 ^ 16 * ↑dv) / 1048576 - ↑u) / ↑nat
  field_simp; /-> ⊢ 1048576 * (288230376151711744 * 2 ^ 36 + (0 + ∑ x ∈ range (nitem v - deg v), res (eroot v x) * ED (eroot v x) + ∑ i ∈ range (nitem v), x i (SV K)) - 2 ^ 36 * (… - (… + ↑dv * ↑ns * ↑nat))) ≤ 2 ^ 20 * (2 ^ 16 * ↑dv * 1048576 * ↑ns * ↑nat + ∑ i ∈ range (nitem v), x i (SV K) - 2 ^ 16 * ↑dv * ↑u * 1048576) -/ linarith only [b]

omit [Ok] in
theorem bound (P : (1 : ℝ) / 10 ^ 9 < law.real {d | 1001000000 ≤ verdict d ∧ True}) :
    (-1) ^ side * (2 ^ 54 * ((value - 1 / 5) * (5 / 2)) - -cc) ≤ 0 := by
  choose Z I D using duo_eq
  --> Z : ℕ → Draw → ℕ → ℕ → ℕ;  I : ∀ (r v f : ℕ), IsNode v fun x => Z r x v f
  --> D : ∀ (r : ℕ) (d : Draw), duo d r = let F := fun i f => if listed i = 0 then 288230376151711744 else Z r (part d i) (listed i) f; F (2 * r) 0 + F (2 * r + 1) 1
  let factor (i d) := if listed i = 0 then 288230376151711744 else Z (i / 2) d (listed i) (i % 2)
  replace D (d) : Prog.total d = (∑ i ∈ range nn, factor i (part d i) : ℕ) := by
    rw [Nat.cast_sum, nn_eq, show 512 * nb = nb * 256 * 2 by ring, sum_blocks, total_eq, ← sum_blocks (duo d ·)]; /-> ⊢ ∑ i ∈ range (nb * 256), ↑(duo d i) = ∑ i ∈ range (nb * 256), ∑ j ∈ range 2, ↑(factor (i * 2 + j) (part d (i * 2 + j))) -/ simp [D, sum_range_succ, factor, Nat.mul_add_div, mul_comm _ 2]
  replace P : Won fun d => score d := P.trans_le (measureReal_mono fun d ⟨h, _⟩ => by
    --> d : Draw;  x✝ : d ∈ {d | 1001000000 ≤ verdict d ∧ True};  h : 1001000000 ≤ verdict d;  right✝ : True
    --> ⊢ d ∈ {d | 1001000000 ≤ Real.exp ((fun d => score d) (part d 0))} ∪ {d | 1001000000000 ≤ Real.exp ((fun d => score d) (part d 0) + (fun d => score d) (part d 1))}
    simp only [verdict_eq] at h; split at h; exact .inl h; /-> h✝ : ¬1001000000 ≤ Real.exp (score (part d 0));  h : 1001000000 ≤ Real.exp (score (part d 0) + score (part d 1)) / 1000 -/ exact .inr (Set.mem_setOf.2 (by linarith only [h])))
  simp only [score_eq, D] at P
  --> P : Won fun d => (↑nn * 288230376151711744 - ↑(∑ i ∈ range nn, factor i (part d i))) / ↑(dv * nat)
  obtain ⟨d, h⟩ := P.pos
  --> d : Draw;  h : 0 < (↑nn * 288230376151711744 - ↑(∑ i ∈ range nn, factor i (part d i))) / ↑(dv * nat)
  replace h := sub_pos.1 (pos_of_mul_pos_left h (by positivity))
  --> h : ↑(∑ i ∈ range nn, factor i (part d i)) < ↑nn * 288230376151711744
  norm_cast at h
  --> h : ∑ i ∈ range nn, factor i (part d i) < nn * 288230376151711744
  have N : ∀ v ∈ nodes, ∃ Z d, IsNode v Z ∧ Z d ≠ nn * 288230376151711744 := by
    intro v n
    --> v : ℕ;  n : v ∈ nodes
    generalize nn * _ = M at h
    --> M : ℕ;  h : ∑ i ∈ range nn, factor i (part d i) < M  ⊢ ∃ Z d, IsNode v Z ∧ Z d ≠ M
    have := (sum_listed fun v => if ∃ Z d, IsNode v Z ∧ Z d ≠ M then 0 else 1).symm.trans (sum_eq_zero fun i m =>
      ite_eq_left_iff.2 fun c => if_pos ⟨_, part d i, I (i / 2) _ (i % 2), by simpa [factor, c] using ((single_le_sum_of_canonicallyOrdered m).trans_lt h).ne⟩)
    --> this : (∑ v ∈ nodes, if ∃ Z d, IsNode v Z ∧ Z d ≠ M then 0 else 1) = 0
    exact (ite_zero (sum_eq_zero_iff.1 this v n)).1
  choose _ d J N using N
  --> h : ∑ i ∈ range nn, factor i (part d✝ i) < nn * 288230376151711744
  --> Z✝ : (v : ℕ) → v ∈ nodes → Draw → ℕ;  d : (v : ℕ) → v ∈ nodes → Draw
  --> J : ∀ (v : ℕ) (a : v ∈ nodes), IsNode v (Z✝ v a)
  --> N : ∀ (v : ℕ) (a : v ∈ nodes), Z✝ v a (d v a) ≠ nn * 288230376151711744
  have : Ok := ⟨fun v n => let ⟨_, _, _, e⟩ := J v n; (ite_ne_right_iff.1 ((e _).symm.trans_ne (N v n))).1.1⟩
  obtain ⟨r, e⟩ : ∃ r, ∑ a ∈ II 1 8, reach (jb a (1, 0) 0) = r := ⟨_, rfl⟩
  have R : 0 < r := e ▸ sum_pos (fun _ _ => by simp only [reach_eq, rp_spec]; positivity) (by decide)
  have C := a_cap
  --> C : (↑(∑ i ∈ range nn, tally 2 (listed i)) * ∑ c ∈ range 7, ∑ e ∈ range 2, reach (64 * c + 4 * e + 72)) * rp lb / 2 ^ 88 < 1
  rw [show ∑ c ∈ range 7, _ = r by rw [← e, II, sum_product, sum_Ico_eq_sum_range]; simp only [jb]; ring_nf] at C
  --> C : ↑(∑ i ∈ range nn, tally 2 (listed i)) * r * rp lb / 2 ^ 88 < 1
  simp [tally_eq, sum_listed] at C
  --> C : (∑ x ∈ nodes, ↑(cap x)) * r * rp lb / 2 ^ 88 < 1
  refine lace (II 1 8) (cmax 1) (μ := mp (rf 0) phi) (h := hT) (ρ := 2 ^ 53 - r / 2 ^ 55 * ((∑ v ∈ nodes, cap v : ℝ) * P20 * rp lb)) rr_below rr_above
    (by simpa [FF, comb_eq, one_ap] using FF_other (k := 1) (.inr rfl)) (fun F => (adjoint hT F _ (-cc)).trans ?_) ?_ (by linarith only [C])
    ((Filter.eventually_gt_atTop 2000).mono fun K k => ⟨?_, ?_⟩)
  --> F : V
  --> ⊢ (ip 0 ((mp (rf 0)) ((mp (tg 0)) (2 ^ 54 • one + DD hT) - (-↑cc • one + hT - Pb hT)))) (DD F) = ∑ j ∈ II 1 8, (ip 0 ((mp (rf 0)) (RR j))) (DD F)
  · rw [← phi, ← psi, ← res, ← rr_all.2]; simp only [ip_rf]; /-> ⊢ (lin fun S => (DD F) (rf 0 S)) (∑ a ∈ II 1 8, RR a) = ∑ x ∈ II 1 8, (lin fun S => (DD F) (rf 0 S)) (RR x) -/ apply map_sum
  --> ⊢ ∑ i ∈ II 1 8, RR i = 2 ^ 54 • sig + PP hT - hT - -↑cc • one
  · refine rr_all.2.trans ?_; simp [res, phi, psi, sig, PP]; /-> ⊢ 2 ^ 54 • (mp (tg 0)) one + (mp (tg 0)) (DD hT) - (-(↑cc • one) + hT - Pb hT) = 2 ^ 54 • (mp (tg 0)) one + (Pb hT + (mp (tg 0)) (DD hT)) - hT + ↑cc • one -/ module
  --> K : ℕ;  k : 2000 < K
  --> ⊢ (-1) ^ side * ((ip 0 ((mp (rf 0)) phi)) (∑ i ∈ II 1 8, RR i) + ∑ j ∈ II 1 8, ∑ i ∈ II 1 8, CC ((mp (rf 0)) (RR j)) (RR i) (cmax j.1) (cmax i.1) K) ≤ 0
  · have F := Fac.sum (N := (dv * nat : ℕ)) (F := factor) (c := fun i => 288230376151711744 + (fun v => if v = 0 then 0 else
      (NS v (fun S => res S * ED S) + NS v fun S => res S * (res S * SV K S)) / 2 ^ 36) (listed i)) nn (fun i m => by
      --> i : ℕ;  m : i ∈ range nn
      --> ⊢ Fac (↑(dv * nat)) (factor i) (288230376151711744 + (fun v => if v = 0 then 0 else ((NS v fun S => res S * ED S) + NS v fun S => res S * (res S * SV K S)) / 2 ^ 36) (listed i))
      simp only [factor]; split_ifs with c; /-> c : listed i = 0  ⊢ Fac (↑(dv * nat)) (fun d => 288230376151711744) (288230376151711744 + 0) -/ constructor <;> simp
      --> c : ¬listed i = 0
      --> ⊢ Fac (↑(dv * nat)) (fun d => Z (i / 2) d (listed i) (i % 2)) (288230376151711744 + ((NS (listed i) fun S => res S * ED S) + NS (listed i) fun S => res S * (res S * SV K S)) / 2 ^ 36)
      have n : listed i ∈ nodes := by simp only [mem_nodes, listed_eq] at c ⊢; clear * - c; /-> c : ¬(if isnode (nodeat i) = 1 ∧ index (nodeat i) = i then nodeat i else 0) = 0  ⊢ isnode (if isnode (nodeat i) = 1 ∧ index (nodeat i) = i then nodeat i else 0) = 1 -/ grind
      exact (node_spec n k (I ..) (by simpa [factor, c] using ((single_le_sum_of_canonicallyOrdered m).trans_lt h).ne)).2)
    --> F : Fac (↑(dv * nat)) (fun d => ∑ i ∈ range nn, factor i (part d i)) (∑ i ∈ range nn, (288230376151711744 + (fun v => if v = 0 then 0 else ((NS v fun S => res S * ED S) + NS v fun S => res S * (res S * SV K S)) / 2 ^ 36) (listed i)))
    rw [sum_add_distrib, sum_const, card_range, nsmul_eq_mul] at F
    --> F : Fac (↑(dv * nat)) … (↑nn * 288230376151711744 + ∑ x ∈ range nn, … (listed x))
    replace F := F.markov (by positivity) P
    --> F : ∑ x ∈ range nn, (fun v => if v = 0 then 0 else ((NS v fun S => res S * ED S) + NS v fun S => res S * (res S * SV K S)) / 2 ^ 36) (listed x) < 0
    rw [sum_listed fun v => (NS v _ + NS v _) / _, ← sum_div, sum_add_distrib, NS_total, NS_total] at F
    --> F : ((lin ED) res + (lin fun S => res S * SV K S) res) / 2 ^ 36 < 0
    have e : ip 0 (mp (rf 0) phi) res = lin (fun S => if Fam (insert 0 S) then phi (rf 0 S) else 0) res + QQ vdir := by
      rw [QQ_dir, ← lin_add, ip_zero]; /-> ⊢ (lin ⇑((mp (rf 0)) phi)) res = (lin fun S => (if Fam (insert 0 S) then phi (rf 0 S) else 0) + if Fam (insert 0 S) then 0 else phi (rf 0 S)) res -/ exact lin_congr fun S _ => by split <;> simp
    unfold ED SV at F
    --> F : ((lin fun S => (-1) ^ side * if Fam (insert 0 S) then phi (rf 0 S) else 0) res + (lin fun S => res S * ((-1) ^ side * VR K S)) res) / 2 ^ 36 < 0
    simp only [mul_left_comm (res _), lin_mul] at F
    --> F : ((-1) ^ side * (lin fun S => …) res + (-1) ^ side * (lin fun S => res S * VR K S) res) / 2 ^ 36 < 0
    rw [← QQ, QQ_VR] at F
    --> F : (… + (-1) ^ side * (QQ vdir + ∑ j ∈ II 1 8, ∑ i ∈ II 1 8, CC ((mp (rf 0)) (RR j)) (RR i) (cmax j.1) (cmax i.1) K)) / 2 ^ 36 < 0
    rw [rr_all.2, e]; /-> ⊢ (-1) ^ side * ((lin fun S => if Fam (insert 0 S) then phi (rf 0 S) else 0) res + QQ vdir + …) ≤ 0 -/ linarith only [F]
  --> K : ℕ;  k : 2000 < K
  --> ⊢ 2 ^ 53 - r / 2 ^ 55 * ((∑ v ∈ nodes, ↑(cap v)) * 1048576 * rp lb) ≤ 2 ^ 54 + ∑ j ∈ II 1 8, CC ((mp (rf 0)) (RR j)) one (cmax j.1) (cmax 1) K
  have Q := sum_le_sum fun v n => (node_spec n k (J v n) (N v n)).1 _ (vone_bnd K)
  --> Q : (∑ i ∈ nodes, NS i fun S => res S * (res S * ∑ a ∈ II 1 8, if Sel a S then vone K (jb a (1, 0) 0) S else 0)) ≤ ∑ i ∈ nodes, ↑(cap i) * 1048576 * rp lb
  rw [NS_total, ← QQ, QQ_sum, ← sum_mul, ← sum_mul] at Q
  --> Q : (∑ a ∈ II 1 8, QQ fun S => …) ≤ (∑ i ∈ nodes, ↑(cap i)) * 1048576 * rp lb
  grw [← Q, ← sum_le_sum fun a m => neg_le_of_abs_le (conn_bound (t := r / 2 ^ 55) m rfl (by positivity) K), sum_neg_distrib, sum_add_distrib, ← mul_sum, ← sum_div, e]
  --> ⊢ (2 ^ 53 - r / 2 ^ 55 * ∑ a ∈ II 1 8, QQ fun S => if Sel a S then vone K (jb a (1, 0) 0) S else 0) ≤ 2 ^ 54 + -((r / 2 ^ 55 * ∑ i ∈ II 1 8, QQ fun S => if Sel i S then vone K (jb i (1, 0) 0) S else 0) + r / (4 * (r / 2 ^ 55)))
  field_simp; /-> ⊢ (2 ^ 108 - r * …) * 4 ≤ 2 ^ 109 * 4 + -((r * ∑ a ∈ II 1 8, QQ fun S => if Sel a S then vone K (jb a (1, 0) 0) S else 0) * 4 + 2 ^ 110) -/ linarith only

end W
end
end

theorem main : Facts → Lower (0.1918609589976815410494) := by
  intro h
  --> h : Facts
  have b := @W.bound W.prog (W.eqs h) (W.passes h)
  --> b : (-1) ^ W.Prog.side * (2 ^ 54 * ((value - 1 / 5) * (5 / 2)) - -↑W.Prog.cc) ≤ 0
  rw [show W.prog.cc = 366549820251946 from rfl, show W.prog.side = 1 from rfl] at b
  --> b : (-1) ^ 1 * (2 ^ 54 * ((value - 1 / 5) * (5 / 2)) - -↑366549820251946) ≤ 0
  push_cast at b
  --> b : (-1) ^ 1 * (2 ^ 54 * ((value - 1 / 5) * (5 / 2)) - -366549820251946) ≤ 0
  unfold Lower; /-> ⊢ 0.1918609589976815410494 ≤ value -/ linarith only [b]
```

## Numerical facts for the upper bound

The proof assumes some finite numerical facts, as the proposition `Facts`, with their definitions in the namespace `Numerics`. They were checked in ball arithmetic by a generated program, which isn't shown.

Some assertions are random. `Passes d` says that those hold for a draw `d` of independent uniform numbers, whose law is `Chance.law`. Of them, `Facts` says only that they hold with probability above 10⁻⁹.

## Proof for the upper bound

What is the same as in the lower bound's proof, or nearly so, is left out.

```lean
-- Left out here: 932 repetitive declarations (Prog, badavg, badjump, …, bound).

theorem main : Facts → Upper (0.1918609590719984714369) := by
  intro h
  --> h : Facts
  have b := @W.bound W.prog (W.eqs h) (W.passes h)
  --> b : (-1) ^ W.Prog.side * (2 ^ 54 * ((value - 1 / 5) * (5 / 2)) - -↑W.Prog.cc) ≤ 0
  rw [show W.prog.cc = 366549816905009 from rfl, show W.prog.side = 0 from rfl] at b
  --> b : (-1) ^ 0 * (2 ^ 54 * ((value - 1 / 5) * (5 / 2)) - -↑366549816905009) ≤ 0
  push_cast at b
  --> b : (-1) ^ 0 * (2 ^ 54 * ((value - 1 / 5) * (5 / 2)) - -366549816905009) ≤ 0
  unfold Upper; /-> ⊢ value ≤ 0.1918609590719984714369 -/ linarith only [b]
```
